# BeH₂²⁺: spin 2: bounds proved in Lean

## Problem

I want rigorous lower and upper bounds on the lowest energy, in hartree, of BeH₂²⁺ in a planar arrangement, among states with all its electrons' spins parallel. The Hamiltonian is the nonrelativistic Coulomb one, with fixed point nuclei, and the energy includes their repulsion. The Lean file below gives their positions in bohr.

## Result

The exact value is between -10.12647264 and -10.12567748. The bounds differ by 0.0079% of the size of the lower one.

## The claim in Lean 4

```lean
import Mathlib

open MeasureTheory

abbrev Space := EuclideanSpace ℝ (Fin 3)

/-- `N` quantum particles: their masses, their potential energy, and a condition on their wave function. -/
structure Particles (N : ℕ) where
  mass : Fin N → ℝ
  potential : (Fin N → Space) → ℝ
  Allowed : ((Fin N → Space) → ℝ) → Prop

def Particles.IsState {N : ℕ} (S : Particles N) (ψ : (Fin N → Space) → ℝ) : Prop :=
  ContDiff ℝ (⊤ : ℕ∞) ψ ∧ HasCompactSupport ψ ∧ S.Allowed ψ ∧ ∫ x, ψ x ^ 2 = 1

noncomputable def kinetic {N : ℕ} (mass : Fin N → ℝ) (ψ : (Fin N → Space) → ℝ)
    (x : Fin N → Space) : ℝ :=
  ∑ i, ∑ k, fderiv ℝ ψ x (Pi.single i (EuclideanSpace.single k 1)) ^ 2 / (2 * mass i)

noncomputable def Particles.energy {N : ℕ} (S : Particles N) (ψ : (Fin N → Space) → ℝ) : ℝ :=
  ∫ x, (kinetic S.mass ψ x + S.potential x * ψ x ^ 2)

noncomputable def Particles.groundEnergy {N : ℕ} (S : Particles N) : ℝ :=
  sInf (S.energy '' {ψ | S.IsState ψ})

/-- The Pauli principle for electrons, of which the first `up` have spin up and the rest spin down. -/
def Pauli {N : ℕ} (up : ℕ) (ψ : (Fin N → Space) → ℝ) : Prop :=
  ∀ i j : Fin N, i ≠ j → (i.val < up ↔ j.val < up) → ∀ x, ψ (x ∘ Equiv.swap i j) = -ψ x

/-- The Coulomb energy of electrons at `x`, among nuclei given as (charge, position). -/
noncomputable def coulomb {N : ℕ} (nuclei : List (ℝ × Space)) (x : Fin N → Space) : ℝ :=
  ∑ i, ((∑ j ∈ Finset.Iio i, 1 / ‖x i - x j‖) - (nuclei.map fun n => n.1 / ‖x i - n.2‖).sum)

/-- The Coulomb repulsion of the nuclei, with each pair counted once. -/
noncomputable def nuclearRepulsion : List (ℝ × Space) → ℝ
  | [] => 0
  | n :: rest => (rest.map fun m => n.1 * m.1 / ‖n.2 - m.2‖).sum + nuclearRepulsion rest

/-- `N` electrons, `up` of them with spin up, among fixed nuclei. -/
noncomputable def molecule (N up : ℕ) (nuclei : List (ℝ × Space)) : Particles N where
  mass _ := 1
  potential x := coulomb nuclei x + nuclearRepulsion nuclei
  Allowed := Pauli up

/-- The same particles, with a further condition on their wave function. -/
def Particles.restrict {N : ℕ} (S : Particles N) (P : ((Fin N → Space) → ℝ) → Prop) : Particles N :=
  { S with Allowed := fun ψ => S.Allowed ψ ∧ P ψ }

/-- The same particles, with `V` added to their potential energy. -/
def Particles.perturb {N : ℕ} (S : Particles N) (V : (Fin N → Space) → ℝ) : Particles N :=
  { S with potential := fun x => S.potential x + V x }

/-- The energy levels, by the min-max principle. They are counted from 0, with multiplicity. -/
noncomputable def Particles.level {N : ℕ} (S : Particles N) (k : ℕ) : ℝ :=
  sInf {E | ∃ ψ : Fin (k + 1) → (Fin N → Space) → ℝ, ∀ c : Fin (k + 1) → ℝ, ∑ a, c a ^ 2 = 1 →
    S.IsState (∑ a, c a • ψ a) ∧ S.energy (∑ a, c a • ψ a) ≤ E}

noncomputable def mean {N : ℕ} (f ψ : (Fin N → Space) → ℝ) : ℝ :=
  ∫ x, f x * ψ x ^ 2

/-- The value of `A` in the ground state, or its least value if there are several: the lower limit of
`A ψ` as the energy of `ψ` tends to the lowest. -/
noncomputable def Particles.groundValue {N : ℕ} (S : Particles N) (A : ((Fin N → Space) → ℝ) → ℝ) : ℝ :=
  sSup {a | ∃ ε > 0, ∀ ψ, S.IsState ψ → S.energy ψ ≤ S.groundEnergy + ε → a ≤ A ψ}

noncomputable def nuclei : List (ℝ × Space) :=
  [(4, !₂[-0.316, -0.414, 0]), (1, !₂[0.09, 2.278, 0]), (1, !₂[1.172, -0.622, 0])]

noncomputable def quantity : ℝ :=
  (molecule 4 4 nuclei).groundEnergy

def Claim (bound : ℝ) : Prop :=
  bound ≤ quantity
```

## Numerical facts

These assertions were checked in ball arithmetic. The proof assumes them, as the proposition `Facts` about exact real numbers, with their definitions in the namespace `Numerics`. A body of `...` stands for an array in the certificate.

```python
# Left out here: 68 repetitive lines, which define qm_gauss_derivative, qm_gauss_coefficient, qm_boys_down, qm_hermite_coulomb, qm_avg_inv, qm_avg_inv_sq, qm_avg_sq_div, qm_avg_inv_inv, qm_eliminate, qm_choices, qm_swap, qm_perms and more.

@table(8192)
def fb_node(k: Nat) -> Real:
    return real(k) / 200

@table(8192)
def fb_edge(k: Nat) -> Real:
    return (real(k) - 0.50012345) / 200

@table(8192, 5)
def fb_coef(k: Nat, m: Nat) -> Real:
    return boys(m, fb_node(k)) / real(factorial(m))

def fb_step(x: Real, lo: Nat, n: Nat) -> Nat:
    return lo + n if x > fb_edge(lo + n) else lo

def fb_near(x: Real) -> Real:
    k = fb_step(x, fb_step(x, fb_step(x, fb_step(x, fb_step(x, fb_step(x, fb_step(x, fb_step(x, fb_step(x, fb_step(x, fb_step(x, fb_step(x, fb_step(x, 0, 4096), 2048), 1024), 512), 256), 128), 64), 32), 16), 8), 4), 2), 1)
    d = fb_node(k) - x
    return fb_coef(k, 0) + d * (fb_coef(k, 1) + d * (fb_coef(k, 2) + d * (fb_coef(k, 3) + d * fb_coef(k, 4)))) if abs(d) < 0.0026 else boys(0, x)

fb_quarter = pi / 4

# boys(0, x) to within 2e-15, for x >= 0.
def fb(x: Real) -> Real:
    return sqrt(fb_quarter / x) if x > 40.0123 else fb_near(x)

def xb_erf(y: Real) -> Real:
    return erf(y) / y

fb_half = sqrt(pi) / 2

# Exactly boys(0, x).
def xb(x: Real) -> Real:
    return fb_half * xb_erf(sqrt(x)) if x > 0.0000000123 else boys(0, x)

def gi_d2(x: Real, y: Real, z: Real) -> Real:
    return x * x + y * y + z * z

def gi_p3(x: Real) -> Real:
    return x * sqrt(x)

def gi_S(a: Real, b: Real, d: Real) -> Real:
    return gi_p3(pi / (a + b)) * exp(-(a * b / (a + b) * d))

def gi_c(a: Real, x: Real, b: Real, y: Real) -> Real:
    return (a * x + b * y) / (a + b)

def gi_R(u: Real, x: Real) -> Real:
    return u / sqrt(pi * u) * ((1 + 2 * x) * xb(x) + exp(-x))

def gi_W(k: Nat, u: Real, d: Real) -> Real:
    return gi_R(u, d / u) if k == 2 else (2 / sqrt(pi * u) * xb(d / u) if k == 1 else (2 / u * exp(-(d / u)) * boys(0, -(d / u)) if k == 3 else 1))

def gi_two(k: Nat, u: Real, g: Real, d: Real) -> Real:
    l = 1 / (1 + g * u)
    return gi_p3(l) * exp(-(g * l * d)) * gi_W(k, u * l, l * l * d)

def gi_nx(k: Nat) -> Real:
    return -0.316 if k == 0 else (0.09 if k == 1 else 1.172)

def gi_ny(k: Nat) -> Real:
    return -0.414 if k == 0 else (2.278 if k == 1 else -0.622)

def gi_av(k: Nat, u: Real, x: Real, y: Real, z: Real) -> Real:
    return gi_W(k // 3 + 1, u, gi_d2(x - gi_nx(k % 3), y - gi_ny(k % 3), z)) if k < 6 else (x if k == 7 else (y if k == 8 else (z if k == 9 else (gi_d2(x, y, z) + 3 / 2 * u if k == 10 else 1))))

def gi_one(k: Nat, a: Real, x: Real, y: Real, z: Real, b: Real, p: Real, q: Real, r: Real) -> Real:
    d = gi_d2(x - p, y - q, z - r)
    return gi_S(a, b, d) * gi_av(k, 1 / (a + b), gi_c(a, x, b, p), gi_c(a, y, b, q), gi_c(a, z, b, r)) if k < 11 else (gi_S(a, b, d) * (a * b / (a + b) * (3 - 2 * (a * b / (a + b)) * d)) if k == 11 else gi_p3(pi / a) * gi_p3(pi / b) * gi_W(1, 1 / a + 1 / b, d) / (2 * pi))

def ob_t(b: Nat) -> Real:
    return 0.4011 if b == 0 else (0.1498 if b < 3 else 1 / 0.2993)

def ob_v(b: Nat) -> Real:
    return 36.0 if b == 0 else (6.0 if b < 3 else 0)

def ob_e(b: Nat) -> Real:
    return 0.5154873 if b == 0 else (0.19225635 if b < 3 else 0)

def ob_c(b: Nat) -> Real:
    return 9.0 if b == 0 else (6.0 if b < 3 else 1 / 0.2993)

def ob_r(b: Nat) -> Real:
    return 1 / 0.5 if b == 0 else (5.0 if b < 3 else 1 / 0.2993)

def ob_k(b: Nat) -> Nat:
    return b + 3 if b < 3 else 12

def ba_d(k: Nat, c: Nat) -> Real: ...
def ba_sh(s: Nat, k: Nat) -> Nat: ...
def ba_sz(k: Nat) -> Nat: ...
def ba_n(t: Nat, s: Nat) -> Nat: ...
def ba_pd(a: Nat) -> Nat: ...
def ba_loc(a: Nat) -> Nat: ...
def ba_Xb(b: Nat, s: Nat, k: Nat, l: Nat) -> Nat: ...

nM = ba_sz(0)
nL = ba_sz(1)
nS = ba_sz(2)
nA = ba_n(1, 0)
nX = ba_n(2, 0)
nU = ba_n(3, 0)

assert 5 <= nM and nM <= nL and nS <= nM
assert all(ba_n(0, s) <= ba_n(1, s) and ba_n(1, s) <= ba_n(2, s) and ba_n(2, s) <= ba_n(3, s) for s in range(2))

def ba_zz(v: Nat, o: Nat) -> Nat:
    return o + v // 2 if v % 2 == 0 else o - (v + 1) // 2

@table(2, nX, nX)
def ba_Xi(s: Nat, k: Nat, l: Nat) -> Nat:
    return ba_zz(sum(ba_Xb(b, s, k, l) * 256 ** b for b in range(7)), 281474976710656)

def ba_par(a: Nat) -> Nat:
    return ba_pd(a) % 2

def ba_sg(s: Nat) -> Real:
    return 1.0 if s == 0 else -1.0

@table(nU)
def ba_a(k: Nat) -> Real:
    return exp(ba_d(k, 0))

@table(nU)
def ba_x(k: Nat) -> Real:
    return ba_d(k, 1)

@table(nU)
def ba_y(k: Nat) -> Real:
    return ba_d(k, 2)

@table(nU)
def ba_z(k: Nat) -> Real:
    return 0 if ba_n(0, 1) <= k and k < ba_n(0, 0) else ba_d(k, 3)

@table(nU)
def ba_m(k: Nat) -> Real:
    return sqrt(gi_p3(2 * ba_a(k) / pi)) / 2

def ba_g(t: Nat, s: Nat, i: Nat, j: Nat) -> Real:
    return gi_one(t, ba_a(i), ba_x(i), ba_y(i), ba_z(i), ba_a(j), ba_x(j), ba_y(j), ba_sg(s) * ba_z(j))

@table(nU, nU, 13, 2)
def ba_P(i: Nat, j: Nat, t: Nat, s: Nat) -> Real:
    return ba_g(t, s, i, j) if j <= i or t == 9 else 0

def ba_Q(t: Nat, s: Nat, i: Nat, j: Nat) -> Real:
    return ba_P(i, j, t, s) if j <= i or t == 9 else ba_P(j, i, t, s)

def ba_R(t: Nat, s: Nat, i: Nat, j: Nat) -> Real:
    return 2 * ba_m(i) * ba_m(j) * (ba_Q(t, 0, i, j) + ba_sg(s) * ba_Q(t, 1, i, j))

def ba_o(t: Nat, s: Nat) -> Nat:
    return 1 - s if t == 9 else s

@table(13, 2, nU, nU)
def ba_B(t: Nat, s: Nat, i: Nat, j: Nat) -> Real:
    return ba_R(t, ba_o(t, s), ba_sh(s, i), ba_sh(ba_o(t, s), j))

@table(nL)
def ba_len(a: Nat) -> Nat:
    return ba_n(0, ba_par(a)) if a < nM else ba_n(1, ba_par(a))

@table(nL, nU)
def ba_C(a: Nat, k: Nat) -> Real:
    return (real(ba_Xi(ba_par(a), k, ba_loc(a))) - 281474976710656) / 17179869184 if k < ba_len(a) else 0

@table(nL, nA)
def ba_SC(b: Nat, i: Nat) -> Real:
    return sum(ba_B(6, ba_par(b), i, j) * ba_C(b, j) for j in range(ba_len(b)))

@table(nL, nL)
def ba_G(a: Nat, b: Nat) -> Real:
    return sum(ba_C(a, i) * ba_SC(b, i) for i in range(ba_len(a))) if ba_par(b) == ba_par(a) else 0

assert psd(nL, lambda a, b: (1.0 if a == b else 0) - ba_G(a, b))

def ob_Jd(k: Nat, p: Nat) -> Real: ...
def ob_Kd(p: Nat, q: Nat) -> Real: ...
def ob_kd(k: Nat) -> Real: ...
def ob_Yb(b: Nat, j: Nat, c: Nat, i: Nat) -> Nat: ...
def ob_Zb(b: Nat, j: Nat, c: Nat, i: Nat) -> Nat: ...
def ob_rs(s: Nat, c: Nat, l: Nat) -> Nat: ...
def ob_cs(j: Nat) -> Real: ...

nC = nL + 151

@table(nL, nM)
def ob_J(k: Nat, p: Nat) -> Real:
    return ob_Jd(k, p) if nM <= k and ba_par(k) == ba_par(p) else 0

@table(nM, nM)
def ob_K(p: Nat, q: Nat) -> Real:
    return ob_Kd(min(p, q), max(p, q))

@table(nL)
def ob_ka(k: Nat) -> Real:
    return abs(ob_kd(k))

@table(nC)
def ob_len(j: Nat) -> Nat:
    return ba_n(3, ba_par(j)) if j < nM else ba_n(2, ba_par(j))

@table(nC, 7, nX)
def ob_Zi(j: Nat, c: Nat, l: Nat) -> Nat:
    return ba_zz(ob_Zb(0, j, c, l) + 256 * ob_Zb(1, j, c, l), 4096)

@table(2, 6, nX, nX)
def ob_Xs(s: Nat, c: Nat, i: Nat, l: Nat) -> Nat:
    return (ba_Xi(s, i, l) // 16384 * ob_rs(s, c, l) + 2305843009214218240 - 17179869184 * ob_rs(s, c, l)) // 1048576

def ob_YM(j: Nat, c: Nat, i: Nat) -> Real:
    return (real(ba_zz(sum(ob_Yb(b, j, c, i) * 256 ** b for b in range(6)), 281474976710656)) - 281474976710656) * ob_cs(j)

def ob_dec(j: Nat, c: Nat, i: Nat) -> Real:
    s = ba_par(j)
    n = ob_len(j)
    return (real(sum(ob_Xs(s, c, i, l) * ob_Zi(j, c, l) for l in range(n)) + n * 9007199254740992) - real(4096 * sum(ob_Xs(s, c, i, l) for l in range(n)) + 2199023255552 * sum(ob_Zi(j, c, l) for l in range(n)))) * ob_cs(j) / 4194304

@table(nC, 6, nU)
def ob_w(j: Nat, c: Nat, i: Nat) -> Real:
    return (ob_YM(j, c, i) if j < nM else ob_dec(j, c, i)) if i < ob_len(j) else 0

def ob_F0(j: Nat, l: Nat) -> Real:
    return ob_YM(j, 6, l) if j < nM else (real(ob_Zi(j, 6, l)) - 4096) * real(ob_rs(ba_par(j), 6, l)) * ob_cs(j) / 4194304

@table(nC, nL)
def ob_F(j: Nat, k: Nat) -> Real:
    return ob_F0(j, ba_loc(k)) if ba_par(k) == ba_par(j) else 0

@table(nC, nL)
def ob_Fe(j: Nat, p: Nat) -> Real:
    return ob_F(j, p) - (sum(ob_F(j, k) * ob_J(k, p) for k in range(nL)) if p < nM else 0)

def ob_Fa(j: Nat, i: Nat) -> Real:
    return sum((ob_Fe(j, p) * ba_C(p, i) if ba_par(p) == ba_par(j) else 0) for p in range(nL)) if i < ba_n(1, ba_par(j)) else 0

@table(nC, 4, nU)
def ob_x(j: Nat, b: Nat, i: Nat) -> Real:
    return ob_w(j, b, i) if b < 3 else sum(ob_t(a) * ob_w(j, a, i) for a in range(3))

@table(nC, 4, nU)
def ob_y(j: Nat, b: Nat, i: Nat) -> Real:
    return ob_w(j, b + 3, i) if b < 3 else ob_Fa(j, i) + sum(ob_w(j, a + 3, i) - ob_e(a) * ob_w(j, a, i) for a in range(3))

@table(4, 2, nU, nU)
def ob_P(b: Nat, s: Nat, i: Nat, l: Nat) -> Real:
    return ob_t(b) * ba_B(11, s, i, l) + ob_v(b) * ba_B(b, s, i, l) + ob_e(b) * ba_B(6, s, i, l)

def ob_By(t: Nat, s: Nat, j: Nat, b: Nat, i: Nat) -> Real:
    return sum(ba_B(t, s, i, l) * ob_y(j, b, l) for l in range(ob_len(j)))

def ob_Sx(s: Nat, j: Nat, b: Nat, i: Nat) -> Real:
    return sum(ba_B(6, s, i, l) * ob_x(j, b, l) for l in range(ob_len(j)))

def ob_Px(s: Nat, j: Nat, b: Nat, i: Nat) -> Real:
    return sum(ob_P(b, s, i, l) * ob_x(j, b, l) for l in range(ob_len(j)))

@table(nC, 4, nU)
def ob_U(j: Nat, b: Nat, i: Nat) -> Real:
    return ob_Px(ba_par(j), j, b, i) - ob_c(b) * ob_By(6, ba_par(j), j, b, i) if i < ob_len(j) else 0

@table(nC, 4, nU)
def ob_V(j: Nat, b: Nat, i: Nat) -> Real:
    return ob_r(b) * ob_By(ob_k(b), ba_par(j), j, b, i) - ob_c(b) * ob_Sx(ba_par(j), j, b, i) if i < ob_len(j) else 0

def ob_C0(i: Nat, j: Nat) -> Real:
    return sum(ob_x(i, b, l) * ob_U(j, b, l) + ob_y(i, b, l) * ob_V(j, b, l) for b in range(4) for l in range(ob_len(i))) if ba_par(j) == ba_par(i) else 0

@table(nC, nC)
def ob_C1(i: Nat, j: Nat) -> Real:
    return ob_C0(i, j) if j <= i else 0

def ob_C(i: Nat, j: Nat) -> Real:
    return ob_C1(i, j) if j <= i else ob_C1(j, i)

def ob_Q(i: Nat, j: Nat) -> Real:
    return ((ob_K(i, j) if j < nM else 0) if i < nM else 0) + (ob_ka(i) if i == j else 0)

assert psd(nC, lambda i, j: (ob_F(j, i) if i < nL else 0) + (ob_F(i, j) if j < nL else 0) - ob_C(i, j) - ((ob_Q(i, j) if j < nL else 0) if i < nL else 0) - (0.000000000001 if i == j else 0))

def lt_xb(p: Nat, s: Nat, b: Nat, a: Nat) -> Nat: ...
def lt_gb(p: Nat, s: Nat, b: Nat, a: Nat) -> Nat: ...
def lt_w(a: Nat) -> Real: ...
def lt_kd(a: Nat) -> Real: ...
def lt_q(k: Nat) -> Real: ...

@table(nL)
def lt_kp(a: Nat) -> Real:
    return lt_kd(a) if a < nM else 0

def lt_int(a: Nat, b: Nat, c: Nat) -> Real:
    return real(ba_zz(a + 256 * b + 65536 * c, 16777216)) - 16777216

def lt_xu(s: Nat, a: Nat, b: Nat) -> Real:
    return lt_int(lt_xb(0, s, b, a), lt_xb(1, s, b, a), lt_xb(2, s, b, a)) / (lt_w(a) + lt_w(b))

@table(6, nL, nL)
def lt_x(s: Nat, a: Nat, b: Nat) -> Real:
    return lt_xu(s, a, b) if a < b else -lt_xu(s, b, a)

@table(6, nL, nL)
def lt_f(s: Nat, l: Nat, k: Nat) -> Real:
    return lt_x(s, l, k) - sum(ob_J(k, p) * lt_x(s, l, p) for p in range(nM)) if ba_par(l) == ba_par(k) and nM <= k else 0

@table(6, nL, nL)
def lt_kf(s: Nat, l: Nat, k: Nat) -> Real:
    return ob_ka(k) * lt_f(s, l, k)

@table(6, nL, nM)
def lt_Jf(s: Nat, l: Nat, p: Nat) -> Real:
    return sum(lt_kf(s, l, k) * ob_J(k, p) for k in range(nL))

def lt_Tf(s: Nat, l: Nat, p: Nat) -> Real:
    return lt_kf(s, l, p) - (lt_Jf(s, l, p) if p < nM else 0)

def lt_gu(s: Nat, a: Nat, b: Nat) -> Real:
    return lt_int(lt_gb(0, s, b, a), lt_gb(1, s, b, a), lt_gb(2, s, b, a)) * lt_q(1) if a < 4 or b < nM else lt_Tf(s, b, a) - lt_Tf(s, a, b) - (lt_q(8 + s) + lt_kp(a) + lt_kp(b)) * lt_x(s, a, b)

@table(6, nL, nL)
def lt_g(s: Nat, b: Nat, a: Nat) -> Real:
    return (lt_gu(s, a, b) if a < b else (-lt_gu(s, b, a) if b < a else 0)) if ba_par(a) == ba_par(b) else 0

@table(4, nL, nA)
def lt_BC(t: Nat, c: Nat, i: Nat) -> Real:
    return sum(ba_B(t + 7, ba_o(t + 7, ba_par(c)), i, j) * ba_C(c, j) for j in range(ba_len(c)))

@table(4, nL, nL)
def lt_O0(t: Nat, c: Nat, a: Nat) -> Real:
    return (sum(ba_C(a, i) * lt_BC(t, c, i) for i in range(ba_len(a))) if ba_par(c) == ba_o(t + 7, ba_par(a)) else 0) if a <= c else 0

@table(5, nL, nL)
def lt_O(t: Nat, c: Nat, a: Nat) -> Real:
    return ba_G(a, c) if t == 0 else (lt_O0(t - 1, c, a) if a <= c else lt_O0(t - 1, a, c))

def lt_H(t: Nat, b: Nat, c: Nat, s: Nat) -> Real:
    return sum(lt_g(s, b, a) * lt_O(t, c, a) if ba_par(a) == ba_par(b) else 0 for a in range(nL)) if ba_par(c) == ba_o(t + 6, ba_par(b)) else 0

def lt_G0(s: Nat) -> Real:
    return -sum(lt_H(0, b, c, s) * lt_H(0, c, b, s) / 2 for b in range(nL) for c in range(nL))

def lt_G2(s: Nat) -> Real:
    return -sum((lt_H(4, b, c, s) * lt_H(0, c, b, s) + lt_H(0, b, c, s) * lt_H(4, c, b, s) - 2 * (lt_H(1, b, c, s) * lt_H(1, c, b, s) + lt_H(2, b, c, s) * lt_H(2, c, b, s) + lt_H(3, b, c, s) * lt_H(3, c, b, s))) / 2 for b in range(nL) for c in range(nL))

@table(nM, 6, nL)
def lt_H0(u: Nat, s: Nat, b: Nat) -> Real:
    return lt_H(0, b, u, s)

def lt_PG(s: Nat, u: Nat, v: Nat) -> Real:
    return sum(lt_H0(u, s, b) * lt_O(0, v, b) for b in range(nL)) / 2

def lt_R2(a: Nat, b: Nat, c: Nat, d: Nat) -> Real:
    return lt_O(4, c, a) * lt_O(0, d, b) + lt_O(0, c, a) * lt_O(4, d, b) - 2 * (lt_O(1, c, a) * lt_O(1, d, b) + lt_O(2, c, a) * lt_O(2, d, b) + lt_O(3, c, a) * lt_O(3, d, b))

def lh_rd(y: Real) -> Nat:
    n26 = 0
    n25 = n26 + 33554432 if real(n26 + 33554432) < y else n26
    n24 = n25 + 16777216 if real(n25 + 16777216) < y else n25
    n23 = n24 + 8388608 if real(n24 + 8388608) < y else n24
    n22 = n23 + 4194304 if real(n23 + 4194304) < y else n23
    n21 = n22 + 2097152 if real(n22 + 2097152) < y else n22
    n20 = n21 + 1048576 if real(n21 + 1048576) < y else n21
    … (19 more lines like those above)
    n0 = n1 + 1 if real(n1 + 1) < y else n1
    return n0

def lh_hi(x: Real) -> Nat:
    return 33554432 if abs(x) < 0.0000000031 else lh_rd(x + 33554431.62913)

def lh_lo(x: Real, h: Nat) -> Nat:
    return 0 if abs(x) < 0.0000000031 else lh_rd((x + 33554432 - real(h)) * 33554432 + 0.50137)

def lh_v(h: Nat, l: Nat) -> Real:
    return real(h) + real(l) / 33554432 - 33554432

@table(6, nL, nL)
def lh_gh(s: Nat, b: Nat, a: Nat) -> Nat:
    return lh_hi(lt_g(s, b, a) * 8388608)

@table(6, nL, nL)
def lh_gl(s: Nat, b: Nat, a: Nat) -> Nat:
    return lh_lo(lt_g(s, b, a) * 8388608, lh_gh(s, b, a))

@table(5, nL, nL)
def lh_oh(t: Nat, c: Nat, a: Nat) -> Nat:
    return lh_hi(lt_O(t, c, a) * 1024)

@table(5, nL, nL)
def lh_ol(t: Nat, c: Nat, a: Nat) -> Nat:
    return lh_lo(lt_O(t, c, a) * 1024, lh_oh(t, c, a))

def lh_g(s: Nat, b: Nat, a: Nat) -> Real:
    return lh_v(lh_gh(s, b, a), lh_gl(s, b, a)) / 8388608

def lh_o(t: Nat, c: Nat, a: Nat) -> Real:
    return lh_v(lh_oh(t, c, a), lh_ol(t, c, a)) / 1024

lh_dg = 0.000000000000002

lh_do = 0.000000000015

@table(6, nL)
def lh_gs(s: Nat, b: Nat) -> Real:
    return sum(lh_g(s, b, a) * 32768 + 131072 for a in range(nL))

@table(5, nL)
def lh_os(t: Nat, c: Nat) -> Real:
    return sum(lh_o(t, c, a) * 4 for a in range(nL))

@table(6, nL)
def lh_ga(s: Nat, b: Nat) -> Real:
    return sum(abs(lt_g(s, b, a)) * lh_do for a in range(nL))

@table(5, nL)
def lh_oa(t: Nat, c: Nat) -> Real:
    return sum(lh_dg * abs(lh_o(t, c, a)) for a in range(nL))

def lh_n0(t: Nat, b: Nat, c: Nat, s: Nat) -> Nat:
    return sum(lh_gh(s, b, a) * lh_oh(t, c, a) for a in range(nL))

def lh_n1(t: Nat, b: Nat, c: Nat, s: Nat) -> Nat:
    return sum(lh_gh(s, b, a) * lh_ol(t, c, a) + lh_gl(s, b, a) * lh_oh(t, c, a) for a in range(nL))

def lh_n2(t: Nat, b: Nat, c: Nat, s: Nat) -> Nat:
    return sum(lh_gl(s, b, a) * lh_ol(t, c, a) for a in range(nL))

@table(5, nL, nL, 6)
def lh_H(t: Nat, b: Nat, c: Nat, s: Nat) -> Real:
    return (real(lh_n0(t, b, c, s)) + (real(lh_n1(t, b, c, s)) + real(lh_n2(t, b, c, s)) / 33554432) / 33554432) / 8589934592 - lh_gs(s, b) - lh_os(t, c) if ba_par(c) == ba_o(t + 6, ba_par(b)) else 0

def lh_e(t: Nat, b: Nat, c: Nat, s: Nat) -> Real:
    return lh_ga(s, b) + lh_oa(t, c)

def lh_up(x: Real, y: Real, e: Real, f: Real) -> Real:
    return x * y + abs(x) * f + e * (abs(y) + f)

def lh_m(t: Nat, u: Nat, b: Nat, c: Nat, s: Nat) -> Real:
    return lh_up(-lh_H(t, b, c, s), lh_H(u, c, b, s), lh_e(t, b, c, s), lh_e(u, c, b, s))

def lh_p(t: Nat, b: Nat, c: Nat, s: Nat) -> Real:
    return lh_up(lh_H(t, b, c, s), lh_H(t, c, b, s), lh_e(t, b, c, s), lh_e(t, c, b, s))

def lh_G0(s: Nat) -> Real:
    return sum(lh_m(0, 0, b, c, s) / 2 for b in range(nL) for c in range(nL))

def lh_G2(s: Nat) -> Real:
    return sum((lh_m(4, 0, b, c, s) + lh_m(0, 4, b, c, s)) / 2 + lh_p(1, b, c, s) + lh_p(2, b, c, s) + lh_p(3, b, c, s) for b in range(nL) for c in range(nL))

def lt_Ed(s: Nat, e: Nat, k: Nat) -> Real: ...
def lt_K(s: Nat) -> Nat: ...

lt_nK = ba_sz(7)
lt_n0 = ba_n(0, 0)
lt_eps = 0.000000000000002

@table(6, 8, lt_nK)
def lt_E(s: Nat, k: Nat, e: Nat) -> Real:
    return lt_Ed(s, e, k)

@table(6, 2, lt_nK)
def lt_a(s: Nat, o: Nat, e: Nat) -> Real:
    return exp(lt_E(s, o, e))

@table(6)
def lt_c0(s: Nat) -> Real:
    return exp(lt_q(2 + s)) / 2 + 1 / 16

@table(6)
def lt_c2(s: Nat) -> Real:
    return 1 / (2 * exp(lt_q(2 + s)))

def lt_FS(s: Nat, o: Nat, e: Nat, p: Nat, f: Nat) -> Real:
    return gi_S(lt_a(s, o, e), lt_a(s, p, f), gi_d2(lt_E(s, 3 + o, e) - lt_E(s, 3 + p, f), lt_E(s, 5 + o, e) - lt_E(s, 5 + p, f), 0))

def lt_Fc(s: Nat, k: Nat, o: Nat, e: Nat, p: Nat, f: Nat) -> Real:
    return gi_c(lt_a(s, o, e), lt_E(s, k + o, e), lt_a(s, p, f), lt_E(s, k + p, f))

def lt_Fu(s: Nat, o: Nat, e: Nat, p: Nat, f: Nat) -> Real:
    return 1 / (lt_a(s, o, e) + lt_a(s, p, f)) + 1 / (lt_a(s, 1 - o, e) + lt_a(s, 1 - p, f))

def lt_Ft(k: Nat, s: Nat, o: Nat, e: Nat, p: Nat, f: Nat) -> Real:
    return lt_FS(s, o, e, p, f) * lt_FS(s, 1 - o, e, 1 - p, f) * gi_two(k, lt_Fu(s, o, e, p, f), lt_E(s, 2, e) + lt_E(s, 2, f), gi_d2(lt_Fc(s, 3, o, e, p, f) - lt_Fc(s, 3, 1 - o, e, 1 - p, f), lt_Fc(s, 5, o, e, p, f) - lt_Fc(s, 5, 1 - o, e, 1 - p, f), 0))

@table(4, 6, lt_nK)
def lt_F1(k: Nat, s: Nat, e: Nat) -> Real:
    return sum(lt_E(s, 7, e) * ba_sg(o) * (lt_Ft(k, s, o, e, p, f) / 2) * (lt_E(s, 7, f) * ba_sg(p)) for o in range(2) for f in range(lt_K(s)) for p in range(2))

def lt_FF(k: Nat, s: Nat) -> Real:
    return sum(lt_F1(k, s, e) for e in range(lt_K(s)))

@table(6, 2, nA, lt_nK)
def lt_S(s: Nat, o: Nat, i: Nat, e: Nat) -> Real:
    return gi_S(ba_a(i), lt_a(s, o, e), gi_d2(ba_x(i) - lt_E(s, 3 + o, e), ba_y(i) - lt_E(s, 5 + o, e), ba_z(i)))

@table(6, nA, lt_nK)
def lt_cS(s: Nat, i: Nat, e: Nat) -> Real:
    return lt_E(s, 7, e) * lt_S(s, 0, i, e)

@table(6, 2, nA, lt_nK)
def lt_u(s: Nat, o: Nat, i: Nat, e: Nat) -> Real:
    return 1 / (ba_a(i) + lt_a(s, o, e))

@table(6, 2, nA, lt_nK)
def lt_px(s: Nat, o: Nat, i: Nat, e: Nat) -> Real:
    return gi_c(ba_a(i), ba_x(i), lt_a(s, o, e), lt_E(s, 3 + o, e))

@table(6, 2, nA, lt_nK)
def lt_py(s: Nat, o: Nat, i: Nat, e: Nat) -> Real:
    return gi_c(ba_a(i), ba_y(i), lt_a(s, o, e), lt_E(s, 5 + o, e))

@table(6, 2, nA, lt_nK)
def lt_pz(s: Nat, o: Nat, i: Nat, e: Nat) -> Real:
    return gi_c(ba_a(i), ba_z(i), lt_a(s, o, e), 0)

@table(nA)
def lt_off(i: Nat) -> Nat:
    return 0 if abs(ba_z(i)) <= 0 else 1

def lt_d(s: Nat, t: Nat, i: Nat, j: Nat, e: Nat) -> Real:
    return gi_d2(lt_px(s, 0, i, e) - lt_px(s, 1, j, e), lt_py(s, 0, i, e) - lt_py(s, 1, j, e), lt_pz(s, 0, i, e) - ba_sg(t) * lt_pz(s, 1, j, e))

def lt_T(k: Nat, s: Nat, t: Nat, i: Nat, j: Nat, e: Nat) -> Real:
    return lt_cS(s, i, e) * lt_S(s, 1, j, e) * gi_two(k, lt_u(s, 0, i, e) + lt_u(s, 1, j, e), lt_E(s, 2, e), lt_d(s, t, i, j, e))

def lt_I(k: Nat, s: Nat, t: Nat, i: Nat, j: Nat) -> Real:
    return sum(lt_T(k, s, t, i, j, e) for e in range(lt_K(s)))

@table(lt_n0, lt_n0, 2, 6, 2)
def lt_I0(i: Nat, j: Nat, k: Nat, s: Nat, t: Nat) -> Real:
    return lt_I(k, s, t, i, j) if t == 0 or not lt_off(i) * lt_off(j) == 0 else 0

def lt_EC(k: Nat, s: Nat, p: Nat, i: Nat, j: Nat) -> Real:
    return 2 * ba_m(i) * ba_m(j) * (lt_I0(i, j, k, s, 0) + ba_sg(p) * (lt_I0(i, j, k, s, 0) if lt_off(i) * lt_off(j) == 0 else lt_I0(i, j, k, s, 1)))

@table(nM, 2, 6, lt_n0)
def lt_E1(b: Nat, k: Nat, s: Nat, i: Nat) -> Real:
    return sum(lt_EC(k, s, ba_par(b), ba_sh(ba_par(b), i), ba_sh(ba_par(b), j)) * ba_C(b, j) for j in range(ba_len(b))) if i < ba_len(b) else 0

@table(nM, nM, 2, 6)
def lt_E2(a: Nat, b: Nat, k: Nat, s: Nat) -> Real:
    return sum(ba_C(a, i) * lt_E1(b, k, s, i) for i in range(ba_len(a))) if ba_par(a) == ba_par(b) else 0

def lt_P0(s: Nat, a: Nat, b: Nat) -> Real:
    return lt_E2(a, b, 0, s) - lt_E2(b, a, 0, s)

@table(nM, nM, 6)
def lt_P1(a: Nat, b: Nat, s: Nat) -> Real:
    return lt_PG(s, a, b) - lt_PG(s, b, a) - (lt_E2(a, b, 1, s) - lt_E2(b, a, 1, s)) if a < b else 0

@table(nA, nL)
def lt_CS(k: Nat, a: Nat) -> Real:
    return sum(ba_C(a, j) if ba_sh(ba_par(a), j) == k else 0 for j in range(ba_len(a)))

@table(nA, 6, nL)
def lt_Wc(k: Nat, s: Nat, b: Nat) -> Real:
    return sum(lt_g(s, b, a) * lt_CS(k, a) if ba_par(a) == ba_par(b) else 0 for a in range(nL))

def lt_GA(s: Nat, p: Nat, k: Nat, l: Nat) -> Real:
    return 2 * ba_m(k) * ba_m(l) * sum(lt_Wc(k, s, b) * lt_CS(l, b) if ba_par(b) == p else 0 for b in range(nL))

def lt_b(w: Real, d: Real, gl: Real, lu: Real, A: Real, B: Real) -> Real:
    x = lu * d
    p = w * exp(-(gl * d))
    q = p * (A + B * (x + x))
    return p * (1 - B * exp(-x)) - q * fb(x) + abs(q) * lt_eps

def lt_sq(x: Real) -> Real:
    return x * x

def lt_fe(s: Nat, i: Nat, j: Nat, e: Nat, w0: Real, w1: Real) -> Real:
    u = lt_u(s, 0, i, e) + lt_u(s, 1, j, e)
    l = 1 / (1 + lt_E(s, 2, e) * u)
    ul = u * l
    r = 1 / sqrt(pi * ul)
    p = lt_cS(s, i, e) * lt_S(s, 1, j, e) * gi_p3(l)
    d = lt_sq(lt_px(s, 0, i, e) - lt_px(s, 1, j, e)) + lt_sq(lt_py(s, 0, i, e) - lt_py(s, 1, j, e))
    gl = lt_E(s, 2, e) * l
    lu = l / u
    B = lt_c2(s) * ul * r
    A = 2 * lt_c0(s) * r + B
    d0 = d + lt_sq(lt_pz(s, 0, i, e) - lt_pz(s, 1, j, e))
    return lt_b((w0 + w1) * p, d0, gl, lu, A, B) if lt_off(i) * lt_off(j) == 0 else lt_b(w0 * p, d0, gl, lu, A, B) + lt_b(w1 * p, d + lt_sq(lt_pz(s, 0, i, e) + lt_pz(s, 1, j, e)), gl, lu, A, B)

def lt_fw(s: Nat, i: Nat, j: Nat, w0: Real, w1: Real) -> Real:
    return sum(lt_fe(s, i, j, e, w0, w1) for e in range(lt_K(s)))

def lt_fg(s: Nat, i: Nat, j: Nat, g0: Real, g1: Real) -> Real:
    return lt_fw(s, i, j, g0 + g1, g0 - g1)

@table(nA, 6)
def lt_fs(i: Nat, s: Nat) -> Real:
    return sum(lt_fg(s, i, j, lt_GA(s, 0, i, j), lt_GA(s, 1, i, j)) for j in range(nA))

@table(6)
def lt_al(s: Nat) -> Real:
    return lt_c0(s) * (lh_G0(s) + lt_FF(3, s)) + lt_c2(s) * (lh_G2(s) + lt_FF(0, s)) - lt_FF(1, s) + 2 * sum(lt_fs(i, s) for i in range(nA))

assert all(0 < 1 + lt_E(s, 2, e) * (1 / lt_a(s, o, e) + 1 / lt_a(s, 1 - o, e)) for s in range(6) for e in range(lt_K(s)) for o in range(2))
assert all(0 < 1 + (lt_E(s, 2, e) + lt_E(s, 2, f)) * lt_Fu(s, o, e, p, f) for s in range(6) for e in range(lt_K(s)) for o in range(2) for f in range(lt_K(s)) for p in range(2))
assert all(ba_sh(ba_par(a), j) < nA for a in range(nL) for j in range(ba_len(a)))
assert all(abs(lt_g(s, b, a) - lh_g(s, b, a)) <= lh_dg for s in range(6) for b in range(nL) for a in range(nL))
assert all(abs(lt_O(t, c, a) - lh_o(t, c, a)) <= lh_do for t in range(5) for c in range(nL) for a in range(nL))

def er_ud(u: Nat, c: Nat) -> Nat: ...
def er_vd(v: Nat, c: Nat) -> Nat: ...
def er_ix(v: Nat, t: Nat) -> Nat: ...
def er_ap(s: Nat, t: Nat, i: Nat, j: Nat) -> Nat: ...
def er_oa(x: Nat) -> Nat: ...
def er_ob(x: Nat) -> Nat: ...
def er_oi(a: Nat, b: Nat) -> Nat: ...

er_nD = ba_sz(3)
er_nv = ba_sz(4)
er_nO = ba_sz(5)
er_ne = ba_sz(6)

def er_S(v: Nat) -> Nat:
    return (er_vd(v, 0) + er_vd(v, 2)) % 2

def er_SO(x: Nat) -> Nat:
    return (ba_par(er_oa(x)) + ba_par(er_ob(x))) % 2

def er_in(k: Nat) -> Nat:
    return 1 if ba_n(0, 1) <= k and k < ba_n(0, 0) else 0

def er_i(v: Nat) -> Nat:
    return ba_sh(er_vd(v, 0), er_vd(v, 1))

def er_j(v: Nat) -> Nat:
    return ba_sh(er_vd(v, 2), er_vd(v, 3))

assert all(er_vd(v, 0) < 2 and er_vd(v, 2) < 2 and er_ud(er_ix(v, t), 0) == er_i(v) and er_ud(er_ix(v, t), 1) == er_j(v) and (er_ud(er_ix(v, t), 2) == t or er_in(er_j(v)) == 1) for v in range(er_nv) for t in range(2))
assert all(er_ap(s, t, i, j) < er_nv and ((er_vd(er_ap(s, t, i, j), 0) == s and er_vd(er_ap(s, t, i, j), 1) == i and er_vd(er_ap(s, t, i, j), 2) == t and er_vd(er_ap(s, t, i, j), 3) == j) or (er_vd(er_ap(s, t, i, j), 0) == t and er_vd(er_ap(s, t, i, j), 1) == j and er_vd(er_ap(s, t, i, j), 2) == s and er_vd(er_ap(s, t, i, j), 3) == i)) for s in range(2) for t in range(2) for i in range(ba_n(0, s)) for j in range(ba_n(0, t)))
assert all(er_oa(x) < nM and er_ob(x) < nM and ba_par(er_oa(x)) <= ba_par(er_ob(x)) for x in range(er_nO))
assert all(er_oi(a, b) < er_nO and ((er_oa(er_oi(a, b)) == a and er_ob(er_oi(a, b)) == b) or (er_oa(er_oi(a, b)) == b and er_ob(er_oi(a, b)) == a)) for a in range(nM) for b in range(nM))

@table(er_nD)
def er_w(u: Nat) -> Real:
    return 1 / (ba_a(er_ud(u, 0)) + ba_a(er_ud(u, 1)))

@table(er_nD)
def er_x(u: Nat) -> Real:
    return gi_c(ba_a(er_ud(u, 0)), ba_x(er_ud(u, 0)), ba_a(er_ud(u, 1)), ba_x(er_ud(u, 1)))

@table(er_nD)
def er_y(u: Nat) -> Real:
    return gi_c(ba_a(er_ud(u, 0)), ba_y(er_ud(u, 0)), ba_a(er_ud(u, 1)), ba_y(er_ud(u, 1)))

@table(er_nD)
def er_z(u: Nat) -> Real:
    return gi_c(ba_a(er_ud(u, 0)), ba_z(er_ud(u, 0)), ba_a(er_ud(u, 1)), ba_sg(er_ud(u, 2)) * ba_z(er_ud(u, 1)))

@table(er_nD)
def er_fl(u: Nat) -> Nat:
    return er_in(er_ud(u, 0)) * er_in(er_ud(u, 1))

def er_I(u: Nat, v: Nat, m: Nat) -> Real:
    return gi_W(2, er_w(u) + er_w(v), gi_d2(er_x(u) - er_x(v), er_y(u) - er_y(v), er_z(u) - ba_sg(m) * er_z(v)))

@table(er_nD, er_nD + 1)
def er_T(u: Nat, v: Nat) -> Real:
    return er_I(u, v, 0) if v <= u else (0 if er_fl(v - 1) == 1 or er_fl(u) == 1 else er_I(v - 1, u, 1))

def er_J(u: Nat, v: Nat, s: Nat) -> Real:
    return er_T(u, v) + ba_sg(s) * (er_T(u, v) if er_fl(u) == 1 or er_fl(v) == 1 else er_T(v, u + 1))

def er_JJ(u: Nat, v: Nat, s: Nat) -> Real:
    return er_J(u, v, s) if v <= u else er_J(v, u, s)

def er_c0(i: Nat, j: Nat, t: Nat) -> Real:
    return ba_m(i) * ba_m(j) * gi_S(ba_a(i), ba_a(j), gi_d2(ba_x(i) - ba_x(j), ba_y(i) - ba_y(j), ba_z(i) - ba_sg(t) * ba_z(j)))

@table(er_nv, 2)
def er_cf(v: Nat, t: Nat) -> Real:
    return ba_sg(t * er_vd(v, 2)) * er_c0(er_i(v), er_j(v), t)

def er_E(v: Nat, w: Nat) -> Real:
    return 2 * sum(er_cf(v, t) * sum(er_JJ(er_ix(v, t), er_ix(w, m), er_S(v)) * er_cf(w, m) for m in range(2)) for t in range(2)) if er_S(v) == er_S(w) else 0

@table(er_nv)
def er_off(v: Nat) -> Nat:
    return er_S(v) * er_ne

@table(er_nv, er_ne)
def er_EA(v: Nat, k: Nat) -> Real:
    return er_E(v, k + er_off(v)) if k + er_off(v) < er_nv else 0

def er_lk(v: Nat, w: Nat) -> Real:
    return er_EA(v, w - er_off(v)) if er_off(v) <= w else er_E(v, w)

@table(er_nv, nM, ba_n(0, 0))
def er_Q1(v: Nat, b: Nat, i: Nat) -> Real:
    t = ba_par(b)
    s = (er_S(v) + t) % 2
    return sum(ba_C(b, j) * er_lk(v, er_ap(s, t, i, j)) for j in range(ba_len(b))) if er_S(v) <= t and i < ba_n(0, s) else 0

@table(er_nO, er_nv)
def er_Q2(x: Nat, v: Nat) -> Real:
    return sum(ba_C(er_oa(x), i) * er_Q1(v, er_ob(x), i) for i in range(ba_len(er_oa(x)))) if er_S(v) == er_SO(x) else 0

@table(er_nO, nM, ba_n(0, 0))
def er_Q3(x: Nat, b: Nat, i: Nat) -> Real:
    t = ba_par(b)
    s = (er_SO(x) + t) % 2
    return (sum(ba_C(b, j) * er_Q2(x, er_ap(s, t, i, j)) for j in range(ba_len(b))) if er_SO(x) <= t and i < ba_n(0, s) else 0) if b <= er_ob(x) else 0

@table(er_nO, er_nO)
def er_Q4(x: Nat, y: Nat) -> Real:
    return (sum(ba_C(er_oa(y), i) * er_Q3(x, er_ob(y), i) for i in range(ba_len(er_oa(y)))) if er_SO(x) == er_SO(y) else 0) if er_ob(y) <= er_ob(x) else 0

def er_Q(x: Nat, y: Nat) -> Real:
    return er_Q4(x, y) if er_ob(y) <= er_ob(x) else er_Q4(y, x)

def er_R(a: Nat, b: Nat, c: Nat, d: Nat) -> Real:
    return er_Q(er_oi(a, c), er_oi(b, d)) - er_Q(er_oi(a, d), er_oi(b, c))

def mt_np(s: Nat) -> Nat: ...
def mt_la(s: Nat, j: Nat) -> Nat: ...
def mt_lb(s: Nat, j: Nat) -> Nat: ...
def mt_ix(a: Nat, b: Nat) -> Nat: ...
def mt_pa(i: Nat) -> Nat: ...
def mt_pb(i: Nat) -> Nat: ...
def mt_gb(p: Nat, z: Nat, x: Nat, j: Nat) -> Nat: ...
def mt_st(z: Nat, s: Nat, j: Nat) -> Nat: ...
def mt_ub(p: Nat, x: Nat) -> Nat: ...
def mt_q(i: Nat) -> Real: ...

mt_m = nS * (nS - 1) // 2
mt_n2 = nM * (nM - 1) // 2
mt_nP = max(mt_np(0), mt_np(1))

def mt_tri(a: Nat, b: Nat) -> Nat:
    return b * (b - 1) // 2 + a

def mt_round(x: Real) -> Nat:
    y = x * 134217728 + 1073741824.5
    n32 = 0
    n31 = n32 + 2147483648 if real(n32 + 2147483648) < y else n32
    n30 = n31 + 1073741824 if real(n31 + 1073741824) < y else n31
    n29 = n30 + 536870912 if real(n30 + 536870912) < y else n30
    n28 = n29 + 268435456 if real(n29 + 268435456) < y else n29
    n27 = n28 + 134217728 if real(n28 + 134217728) < y else n28
    n26 = n27 + 67108864 if real(n27 + 67108864) < y else n27
    … (25 more lines like those above)
    n0 = n1 + 1 if real(n1 + 1) < y else n1
    return n0

@table(2, mt_m + mt_nP, mt_nP)
def mt_r0(s: Nat, i: Nat, j: Nat) -> Nat:
    return 0 if j >= mt_np(s) else (1073741824 if (ba_par(mt_pa(i)) + ba_par(mt_pb(i))) % 2 != s else mt_round(er_R(mt_pa(i), mt_pb(i), mt_la(s, j), mt_lb(s, j)))) if i < mt_m else 0 if i - mt_m > j else mt_round(er_R(mt_la(s, i - mt_m), mt_lb(s, i - mt_m), mt_la(s, j), mt_lb(s, j)))

@table(2, mt_m + mt_nP, mt_nP)
def mt_rt(s: Nat, i: Nat, j: Nat) -> Nat:
    return mt_r0(s, i, j) if i <= mt_m + j else mt_r0(s, mt_m + j, i - mt_m)

def mt_rv(s: Nat, i: Nat, j: Nat) -> Real:
    return (real(mt_rt(s, i, j)) - 1073741824) / 134217728

assert all(mt_pa(i) < mt_pb(i) and mt_pb(i) < nS and mt_tri(mt_pa(i), mt_pb(i)) == i for i in range(mt_m))
assert all(mt_tri(a, b) < mt_m and mt_pa(mt_tri(a, b)) == a and mt_pb(mt_tri(a, b)) == b for b in range(nS) for a in range(b))
assert all(mt_la(s, j) < mt_lb(s, j) and mt_lb(s, j) < nM and mt_ix(mt_la(s, j), mt_lb(s, j)) == j for s in range(2) for j in range(mt_np(s)))
assert all(abs(er_R(mt_pa(i), mt_pb(i), mt_la(s, j), mt_lb(s, j)) - mt_rv(s, i, j)) <= mt_q(2) for i in range(mt_m) for s in range(2) for j in range(mt_np(s)))
assert all(i >= mt_np(s) or all(abs(er_R(mt_la(s, i), mt_lb(s, i), mt_la(s, j), mt_lb(s, j)) - mt_rv(s, mt_m + i, j)) <= mt_q(2) for j in range(mt_np(s))) for i in range(mt_nP) for s in range(2))

def mt_s(z: Nat, x: Nat) -> Nat:
    return (z + ba_par(mt_pa(x)) + ba_par(mt_pb(x))) % 2

@table(2, mt_n2, mt_nP)
def mt_gt(z: Nat, x: Nat, j: Nat) -> Nat:
    v = mt_gb(0, z, x, j) + 256 * mt_gb(1, z, x, j) + 65536 * mt_gb(2, z, x, j)
    w = (v + 1) // 2 * mt_st(z, mt_s(z, x), j)
    return 4194304 + w if v % 2 == 0 else 4194304 - w

def mt_gv(z: Nat, x: Nat, j: Nat) -> Real:
    return (real(mt_gt(z, x, j)) - 4194304) * mt_q(z)

def mt_gM(z: Nat, x: Nat, a: Nat, b: Nat) -> Real:
    return mt_gv(z, x, mt_ix(a, b)) if a < b and b < nM and mt_ix(a, b) < mt_np(mt_s(z, x)) and mt_la(mt_s(z, x), mt_ix(a, b)) == a and mt_lb(mt_s(z, x), mt_ix(a, b)) == b else 0

@table(2, mt_m + mt_nP)
def mt_rs(s: Nat, i: Nat) -> Real:
    return real(sum(mt_rt(s, i, j) for j in range(mt_np(s)))) * 4194304

@table(2, mt_n2)
def mt_gs(z: Nat, x: Nat) -> Real:
    return sum(mt_gv(z, x, j) for j in range(mt_np(mt_s(z, x)))) * 8

@table(2, mt_n2)
def mt_g1(z: Nat, x: Nat) -> Real:
    return sum(abs(mt_gv(z, x, j)) for j in range(mt_np(mt_s(z, x))))

def mt_nd(z: Nat, x: Nat, s: Nat, i: Nat) -> Nat:
    return sum(mt_rt(s, i, j) * mt_gt(z, x, j) for j in range(mt_np(s)))

def mt_dot(z: Nat, x: Nat, i: Nat) -> Real:
    return (real(mt_nd(z, x, mt_s(z, x), i)) - mt_rs(mt_s(z, x), i)) * mt_q(z) / 134217728 - mt_gs(z, x)

@table(3, nM + 1)
def mt_ch(t: Nat, a: Nat) -> Nat:
    return a*(a-1)//2 if t == 0 else a*(a-1)*(a-2)//6 if t == 1 else a*(a-1)*(a-2)*(a-3)//24

@table(mt_ch(2, nM))
def mt_ut(x: Nat) -> Real:
    l = sum(1 if mt_ch(2, t + 1) <= x else 0 for t in range(nM))
    x3 = x - mt_ch(2, l)
    k = sum(1 if mt_ch(1, t + 1) <= x3 else 0 for t in range(l))
    x2 = x3 - mt_ch(1, k)
    j = mt_pb(x2)
    i = mt_pa(x2)
    z = (ba_par(i) + ba_par(j) + ba_par(k) + ba_par(l)) % 2
    return lt_int(mt_ub(0, x), mt_ub(1, x), mt_ub(2, x)) * mt_q(3 + z)

@table(nM)
def mt_pr(a: Nat) -> Nat:
    return ba_par(a)

def mt_u(z: Nat, i: Nat, j: Nat, k: Nat, l: Nat) -> Real:
    return mt_ut(mt_ch(2, l) + mt_ch(1, k) + mt_ch(0, j) + i) if (mt_pr(i) + mt_pr(j) + mt_pr(k) + mt_pr(l)) % 2 == z else 0

def mt_in(z: Nat, i: Nat, j: Nat, k: Nat, p: Nat) -> Real:
    return mt_u(z, i, j, k, p) if k < p else 0 if p == k else -mt_u(z, i, j, p, k) if j < p else 0 if p == j else mt_u(z, i, p, j, k) if i < p else 0 if p == i else -mt_u(z, p, i, j, k)

def mt_pp(z: Nat, c: Nat, d: Nat, a: Nat, b: Nat) -> Real:
    return mt_in(z, c, d, a, b) if d < a else 0 if a == d else -mt_in(z, c, a, d, b) if c < a else 0 if a == c else mt_in(z, a, c, d, b)

def mt_aM(z: Nat, c: Nat, d: Nat, x: Nat) -> Real:
    return sum(0 if mt_gt(z, x, j) == 4194304 else mt_gv(z, x, j) * mt_dot(z, x, mt_m + j) for j in range(mt_np(mt_s(z, x)))) + mt_g1(z, x) * (mt_q(2) * mt_g1(z, x)) + 100 / 3 * sum((abs(mt_dot(z, x, i) - mt_pp(z, c, d, mt_pa(i), mt_pb(i))) + mt_q(2) * mt_g1(z, x)) ** 2 for i in range(mt_m))

def mt_aL(c: Nat, d: Nat, s: Nat) -> Real:
    return lt_al(s) + 100 / 3 * sum((lt_P0(s, mt_pa(i), mt_pb(i)) + sum(er_R(mt_pa(i), mt_pb(i), a, b) * lt_P1(a, b, s) for b in range(nM) for a in range(b)) - mt_pp(0, c, d, mt_pa(i), mt_pb(i))) ** 2 for i in range(mt_m))

@table(nM, nM, 2)
def mt_al(c: Nat, d: Nat, z: Nat) -> Real:
    return (mt_aL(c, d, mt_tri(c, d)) if z == 0 and d < 4 else mt_aM(z, c, d, mt_tri(c, d))) if c < d else 0

def mt_g(z: Nat, c: Nat, d: Nat, a: Nat, b: Nat) -> Real:
    return lt_g(mt_tri(c, d), b, a) if z == 0 and d < 4 else mt_gM(z, mt_tri(c, d), a, b)

def fi_Gb(p: Nat, i: Nat, j: Nat) -> Nat: ...
def fi_XC(p: Nat, q: Nat) -> Real: ...
def fi_q(i: Nat) -> Real: ...

fi_e = fi_q(0)
fi_d0 = lt_q(0)
fi_l0 = abs(fi_q(1))
fi_l3 = abs(fi_q(2))
fi_l4 = abs(fi_q(3))
fi_ta = abs(fi_q(4))

@table(nS * nS + 1, nS * nS + 1)
def fi_XG(i: Nat, j: Nat) -> Real:
    a = max(i, j)
    b = min(i, j)
    return (real(ba_zz(fi_Gb(0, a, b) + 256 * fi_Gb(1, a, b) + 65536 * fi_Gb(2, a, b) + 16777216 * fi_Gb(3, a, b), 4294967296)) - 4294967296) * fi_q(5)

@table(mt_m, nM, nM)
def fi_r(i: Nat, b: Nat, a: Nat) -> Real:
    return er_R(mt_pa(i), mt_pb(i), a, b) if a < b else 0

@table(nM, nM)
def fi_p(a: Nat, b: Nat) -> Nat:
    return (ba_par(a) + ba_par(b)) % 2

def fi_rr(i: Nat, j: Nat, s: Nat) -> Real:
    return sum(fi_r(i, b, a) * fi_r(j, b, a) if s == fi_p(a, b) else 0 for b in range(nM) for a in range(b)) if s == fi_p(mt_pa(j), mt_pb(j)) else 0

@table(mt_m, mt_m)
def fi_X0(i: Nat, j: Nat) -> Real:
    return er_R(mt_pa(i), mt_pb(i), mt_pa(j), mt_pb(j)) + ((3 / 100 if i == j else 0) + 16 * (lt_R2(mt_pa(i), mt_pb(i), mt_pa(j), mt_pb(j)) - lt_R2(mt_pa(i), mt_pb(i), mt_pb(j), mt_pa(j)) - fi_rr(i, j, fi_p(mt_pa(i), mt_pb(i))))) if i <= j else 0

@table(mt_m, mt_m)
def fi_X(i: Nat, j: Nat) -> Real:
    return fi_X0(i, j) if i <= j else fi_X0(j, i)

def fi_T2(p: Nat, q: Nat, r: Nat, s: Nat) -> Real:
    return ((fi_l0 if p == r else 0) - fi_XC(p, r) if q == s else 0) - fi_XG(p * nS + s, r * nS + q)

def fi_Z2(a: Nat, b: Nat, c: Nat, d: Nat) -> Real:
    return fi_T2(a, b, c, d) - fi_T2(a, b, d, c) - (fi_T2(b, a, c, d) - fi_T2(b, a, d, c))

@table(mt_m, mt_m)
def fi_Z(i: Nat, j: Nat) -> Real:
    return fi_Z2(mt_pa(i), mt_pb(i), mt_pa(j), mt_pb(j))

@table(mt_m, mt_m)
def fi_ZX(b: Nat, p: Nat) -> Real:
    return sum(fi_Z(p, q) * fi_X(b, q) for q in range(mt_m))

@table(mt_m, mt_m)
def fi_R2(a: Nat, b: Nat) -> Real:
    return fi_X(a, b) - sum(fi_X(a, p) * fi_ZX(b, p) for p in range(mt_m))

def fi_O1(p: Nat, q: Nat) -> Real:
    return sum(fi_XG(p * nS + s, q * nS + s) for s in range(nS)) + fi_XG(p * nS + q, nS * nS) + fi_XG(nS * nS, p * nS + q) + 3 * fi_XC(p, q) - (6 * fi_l0 if p == q else 0)

assert psd(mt_m, lambda i, j: fi_X(i, j) - (1 / 100 if i == j else 0))
assert psd(nS * nS + 1, lambda i, j: fi_XG(i, j))
assert psd(nS, lambda i, j: fi_XC(i, j))
assert psd(mt_m, lambda i, j: fi_R2(i, j))
assert psd(nM, lambda p, q: ob_K(p, q) - ((fi_O1(p, q) if q < nS else 0) if p < nS else 0) + (fi_ta - lt_kp(p) + (fi_l3 if p < 4 else 0) + ((0 if p == 3 else fi_l4) if p < 5 else 0) if p == q else 0))
assert fi_d0 + fi_XG(nS * nS, nS * nS) + 12 * fi_l0 + 3 * fi_l3 + 3 * fi_l4 + 4 * fi_ta <= fi_e
assert 0 < fi_d0 + sum(min(lt_kp(p), 0) for p in range(nL))

def fi_f(z: Nat, i: Nat, j: Nat, l: Nat, k: Nat) -> Real:
    return lt_f(mt_tri(i, j), l, k) if z == 0 and j < 4 else 0

@table(6, nL, nL)
def fi_Tt(s: Nat, l: Nat, p: Nat) -> Real:
    return lt_Tf(s, l, p)

def fi_Tf(z: Nat, i: Nat, j: Nat, l: Nat, p: Nat) -> Real:
    return fi_Tt(mt_tri(i, j), l, p) if z == 0 and j < 4 else 0

def fi_GG(z: Nat, c: Nat, d: Nat, a: Nat, b: Nat) -> Real:
    return (mt_g(z, c, d, a, b) if d < nM else 0) + ((fi_Tf(z, c, d, a, b) if d < a else 0) - (fi_Tf(z, c, d, b, a) if d < b else 0))

def fi_A(z: Nat, i: Nat, j: Nat, k: Nat, l: Nat) -> Real:
    return fi_GG(z, i, j, k, l) + fi_GG(z, k, l, i, j) - fi_GG(z, i, k, j, l) - fi_GG(z, j, l, i, k) + fi_GG(z, i, l, j, k) + fi_GG(z, j, k, i, l)

def fi_Hv(z: Nat, i: Nat, j: Nat, k: Nat, l: Nat) -> Real:
    return fi_e * mt_u(z, i, j, k, l) + sum(ob_K(p, l) * mt_in(z, i, j, k, p) - ob_K(p, k) * mt_in(z, i, j, l, p) + ob_K(p, j) * mt_in(z, i, k, l, p) - ob_K(p, i) * mt_in(z, j, k, l, p) for p in range(nM))

def fi_Term(h: Real, p: Real, A: Real, D: Real) -> Real:
    return (h + 2 * A) * p - (h + A) ** 2 / D

def fi_DD(i: Nat, j: Nat, k: Nat, l: Nat) -> Real:
    return fi_d0 + lt_kp(i) + lt_kp(j) + lt_kp(k) + lt_kp(l) + (100 if k == 2 and l <= 4 else 0)

@table(nL, nL, 2)
def fi_T(k: Nat, l: Nat, z: Nat) -> Real:
    return sum(fi_Term(fi_Hv(z, i, j, k, l) if l < nM else 0, mt_u(z, i, j, k, l) if l < nM else 0, fi_A(z, i, j, k, l), fi_DD(i, j, k, l)) for j in range(k if l < nM else min(k, 4)) for i in range(j)) if k < l else 0

@table(nL, 2)
def fi_F(l: Nat, z: Nat) -> Real:
    return sum(ob_ka(k) * fi_f(z, i, j, l, k) ** 2 for j in range(min(l, 4)) for i in range(j) for k in range(nL))

def fi_slack(z: Nat) -> Real:
    return show(sum(fi_T(k, l, z) for l in range(nL) for k in range(l))) - (show(sum(mt_al(c, d, z) for d in range(nM) for c in range(d))) + show(sum(fi_F(l, z) for l in range(nL))))

assert 0 <= show(fi_slack(1))
assert 0 <= show(fi_slack(0))
assert ba_par(0) == 0 and ba_par(1) == 0 and ba_par(2) == 0 and ba_par(3) == 0 and ba_par(4) == 1
assert 0 < mt_u(0, 0, 1, 2, 3) and 0 < mt_u(1, 0, 1, 2, 4)

def ub_size() -> Nat: ...
def ub_dA(i: Nat, a: Nat, b: Nat) -> Real: ...
def ub_ds(i: Nat, a: Nat, k: Nat) -> Real: ...
def ub_c(i: Nat) -> Real: ...

ub_K = ub_size()
ub_E = -10.12567748
ub_nuc = 4 / sqrt(7.4117) + 4 / sqrt(2.257408) + 1 / sqrt(9.580724)
ub_shift = ub_nuc - ub_E
ub_two = 2 / sqrt(pi)

def ub_A0(i: Nat, a: Nat, b: Nat) -> Real:
    return ub_dA(i, min(a, b), max(a, b))

@table(ub_K, 24, 4, 4)
def ub_A(i: Nat, p: Nat, a: Nat, b: Nat) -> Real:
    return ub_A0(i, qm_perm(4, 4, p, a), qm_perm(4, 4, p, b))

def ub_s0(i: Nat, a: Nat, k: Nat) -> Real:
    return ub_ds(i, a, k) if k < 2 else 0

@table(ub_K, 24, 4, 2)
def ub_s(i: Nat, p: Nat, a: Nat, k: Nat) -> Real:
    return ub_s0(i, qm_perm(4, 4, p, a), k)

@table(ub_K, 24, 4, 2)
def ub_As(i: Nat, p: Nat, a: Nat, k: Nat) -> Real:
    return sum(ub_A(i, p, a, b) * ub_s(i, p, b, k) for b in range(4))

@table(ub_K)
def ub_tr(i: Nat) -> Real:
    return sum(ub_A(i, 0, a, a) for a in range(4))

@table(ub_K, 4, 4)
def ub_AA(i: Nat, a: Nat, b: Nat) -> Real:
    return (1.0 if a == b else 2.0) * sum(ub_A(i, 0, k, a) * ub_A(i, 0, k, b) for k in range(4))

@table(ub_K, 24)
def ub_cs(j: Nat, p: Nat) -> Real:
    return ub_c(j) * qm_perm_sign(4, 4, p)

def ub_f(u: Real, x: Real, y: Real) -> Real:
    return fb((x * x + y * y) * u)

def ub_n(u: Real, x: Real, y: Real) -> Real:
    return 4 * ub_f(u, x + 0.316, y + 0.414) + ub_f(u, x - 0.09, y - 2.278) + ub_f(u, x - 1.172, y + 0.622)

def ub_el(i: Nat, j: Nat, p: Nat, z: Real) -> Real:
    c00 = ub_A(i, 0, 0, 0) + ub_A(j, p, 0, 0)
    c01 = ub_A(i, 0, 0, 1) + ub_A(j, p, 0, 1)
    c02 = ub_A(i, 0, 0, 2) + ub_A(j, p, 0, 2)
    c03 = ub_A(i, 0, 0, 3) + ub_A(j, p, 0, 3)
    c11 = ub_A(i, 0, 1, 1) + ub_A(j, p, 1, 1)
    c12 = ub_A(i, 0, 1, 2) + ub_A(j, p, 1, 2)
    c13 = ub_A(i, 0, 1, 3) + ub_A(j, p, 1, 3)
    c22 = ub_A(i, 0, 2, 2) + ub_A(j, p, 2, 2)
    c23 = ub_A(i, 0, 2, 3) + ub_A(j, p, 2, 3)
    c33 = ub_A(i, 0, 3, 3) + ub_A(j, p, 3, 3)
    s0 = c00 * c11 - c01 * c01
    s1 = c00 * c12 - c01 * c02
    s2 = c00 * c13 - c01 * c03
    s3 = c01 * c12 - c11 * c02
    s4 = c01 * c13 - c11 * c03
    s5 = c02 * c13 - c12 * c03
    t1 = c02 * c23 - c03 * c22
    t2 = c02 * c33 - c03 * c23
    t3 = c12 * c23 - c13 * c22
    t4 = c12 * c33 - c13 * c23
    t5 = c22 * c33 - c23 * c23
    dt = s0 * t5 - s1 * t4 + s2 * t3 + s3 * t2 - s4 * t1 + s5 * s5
    di = 1 / dt
    k00 = (c11 * t5 - c12 * t4 + c13 * t3) * di
    k01 = (c02 * t4 - c01 * t5 - c03 * t3) * di
    k02 = (c13 * s5 - c23 * s4 + c33 * s3) * di
    k03 = (c22 * s4 - c12 * s5 - c23 * s3) * di
    k11 = (c00 * t5 - c02 * t2 + c03 * t1) * di
    k12 = (c23 * s2 - c03 * s5 - c33 * s1) * di
    k13 = (c02 * s5 - c22 * s2 + c23 * s1) * di
    k22 = (c03 * s4 - c13 * s2 + c33 * s0) * di
    k23 = (c12 * s2 - c02 * s4 - c23 * s0) * di
    k33 = (c02 * s3 - c12 * s1 + c22 * s0) * di
    v00 = ub_As(i, 0, 0, 0) + ub_As(j, p, 0, 0)
    v10 = ub_As(i, 0, 1, 0) + ub_As(j, p, 1, 0)
    v20 = ub_As(i, 0, 2, 0) + ub_As(j, p, 2, 0)
    v30 = ub_As(i, 0, 3, 0) + ub_As(j, p, 3, 0)
    m00 = k00 * v00 + k01 * v10 + k02 * v20 + k03 * v30
    m10 = k01 * v00 + k11 * v10 + k12 * v20 + k13 * v30
    m20 = k02 * v00 + k12 * v10 + k22 * v20 + k23 * v30
    m30 = k03 * v00 + k13 * v10 + k23 * v20 + k33 * v30
    w00 = ub_A(i, 0, 0, 0) * m00 + ub_A(i, 0, 0, 1) * m10 + ub_A(i, 0, 0, 2) * m20 + ub_A(i, 0, 0, 3) * m30 - ub_As(i, 0, 0, 0)
    w10 = ub_A(i, 0, 1, 0) * m00 + ub_A(i, 0, 1, 1) * m10 + ub_A(i, 0, 1, 2) * m20 + ub_A(i, 0, 1, 3) * m30 - ub_As(i, 0, 1, 0)
    w20 = ub_A(i, 0, 2, 0) * m00 + ub_A(i, 0, 2, 1) * m10 + ub_A(i, 0, 2, 2) * m20 + ub_A(i, 0, 2, 3) * m30 - ub_As(i, 0, 2, 0)
    w30 = ub_A(i, 0, 3, 0) * m00 + ub_A(i, 0, 3, 1) * m10 + ub_A(i, 0, 3, 2) * m20 + ub_A(i, 0, 3, 3) * m30 - ub_As(i, 0, 3, 0)
    v01 = ub_As(i, 0, 0, 1) + ub_As(j, p, 0, 1)
    v11 = ub_As(i, 0, 1, 1) + ub_As(j, p, 1, 1)
    v21 = ub_As(i, 0, 2, 1) + ub_As(j, p, 2, 1)
    v31 = ub_As(i, 0, 3, 1) + ub_As(j, p, 3, 1)
    m01 = k00 * v01 + k01 * v11 + k02 * v21 + k03 * v31
    m11 = k01 * v01 + k11 * v11 + k12 * v21 + k13 * v31
    m21 = k02 * v01 + k12 * v11 + k22 * v21 + k23 * v31
    m31 = k03 * v01 + k13 * v11 + k23 * v21 + k33 * v31
    w01 = ub_A(i, 0, 0, 0) * m01 + ub_A(i, 0, 0, 1) * m11 + ub_A(i, 0, 0, 2) * m21 + ub_A(i, 0, 0, 3) * m31 - ub_As(i, 0, 0, 1)
    w11 = ub_A(i, 0, 1, 0) * m01 + ub_A(i, 0, 1, 1) * m11 + ub_A(i, 0, 1, 2) * m21 + ub_A(i, 0, 1, 3) * m31 - ub_As(i, 0, 1, 1)
    w21 = ub_A(i, 0, 2, 0) * m01 + ub_A(i, 0, 2, 1) * m11 + ub_A(i, 0, 2, 2) * m21 + ub_A(i, 0, 2, 3) * m31 - ub_As(i, 0, 2, 1)
    w31 = ub_A(i, 0, 3, 0) * m01 + ub_A(i, 0, 3, 1) * m11 + ub_A(i, 0, 3, 2) * m21 + ub_A(i, 0, 3, 3) * m31 - ub_As(i, 0, 3, 1)
    ex = (ub_s(i, 0, 0, 0) - ub_s(j, p, 0, 0)) * w00 + (ub_s(i, 0, 0, 1) - ub_s(j, p, 0, 1)) * w01 + (ub_s(i, 0, 1, 0) - ub_s(j, p, 1, 0)) * w10 + (ub_s(i, 0, 1, 1) - ub_s(j, p, 1, 1)) * w11 + (ub_s(i, 0, 2, 0) - ub_s(j, p, 2, 0)) * w20 + (ub_s(i, 0, 2, 1) - ub_s(j, p, 2, 1)) * w21 + (ub_s(i, 0, 3, 0) - ub_s(j, p, 3, 0)) * w30 + (ub_s(i, 0, 3, 1) - ub_s(j, p, 3, 1)) * w31
    ov = z * (exp(ex) * (sqrt(di) * di))
    kin = 3 * (ub_tr(i) - (k00 * ub_AA(i, 0, 0) + k01 * ub_AA(i, 0, 1) + k02 * ub_AA(i, 0, 2) + k03 * ub_AA(i, 0, 3) + k11 * ub_AA(i, 1, 1) + k12 * ub_AA(i, 1, 2) + k13 * ub_AA(i, 1, 3) + k22 * ub_AA(i, 2, 2) + k23 * ub_AA(i, 2, 3) + k33 * ub_AA(i, 3, 3))) - 2 * (w00 * w00 + w01 * w01 + w10 * w10 + w11 * w11 + w20 * w20 + w21 * w21 + w30 * w30 + w31 * w31)
    u0 = 1 / k00
    q0 = sqrt(u0)
    u1 = 1 / k11
    q1 = sqrt(u1)
    u2 = 1 / k22
    q2 = sqrt(u2)
    u3 = 1 / k33
    q3 = sqrt(u3)
    u10 = 1 / (k11 - k01 - k01 + k00)
    q10 = sqrt(u10)
    u20 = 1 / (k22 - k02 - k02 + k00)
    q20 = sqrt(u20)
    u30 = 1 / (k33 - k03 - k03 + k00)
    q30 = sqrt(u30)
    u21 = 1 / (k22 - k12 - k12 + k11)
    q21 = sqrt(u21)
    u31 = 1 / (k33 - k13 - k13 + k11)
    q31 = sqrt(u31)
    u32 = 1 / (k33 - k23 - k23 + k22)
    q32 = sqrt(u32)
    pot = q10 * ub_f(u10, m10 - m00, m11 - m01) + q20 * ub_f(u20, m20 - m00, m21 - m01) + q30 * ub_f(u30, m30 - m00, m31 - m01) + q21 * ub_f(u21, m20 - m10, m21 - m11) + q31 * ub_f(u31, m30 - m10, m31 - m11) + q32 * ub_f(u32, m30 - m20, m31 - m21) - q0 * ub_n(u0, m00, m01) - q1 * ub_n(u1, m10, m11) - q2 * ub_n(u2, m20, m21) - q3 * ub_n(u3, m30, m31)
    er = q10 + q20 + q30 + q21 + q31 + q32 + 6 * (q0 + q1 + q2 + q3)
    return ov * (kin + ub_two * pot + ub_shift) + abs(ov) * (ub_two * (0.000000000000002 * er))

def ub_pair(i: Nat, j: Nat) -> Real:
    return sum(ub_el(i, j, p, ub_c(i) * ub_cs(j, p)) for p in range(24))

@table(ub_K)
def ub_row(i: Nat) -> Real:
    return ub_pair(i, i) + 2 * sum(ub_pair(i, j) for j in range(i))

assert all(psd(4, lambda a, b: ub_A0(i, a, b) - (0.000001 if a == b else 0)) for i in range(ub_K))
assert show(sum(ub_row(i) for i in range(ub_K))) < 0

assert -10.12647264 <= -3.6 - fi_e + ub_nuc
```

## Proof

Comments that start with `-->` or `/->` are Lean's own output: what is new in the first goal and its hypotheses before the next tactic, apart from very long entries. In them, … is a subterm that hasn't changed since that goal or hypothesis was last shown.

```lean
-- Left out here: 1417 repetitive declarations (Config, unit, unitOf, …, molecule_potential_comp).
section
namespace FB
open Real Numerics QM MeasureTheory

theorem taylor (y d : ℝ) (hy : 0 ≤ y) (hd : |d| < 0.0026) :
    |∑ m ∈ Finset.range 5, boys m y / (m.factorial : ℝ) * d ^ m - boys 0 (y - d)| ≤ 2e-15 := by
  have h1 : ∑ m ∈ Finset.range 5, boys m y / (m.factorial : ℝ) * d ^ m - boys 0 (y - d) =
      ∫ t in (0:ℝ)..1, (∑ m ∈ Finset.range 5, (d * t ^ 2) ^ m / m.factorial - exp (d * t ^ 2)) * exp (-y * t ^ 2) := by
    simp only [boys, ← intervalIntegral.integral_div, ← intervalIntegral.integral_mul_const]
    rw [← intervalIntegral.integral_finset_sum (fun _ _ => Continuous.intervalIntegrable (by fun_prop) _ _),
      ← intervalIntegral.integral_sub (Continuous.intervalIntegrable (by fun_prop) _ _)
        (Continuous.intervalIntegrable (by fun_prop) _ _)]
    --> ⊢ ∫ (x : ℝ) in 0..1, ∑ i ∈ Finset.range 5, x ^ (2 * i) * rexp (-y * x ^ 2) / ↑i.factorial * d ^ i - x ^ (2 * 0) * rexp (-(y - d) * x ^ 2) = …
    congr 1; funext t
    --> t : ℝ
    --> ⊢ ∑ i ∈ Finset.range 5, t ^ (2 * i) * rexp (-y * t ^ 2) / ↑i.factorial * d ^ i - t ^ (2 * 0) * rexp (-(y - d) * t ^ 2) = …
    rw [sub_mul, Finset.sum_mul, ← exp_add]
    --> ⊢ … = ∑ i ∈ Finset.range 5, (d * t ^ 2) ^ i / ↑i.factorial * rexp (-y * t ^ 2) - rexp (d * t ^ 2 + -y * t ^ 2)
    congr 1
    --> ⊢ ∑ i ∈ Finset.range 5, t ^ (2 * i) * rexp (-y * t ^ 2) / ↑i.factorial * d ^ i = ∑ i ∈ Finset.range 5, (d * t ^ 2) ^ i / ↑i.factorial * rexp (-y * t ^ 2)
    · exact Finset.sum_congr rfl fun m _ => by ring
    --> ⊢ t ^ (2 * 0) * rexp (-(y - d) * t ^ 2) = rexp (d * t ^ 2 + -y * t ^ 2)
    · simp only [mul_zero, pow_zero, one_mul]; congr 1; /-> ⊢ -(y - d) * t ^ 2 = d * t ^ 2 + -y * t ^ 2 -/ ring
  rw [h1]
  --> ⊢ |∫ (t : ℝ) in 0..1, (∑ m ∈ Finset.range 5, (d * t ^ 2) ^ m / ↑m.factorial - rexp (d * t ^ 2)) * rexp (-y * t ^ 2)| ≤ 2e-15
  refine (intervalIntegral.norm_integral_le_of_norm_le_const (C := 2e-15) (E := ℝ) fun t ht => ?_).trans (by norm_num)
  --> t : ℝ;  ht : t ∈ Set.uIoc 0 1
  --> ⊢ ‖(∑ m ∈ Finset.range 5, (d * t ^ 2) ^ m / ↑m.factorial - rexp (d * t ^ 2)) * rexp (-y * t ^ 2)‖ ≤ 2e-15
  rw [Set.uIoc_of_le zero_le_one] at ht
  --> ht : t ∈ Set.Ioc 0 1
  have h2 : |d * t ^ 2| ≤ 0.0026 := by
    rw [abs_mul, abs_of_nonneg (sq_nonneg t)]
    --> ⊢ |d| * t ^ 2 ≤ 26e-4
    have : t ^ 2 ≤ 1 := by nlinarith [ht.1, ht.2]
    nlinarith [abs_nonneg d]
  have h3 := Real.exp_bound (x := d * t ^ 2) (by linarith) (n := 5) (by norm_num)
  --> h3 : |rexp (d * t ^ 2) - ∑ m ∈ Finset.range 5, (d * t ^ 2) ^ m / ↑m.factorial| ≤ |d * t ^ 2| ^ 5 * (↑(Nat.succ 5) / (↑(Nat.factorial 5) * ↑5))
  have h4 : exp (-y * t ^ 2) ≤ 1 := exp_le_one_iff.2 (by nlinarith [sq_nonneg t])
  have h5 := pow_le_pow_left₀ (abs_nonneg _) h2 5
  --> h5 : |d * t ^ 2| ^ 5 ≤ 26e-4 ^ 5
  rw [norm_mul, norm_of_nonneg (exp_pos _).le, norm_eq_abs, abs_sub_comm]
  --> ⊢ |rexp (d * t ^ 2) - ∑ m ∈ Finset.range 5, (d * t ^ 2) ^ m / ↑m.factorial| * rexp (-y * t ^ 2) ≤ 2e-15
  refine (mul_le_of_le_one_right (abs_nonneg _) h4).trans (h3.trans ?_)
  --> ⊢ |d * t ^ 2| ^ 5 * (↑(Nat.succ 5) / (↑(Nat.factorial 5) * ↑5)) ≤ 2e-15
  generalize |d * t ^ 2| ^ 5 = z at h5
  --> z : ℝ;  h5 : z ≤ 26e-4 ^ 5  ⊢ z * (↑(Nat.succ 5) / (↑(Nat.factorial 5) * ↑5)) ≤ 2e-15
  norm_num [Nat.factorial] at h5 ⊢
  --> h5 : z ≤ 371293 / 3125000000000000000  ⊢ z * (1 / 100) ≤ 1 / 500000000000000
  linarith

theorem far (x : ℝ) (hx : 40 < x) : |√(π / 4 / x) - boys 0 x| ≤ 2e-15 := by
  have x0 : 0 < x := by linarith
  have hi := integrable_exp_neg_mul_sq x0
  --> hi : Integrable (fun x_1 => rexp (-x * x_1 ^ 2)) volume
  have h1 : √(π / 4 / x) - boys 0 x = ∫ t in Set.Ioi (1:ℝ), exp (-x * t ^ 2) := by
    have h := intervalIntegral.integral_interval_add_Ioi (a := 0) (b := 1) hi.integrableOn hi.integrableOn
    --> h : (∫ (x_1 : ℝ) in 0..1, rexp (-x * x_1 ^ 2)) + ∫ (x_1 : ℝ) in Set.Ioi 1, rexp (-x * x_1 ^ 2) ∂volume = ∫ (x_1 : ℝ) in Set.Ioi 0, rexp (-x * x_1 ^ 2) ∂volume
    rw [integral_gaussian_Ioi] at h
    --> h : … = √(π / x) / 2
    have : √(π / 4 / x) = √(π / x) / 2 := by
      rw [show π / 4 / x = π / x / 2 ^ 2 by ring, sqrt_div' _ (by positivity), sqrt_sq (by norm_num)]
    simp only [boys, mul_zero, pow_zero, one_mul]
    --> ⊢ √(π / 4 / x) - ∫ (t : ℝ) in 0..1, rexp (-x * t ^ 2) = ∫ (t : ℝ) in Set.Ioi 1, rexp (-x * t ^ 2)
    linarith
  rw [h1, abs_of_nonneg (integral_nonneg fun _ => (exp_pos _).le)]
  --> ⊢ ∫ (x_1 : ℝ) in Set.Ioi 1, rexp (-x * x_1 ^ 2) ≤ 2e-15
  have h2 : ∫ t in Set.Ioi (1:ℝ), exp (-x * t ^ 2) ≤ ∫ t in Set.Ioi (1:ℝ), exp (-40 * t) :=
    setIntegral_mono_on hi.integrableOn (integrableOn_exp_mul_Ioi (by norm_num) _) measurableSet_Ioi
      fun t (ht : 1 < t) => exp_le_exp.2 (by nlinarith [mul_pos (sub_pos.2 hx) (by positivity : 0 < t ^ 2)])
  rw [integral_exp_mul_Ioi (by norm_num)] at h2
  --> h2 : ∫ (t : ℝ) in Set.Ioi 1, rexp (-x * t ^ 2) ≤ -rexp (-40 * 1) / -40
  have h3 : exp (-40 * 1) ≤ (0.37 : ℝ) ^ 40 := by
    rw [show (-40 * 1 : ℝ) = (40 : ℕ) * (-1) by norm_num, exp_nat_mul]
    --> ⊢ rexp (-1) ^ 40 ≤ 0.37 ^ 40
    exact pow_le_pow_left₀ (exp_pos _).le (by linarith [exp_neg_one_lt_d9]) _
  have h4 : (0.37 : ℝ) ^ 40 ≤ 1e-15 := by norm_num
  linarith

theorem fb_err {x : ℝ} : |fb x - boys 0 x| ≤ 2e-15 := by
  unfold fb
  --> ⊢ |(if x > 40.0123 then √(fb_quarter / x) else fb_near x) - boys 0 x| ≤ 2e-15
  split_ifs with h
  --> h : x > 40.0123  ⊢ |√(fb_quarter / x) - boys 0 x| ≤ 2e-15
  · simpa [fb_quarter] using far x (by linarith)
  --> h : ¬x > 40.0123  ⊢ |fb_near x - boys 0 x| ≤ 2e-15
  · unfold fb_near
    --> ⊢ |(have k := fb_step x (fb_step x (fb_step x (fb_step x (fb_step x (fb_step x (fb_step x (fb_step x (fb_step x (fb_step x (fb_step x (fb_step x (fb_step x 0 4096) 2048) 1024) 512) 256) 128) 64) 32) 16) 8) 4) 2) 1; have d := fb_node k - x; if |d| < 26e-4 then fb_coef k 0 + d * (fb_coef k 1 + d * (fb_coef k 2 + d * (fb_coef k 3 + d * fb_coef k 4))) else boys 0 x) - boys 0 x| ≤ 2e-15
    extract_lets k d
    --> k : ℕ;  d : ℝ  ⊢ |(if |d| < 26e-4 then … else boys 0 x) - boys 0 x| ≤ 2e-15
    split_ifs with h2
    --> h2 : |d| < 26e-4
    --> ⊢ |fb_coef k 0 + d * (fb_coef k 1 + d * (fb_coef k 2 + d * (fb_coef k 3 + d * fb_coef k 4))) - boys 0 x| ≤ 2e-15
    · have := taylor (fb_node k) d (by unfold fb_node; positivity) h2
      --> this : |∑ m ∈ Finset.range 5, boys m (fb_node k) / ↑m.factorial * d ^ m - boys 0 (fb_node k - d)| ≤ 2e-15
      rw [show fb_node k - d = x from sub_sub_cancel _ _] at this
      --> this : |∑ m ∈ Finset.range 5, boys m (fb_node k) / ↑m.factorial * d ^ m - boys 0 x| ≤ 2e-15
      convert this using 3
      --> ⊢ … = ∑ m ∈ Finset.range 5, boys m (fb_node k) / ↑m.factorial * d ^ m
      simp only [fb_coef, Finset.sum_range_succ, Finset.sum_range_zero]
      ring
    --> h2 : ¬|d| < 26e-4  ⊢ |boys 0 x - boys 0 x| ≤ 2e-15
    · norm_num

theorem xb_eq (x : ℝ) : xb x = boys 0 x := by
  unfold xb
  --> ⊢ (if x > 123e-10 then fb_half * xb_erf √x else boys 0 x) = boys 0 x
  split_ifs with h
  --> h : x > 123e-10  ⊢ fb_half * xb_erf √x = boys 0 x
  · have x0 : 0 < x := by linarith
    have h1 := softCoulomb_eq_boys 1 √x
    --> h1 : softCoulomb 1 √x = 2 * 1 / √π * boys 0 (1 ^ 2 * √x ^ 2)
    rw [softCoulomb_eq_erf 1 (sqrt_pos.2 x0).ne', sq_sqrt x0.le] at h1
    --> h1 : erf (1 * √x) / √x = 2 * 1 / √π * boys 0 (1 ^ 2 * x)
    simp only [one_mul, one_pow] at h1
    --> h1 : erf √x / √x = 2 * 1 / √π * boys 0 x
    simp only [xb_erf, fb_half, h1]
    --> ⊢ √π / 2 * (2 * 1 / √π * boys 0 x) = boys 0 x
    have := sqrt_pos.2 pi_pos
    --> this : 0 < √π
    field_simp
  --> h : ¬x > 123e-10  ⊢ boys 0 x = boys 0 x
  · rfl

end FB
end

-- Module Sums
section
namespace LB
set_option maxHeartbeats 200000
open Finset
open scoped RealInnerProductSpace
noncomputable section

def S2 (n : ℕ) (F : ℕ → ℕ → ℝ) : ℝ := ∑ j ∈ range n, ∑ i ∈ range j, F i j
def S3 (n : ℕ) (F : ℕ → ℕ → ℕ → ℝ) : ℝ := ∑ k ∈ range n, ∑ j ∈ range k, ∑ i ∈ range j, F i j k
def S4 (n : ℕ) (F : ℕ → ℕ → ℕ → ℕ → ℝ) : ℝ :=
  ∑ l ∈ range n, ∑ k ∈ range l, ∑ j ∈ range k, ∑ i ∈ range j, F i j k l

theorem rcongr {W : Type*} [AddCommMonoid W] {n : ℕ} {f g : ℕ → W} (h : ∀ i < n, f i = g i) :
    ∑ i ∈ range n, f i = ∑ i ∈ range n, g i := sum_congr rfl fun i hi => h i (mem_range.1 hi)
theorem rle {n : ℕ} {f g : ℕ → ℝ} (h : ∀ i < n, f i ≤ g i) :
    ∑ i ∈ range n, f i ≤ ∑ i ∈ range n, g i := sum_le_sum fun i hi => h i (mem_range.1 hi)
theorem rcut {W : Type*} [AddCommMonoid W] {m n : ℕ} (h : m ≤ n) {f : ℕ → W} (h0 : ∀ i, m ≤ i → i < n → f i = 0) :
    ∑ i ∈ range n, f i = ∑ i ∈ range m, f i :=
  (sum_subset (range_mono h) fun i hi hn => h0 i (by simpa using hn) (mem_range.1 hi)).symm
theorem rif {W : Type*} [AddCommMonoid W] {m n : ℕ} (h : m ≤ n) (f : ℕ → W) :
    ∑ i ∈ range n, (if i < m then f i else 0) = ∑ i ∈ range m, f i := by
  rw [rcut h (fun i hi _ => if_neg (by omega))]; exact rcongr fun i hi => if_pos hi
theorem S4_congr {n F G} (h : ∀ i j k l, i < j → j < k → k < l → l < n → F i j k l = G i j k l) :
    S4 n F = S4 n G :=
  rcongr fun l hl => rcongr fun k hk => rcongr fun j hj => rcongr fun i hi => h i j k l hi hj hk hl
theorem S4_le {n F G} (h : ∀ i j k l, i < j → j < k → k < l → l < n → F i j k l ≤ G i j k l) :
    S4 n F ≤ S4 n G :=
  rle fun l hl => rle fun k hk => rle fun j hj => rle fun i hi => h i j k l hi hj hk hl
theorem S4_if {m n} (h : m ≤ n) (F) : S4 m F = S4 n fun i j k l => if l < m then F i j k l else 0 := by
  unfold S4; rw [← rif h]; refine rcongr fun l _ => ?_; /-> l : ℕ;  x✝ : l < n  ⊢ (if l < m then ∑ k ∈ range l, ∑ j ∈ range k, ∑ i ∈ range j, F i j k l else 0) = ∑ k ∈ range l, ∑ j ∈ range k, ∑ i ∈ range j, (fun i j k l => if l < m then F i j k l else 0) i j k l -/ by_cases h : l < m <;> simp [h]

theorem ins2 (n : ℕ) (F : ℕ → ℕ → ℝ) (h : ∀ i, F i i = 0) :
    ∑ q ∈ range n, ∑ j ∈ range n, F q j = S2 n fun i j => F i j + F j i := by
  induction n with
  | zero => simp [S2]
  | succ n ih => simp only [S2, sum_range_succ, sum_add_distrib, h] at ih ⊢; linarith
theorem ins3 (n : ℕ) (F : ℕ → ℕ → ℕ → ℝ) (h : ∀ i j, F i i j = 0) (h' : ∀ i j, F j i j = 0) :
    ∑ q ∈ range n, S2 n (F q) = S3 n fun i j k => F i j k + F j i k + F k i j := by
  induction n with
  --> ⊢ ∑ q ∈ range 0, S2 0 (F q) = S3 0 fun i j k => F i j k + F j i k + F k i j
  | zero => simp [S3]
  | succ n ih =>
    --> ih : ∑ q ∈ range n, S2 n (F q) = S3 n fun i j k => F i j k + F j i k + F k i j
    --> ⊢ ∑ q ∈ range (n + 1), S2 (n + 1) (F q) = S3 (n + 1) fun i j k => F i j k + F j i k + F k i j
    have := ins2 n (fun q j => F q j n) fun i => h i n
    --> this : ∑ q ∈ range n, ∑ j ∈ range n, F q j n = S2 n fun i j => F i j n + F j i n
    simp only [S2, S3, sum_range_succ, sum_add_distrib, h', sum_const_zero] at ih this ⊢; /-> ih : ∑ q ∈ range n, ∑ j ∈ range n, ∑ i ∈ range j, F q i j = ∑ x ∈ range n, ∑ x_1 ∈ range x, ∑ x_2 ∈ range x_1, F x_2 x_1 x + ∑ x ∈ range n, ∑ x_1 ∈ range x, ∑ x_2 ∈ range x_1, F x_1 x_2 x + ∑ x ∈ range n, ∑ x_1 ∈ range x, ∑ x_2 ∈ range x_1, F x x_2 x_1;  this : … = ∑ x ∈ range n, ∑ x_1 ∈ range x, F x_1 x n + ∑ x ∈ range n, ∑ x_1 ∈ range x, F x x_1 n  ⊢ (long) -/ linarith
theorem ins4 (n : ℕ) (F : ℕ → ℕ → ℕ → ℕ → ℝ) (h : ∀ i j k, F i i j k = 0) (h' : ∀ i j k, F j i j k = 0)
    (h'' : ∀ i j k, F k i j k = 0) :
    ∑ q ∈ range n, S3 n (F q) = S4 n fun i j k l => F i j k l + F j i k l + F k i j l + F l i j k := by
  induction n with
  --> ⊢ ∑ q ∈ range 0, S3 0 (F q) = S4 0 fun i j k l => F i j k l + F j i k l + F k i j l + F l i j k
  | zero => simp [S4]
  | succ n ih =>
    --> ih : ∑ q ∈ range n, S3 n (F q) = S4 n fun i j k l => F i j k l + F j i k l + F k i j l + F l i j k
    --> ⊢ ∑ q ∈ range (n + 1), S3 (n + 1) (F q) = S4 (n + 1) …
    have := ins3 n (fun q j k => F q j k n) (fun i j => h i j n) (fun i j => h' i j n)
    --> this : (∑ q ∈ range n, S2 n fun j k => F q j k n) = S3 n fun i j k => F i j k n + F j i k n + F k i j n
    simp only [S2, S3, S4, sum_range_succ, sum_add_distrib, h'', sum_const_zero] at ih this ⊢; /-> this : ∑ q ∈ range n, ∑ x ∈ range n, ∑ x_1 ∈ range x, F q x_1 x n = ∑ x ∈ range n, ∑ x_1 ∈ range x, ∑ x_2 ∈ range x_1, F x_2 x_1 x n + ∑ x ∈ range n, ∑ x_1 ∈ range x, ∑ x_2 ∈ range x_1, F x_1 x_2 x n + ∑ x ∈ range n, ∑ x_1 ∈ range x, ∑ x_2 ∈ range x_1, F x x_2 x_1 n  ⊢ (long) -/ linarith
theorem ins22 (n : ℕ) (F : ℕ → ℕ → ℕ → ℕ → ℝ) (h1 : ∀ i j k, F i j i k = 0) (h2 : ∀ i j k, F i j k i = 0)
    (h3 : ∀ i j k, F j i i k = 0) (h4 : ∀ i j k, F j i k i = 0) :
    (S2 n fun a b => S2 n (F a b)) =
      S4 n fun i j k l => F i j k l + F k l i j + F i k j l + F j l i k + F i l j k + F j k i l := by
  induction n with
  --> ⊢ (S2 0 fun a b => S2 0 (F a b)) = S4 0 …
  | zero => simp [S4, S2]
  | succ n ih =>
    --> ih : (S2 n fun a b => S2 n (F a b)) = S4 n fun i j k l => F i j k l + F k l i j + F i k j l + F j l i k + F i l j k + F j k i l
    --> ⊢ (S2 (n + 1) fun a b => S2 (n + 1) (F a b)) = S4 (n + 1) …
    have a := ins3 n (fun q j k => F q n j k) (fun i j => h1 ..) (fun i j => h2 ..)
    --> a : (∑ q ∈ range n, S2 n fun j k => F q n j k) = S3 n fun i j k => F i n j k + F j n i k + F k n i j
    have b := ins3 n (fun q j k => F j k q n) (fun i j => h1 ..) (fun i j => h3 ..)
    --> b : (∑ q ∈ range n, S2 n fun j k => F j k q n) = S3 n fun i j k => F j k i n + F i k j n + F i j k n
    have c : ∑ q ∈ range n, ∑ k ∈ range n, ∑ j ∈ range k, F j k q n =
        ∑ k ∈ range n, ∑ j ∈ range k, ∑ q ∈ range n, F j k q n := by
      rw [sum_comm]; /-> ⊢ ∑ y ∈ range n, ∑ x ∈ range n, ∑ j ∈ range y, F j y x n = … -/ exact rcongr fun _ _ => sum_comm
    simp only [S2, S3, S4, sum_range_succ, sum_add_distrib, h4, sum_const_zero] at ih a b ⊢; linarith

def prs (n : ℕ) : Finset (ℕ × ℕ) := (range n ×ˢ range n).filter fun p => p.1 < p.2
theorem mem_prs {n p} : p ∈ prs n ↔ p.1 < p.2 ∧ p.2 < n := by simp [prs]; /-> ⊢ (p.1 < n ∧ p.2 < n) ∧ p.1 < p.2 ↔ p.1 < p.2 ∧ p.2 < n -/ omega
theorem prs_mono {m n} (h : m ≤ n) : prs m ⊆ prs n := fun p hp => by rw [mem_prs] at *; /-> hp : p.1 < p.2 ∧ p.2 < m  ⊢ p.1 < p.2 ∧ p.2 < n -/ omega
theorem sum_prs (n : ℕ) (F : ℕ × ℕ → ℝ) : ∑ p ∈ prs n, F p = S2 n fun i j => F (i, j) := by
  rw [prs, sum_filter, sum_product_right]; /-> ⊢ (∑ y ∈ range n, ∑ x ∈ range n, if (x, y).1 < (x, y).2 then F (x, y) else 0) = S2 n fun i j => F (i, j) -/ exact rcongr fun j hj => rif hj.le _
theorem sum_prs2 (n : ℕ) (F : ℕ → ℕ → ℝ) (h : ∀ i, F i i = 0) :
    ∑ q ∈ range n, ∑ j ∈ range n, F q j = ∑ p ∈ prs n, (F p.1 p.2 + F p.2 p.1) := by
  rw [sum_prs, ins2 n F h]
theorem sum_anti (n : ℕ) (F X : ℕ → ℕ → ℝ) (h : ∀ i j, X j i = -X i j) :
    ∑ q ∈ range n, ∑ j ∈ range n, F q j * X q j = ∑ p ∈ prs n, (F p.1 p.2 - F p.2 p.1) * X p.1 p.2 := by
  rw [sum_prs2 _ _ fun i => by rw [show X i i = 0 by linarith [h i i], mul_zero]]
  --> ⊢ ∑ p ∈ prs n, (F p.1 p.2 * X p.1 p.2 + F p.2 p.1 * X p.2 p.1) = …
  exact sum_congr rfl fun p _ => by rw [h p.1 p.2]; /-> p : ℕ × ℕ;  x✝ : p ∈ prs n  ⊢ F p.1 p.2 * X p.1 p.2 + F p.2 p.1 * -X p.1 p.2 = (F p.1 p.2 - F p.2 p.1) * X p.1 p.2 -/ ring

structure Anti4 (T : ℕ → ℕ → ℕ → ℕ → ℝ) : Prop where
  s1 : ∀ i j k l, T i j k l = -T j i k l
  s2 : ∀ i j k l, T i j k l = -T i k j l
  s3 : ∀ i j k l, T i j k l = -T i j l k

theorem Anti4.z {T} (h : Anti4 T) (i j k : ℕ) : T i i j k = 0 ∧ T i j i k = 0 ∧ T i j k i = 0 ∧
    T j i i k = 0 ∧ T j i k i = 0 ∧ T j k i i = 0 := by
  have := h.s1 i i j k; have := h.s2 i j i k; have := h.s3 i j k i; have := h.s2 j i i k
  --> this✝² : T i i j k = -T i i j k;  this✝¹ : T i j i k = -T i i j k;  this✝ : T i j k i = -T i j i k
  --> this : T j i i k = -T j i i k
  have := h.s3 j i k i; have := h.s3 j k i i
  --> this✝ : T j i k i = -T j i i k;  this : T j k i i = -T j k i i
  refine ⟨?_, ?_, ?_, ?_, ?_, ?_⟩ <;> linarith
theorem Anti4.p {T} (h : Anti4 T) (i j k l : ℕ) : T k l i j = T i j k l ∧ T i k j l = -T i j k l ∧
    T j l i k = -T i j k l ∧ T i l j k = T i j k l ∧ T j k i l = T i j k l := by
  have := h.s2 k l i j; have := h.s1 k i l j; have := h.s3 i k l j; have := h.s2 i k j l
  --> this✝² : T k l i j = -T k i l j;  this✝¹ : T k i l j = -T i k l j;  this✝ : T i k l j = -T i k j l
  --> this : T i k j l = -T i j k l
  have := h.s2 j l i k; have := h.s1 j i l k; have := h.s3 i j l k; have := h.s2 i l j k
  --> this✝² : T j l i k = -T j i l k;  this✝¹ : T j i l k = -T i j l k;  this✝ : T i j l k = -T i j k l
  --> this : T i l j k = -T i j l k
  have := h.s2 j k i l; have := h.s1 j i k l
  --> this✝ : T j k i l = -T j i k l;  this : T j i k l = -T i j k l
  refine ⟨?_, ?_, ?_, ?_, ?_⟩ <;> linarith
theorem Anti4.q {T} (h : Anti4 T) (i j k l : ℕ) : T j k l i = -T i j k l ∧ T i k l j = T i j k l ∧
    T i j l k = -T i j k l := by
  have := h.s3 j k l i; have := h.s3 i k l j; have := h.s3 i j l k
  --> this✝¹ : T j k l i = -T j k i l;  this✝ : T i k l j = -T i k j l;  this : T i j l k = -T i j k l
  obtain ⟨_, _, _, _, _⟩ := h.p i j k l
  --> left✝³ : T k l i j = T i j k l;  left✝² : T i k j l = -T i j k l;  left✝¹ : T j l i k = -T i j k l
  --> left✝ : T i l j k = T i j k l;  right✝ : T j k i l = T i j k l
  refine ⟨?_, ?_, ?_⟩ <;> linarith

theorem exists_anti (u : ℕ → ℕ → ℕ → ℕ → ℝ) :
    ∃ T, Anti4 T ∧ ∀ i j k l, i < j → j < k → k < l → u i j k l = T i j k l := by
  obtain ⟨v, hv⟩ : ∃ v : ℕ → ℕ → ℕ → ℕ → ℝ, ∀ i j k l, v i j k l = if i < j ∧ j < k ∧ k < l then u i j k l else 0 :=
    ⟨_, fun _ _ _ _ => rfl⟩
  obtain ⟨w, hw⟩ : ∃ w : ℕ → ℕ → ℕ → ℕ → ℝ, ∀ i j k l, w i j k l =
    v i j k l - v j i k l - v i k j l + v k i j l + v j k i l - v k j i l := ⟨_, fun _ _ _ _ => rfl⟩
  refine ⟨fun i j k l => w i j k l - w i j l k + w i k l j - w j k l i, ⟨?_, ?_, ?_⟩, ?_⟩
  --> ⊢ ∀ (i j k l : ℕ), w i j k l - w i j l k + w i k l j - w j k l i = -(w j i k l - w j i l k + w j k l i - w i k l j)
  · intros; simp only [hw]; /-> i✝ j✝ k✝ l✝ : ℕ  ⊢ (long) -/ ring
  --> ⊢ ∀ (i j k l : ℕ), w i j k l - w i j l k + w i k l j - w j k l i = -(w i k j l - w i k l j + w i j l k - w k j l i)
  · intros; simp only [hw]; ring
  --> ⊢ ∀ (i j k l : ℕ), w i j k l - w i j l k + w i k l j - w j k l i = -(w i j l k - w i j k l + w i l k j - w j l k i)
  · intros; simp only [hw]; ring
  --> ⊢ ∀ (i j k l : ℕ), i < j → j < k → k < l → u i j k l = (fun i j k l => w i j k l - w i j l k + w i k l j - w j k l i) i j k l
  intro i j k l a b c
  --> i j k l : ℕ;  a : i < j;  b : j < k;  c : k < l
  simp [hw, hv, a, b, c, a.not_gt, b.not_gt, c.not_gt, (a.trans b).not_gt, (b.trans c).not_gt,
    ((a.trans b).trans c).not_gt]

def Amap (g : ℕ → ℕ → ℕ → ℕ → ℝ) (i j k l : ℕ) : ℝ :=
  g i j k l + g k l i j - g i k j l - g j l i k + g i l j k + g j k i l
theorem sum_Amap (n : ℕ) (g : ℕ → ℕ → ℕ → ℕ → ℝ) {T} (h : Anti4 T) :
    ∑ s ∈ prs n, ∑ p ∈ prs n, g s.1 s.2 p.1 p.2 * T s.1 s.2 p.1 p.2 =
      S4 n fun i j k l => Amap g i j k l * T i j k l := by
  simp only [sum_prs]
  --> ⊢ (S2 n fun i j => S2 n fun i_1 j_1 => g i j i_1 j_1 * T i j i_1 j_1) = …
  rw [ins22 n fun a b c d => g a b c d * T a b c d]
  --> ⊢ (S4 n fun i j k l => g i j k l * T i j k l + g k l i j * T k l i j + g i k j l * T i k j l + g j l i k * T j l i k + g i l j k * T i l j k + g j k i l * T j k i l) = …
  · refine S4_congr fun i j k l _ _ _ _ => ?_
    --> i j k l : ℕ;  x✝³ : i < j;  x✝² : j < k;  x✝¹ : k < l;  x✝ : l < n  ⊢ … = Amap g i j k l * T i j k l
    obtain ⟨a, b, c, d, e⟩ := h.p i j k l
    --> a : T k l i j = T i j k l;  b : T i k j l = -T i j k l;  c : T j l i k = -T i j k l
    --> d : T i l j k = T i j k l;  e : T j k i l = T i j k l
    rw [a, b, c, d, e, Amap]; /-> ⊢ g i j k l * T i j k l + g k l i j * T i j k l + g i k j l * -T i j k l + g j l i k * -T i j k l + g i l j k * T i j k l + g j k i l * T i j k l = (g i j k l + g k l i j - g i k j l - g j l i k + g i l j k + g j k i l) * T i j k l -/ ring
  --> ⊢ ∀ (i j k : ℕ), g i j i k * T i j i k = 0
  all_goals intro i j k; simp [h.z i j k]

def PSD {ι : Type} (s : Finset ι) (M : ι → ι → ℝ) : Prop :=
  ∀ x : ι → ℝ, 0 ≤ ∑ i ∈ s, ∑ j ∈ s, x i * M i j * x j

theorem PSD.mat {ι : Type} {s : Finset ι} {G : ι → ι → ℝ} (hG : PSD s G) (hs : ∀ i j, G i j = G j i) :
    (Matrix.of fun i j : s => G i j).PosSemidef := by
  classical
  refine Matrix.PosSemidef.of_dotProduct_mulVec_nonneg (by ext i j; simp [hs]) fun x => ?_
  --> x : ↥s → ℝ  ⊢ 0 ≤ star x ⬝ᵥ (Matrix.of fun i j => G ↑i ↑j).mulVec x
  have := hG fun i => if h : i ∈ s then x ⟨i, h⟩ else 0
  --> this : 0 ≤ ∑ i ∈ s, ∑ j ∈ s, (if h : i ∈ s then x ⟨i, h⟩ else 0) * G i j * if h : j ∈ s then x ⟨j, h⟩ else 0
  simp only [← sum_coe_sort s] at this
  --> this : 0 ≤ ∑ i, ∑ i_1, (if h : ↑i ∈ s then x ⟨↑i, h⟩ else 0) * G ↑i ↑i_1 * if h : ↑i_1 ∈ s then x ⟨↑i_1, h⟩ else 0
  simpa [dotProduct, Matrix.mulVec, mul_sum, mul_assoc] using this

theorem PSD.pair {ι : Type} {s : Finset ι} {M G : ι → ι → ℝ} (hM : PSD s M) (hG : PSD s G)
    (hs : ∀ i j, G i j = G j i) : 0 ≤ ∑ i ∈ s, ∑ j ∈ s, M i j * G i j := …  -- left out, as it's proved elsewhere

variable {V : Type} [SeminormedAddCommGroup V] [InnerProductSpace ℝ V]
theorem inner_sums {ι κ : Type} (s : Finset ι) (t : Finset κ) (x : ι → ℝ) (y : κ → ℝ) (u : ι → V) (w : κ → V) :
    ⟪∑ i ∈ s, x i • u i, ∑ j ∈ t, y j • w j⟫ = ∑ i ∈ s, ∑ j ∈ t, x i * ⟪u i, w j⟫ * y j := by
  rw [sum_inner]; refine sum_congr rfl fun i _ => ?_
  --> i : ι;  x✝ : i ∈ s  ⊢ ⟪x i • u i, ∑ j ∈ t, y j • w j⟫ = ∑ j ∈ t, x i * ⟪u i, w j⟫ * y j
  rw [inner_sum]; refine sum_congr rfl fun j _ => ?_
  --> j : κ;  x✝ : j ∈ t  ⊢ ⟪x i • u i, y j • w j⟫ = x i * ⟪u i, w j⟫ * y j
  rw [real_inner_smul_left, real_inner_smul_right]; /-> ⊢ x i * (y j * ⟪u i, w j⟫) = x i * ⟪u i, w j⟫ * y j -/ ring
theorem PSD.vec {ι : Type} {s : Finset ι} {M : ι → ι → ℝ} (hM : PSD s M) (u : ι → V) :
    0 ≤ ∑ i ∈ s, ∑ j ∈ s, M i j * ⟪u i, u j⟫ :=
  hM.pair (fun x => by rw [← inner_sums]; exact real_inner_self_nonneg) fun _ _ => real_inner_comm _ _
theorem comm22 {ι κ : Type} (s s' : Finset ι) (t t' : Finset κ) (F : ι → ι → κ → κ → ℝ) :
    ∑ i ∈ s, ∑ j ∈ s', ∑ k ∈ t, ∑ l ∈ t', F i j k l = ∑ k ∈ t, ∑ l ∈ t', ∑ i ∈ s, ∑ j ∈ s', F i j k l := by
  rw [← sum_product', ← sum_product' t]; simp only [← sum_product' t, ← sum_product' s]; exact sum_comm
end
end LB
end

-- Module Mir
section
namespace LB
set_option maxHeartbeats 200000
open Finset QM
noncomputable section

def mir : Space ≃ₗᵢ[ℝ] Space := LinearIsometryEquiv.piLpCongrRight 2
  (fun k : Fin 3 => if k = 2 then LinearIsometryEquiv.neg ℝ else LinearIsometryEquiv.refl ℝ ℝ)
theorem mir_apply (x : Space) (k : Fin 3) : mir x k = if k = 2 then -x k else x k := by
  fin_cases k <;> simp [mir]
theorem mir_mir (x : Space) : mir (mir x) = x := by
  ext k; simp only [mir_apply]; split_ifs <;> simp

def rr (y : Config 2) : ℝ := ‖y 0 - y 1‖
def ip (w F G : Config 2 → ℝ) : ℝ := (∫ y, w y * (F y * G y)) / 2
def PF (f : ℕ → Space → ℝ) (p : ℕ × ℕ) (y : Config 2) : ℝ := f p.1 (y 0) * f p.2 (y 1) - f p.2 (y 0) * f p.1 (y 1)
def PG (f : ℕ → Space → ℝ) (s : Finset (ℕ × ℕ)) (x : ℕ × ℕ → ℝ) (y : Config 2) : ℝ := ∑ p ∈ s, x p * PF f p y
def bil {ι : Type} (s : Finset ι) (R : ι → ι → ℝ) (x y : ι → ℝ) : ℝ := ∑ p ∈ s, ∑ q ∈ s, x p * R p q * y q
def RM (f : ℕ → Space → ℝ) (w : Config 2 → ℝ) (p q : ℕ × ℕ) : ℝ := ip w (PF f p) (PF f q)
def vn (y : Space) : ℝ := -(nuclei.map fun n => n.1 / ‖y - n.2‖).sum

structure Orb (L : ℕ) (f : ℕ → Space → ℝ) (par : ℕ → ℕ) : Prop where
  rap : ∀ p, Rapid (f p)
  sym : ∀ p x, f p (mir x) = (-1) ^ par p * f p x
  gram : PSD (range L) fun p q => (if p = q then 1 else 0) - ∫ y, f p y * f q y

@[fun_prop] theorem weight_rr : Weight rr := by unfold rr; fun_prop
@[fun_prop] theorem weight_vn : Weight vn := by
  unfold vn; simp only [nuclei, List.map_cons, List.map_nil, List.sum_cons, List.sum_nil]; fun_prop
theorem rapid_PF {f : ℕ → Space → ℝ} (hf : ∀ p, Rapid (f p)) (p) : Rapid (PF f p) :=
  ((hf _).pair (hf _)).sub ((hf _).pair (hf _))
theorem rapid_PG {f : ℕ → Space → ℝ} (hf : ∀ p, Rapid (f p)) (s x) : Rapid (PG f s x) := by
  have := rapid_PF hf
  --> this : ∀ (p : ℕ × ℕ), Rapid (PF f p)
  unfold PG; /-> ⊢ Rapid fun y => ∑ p ∈ s, x p * PF f p y -/ fun_prop
theorem ip_comm (w F G) : ip w F G = ip w G F := by simp only [ip, mul_comm]
theorem RM_comm (f w p q) : RM f w p q = RM f w q p := ip_comm ..

theorem ip_sums {ι κ : Type} {w} (hw : Weight w) (s : Finset ι) (t : Finset κ) (c : ι → ℝ) (d : κ → ℝ) {F : ι → Config 2 → ℝ} {G : κ → Config 2 → ℝ}
    (hF : ∀ i, Rapid (F i)) (hG : ∀ i, Rapid (G i)) :
    ip w (fun y => ∑ i ∈ s, c i * F i y) (fun y => ∑ j ∈ t, d j * G j y) = ∑ i ∈ s, ∑ j ∈ t, (c i : ℝ) * ip w (F i) (G j) * (d j : ℝ) := by
  have h := integral_sum_mul_sum (u := fun i y => w y * F i y) (w := G) s t c d (fun i _ j _ => by
    --> i : ι;  x✝¹ : i ∈ s;  j : κ;  x✝ : j ∈ t  ⊢ Integrable (fun x => w x * F i x * G j x) ?m.64
    have := hF i; have := hG j; show Integrable (fun y => w y * F i y * G j y); /-> this✝ : Rapid (F i);  this : Rapid (G j) -/ fun_prop)
  --> h : ∫ (x : Config 2), (∑ i ∈ s, c i * (w x * F i x)) * ∑ j ∈ t, d j * G j x ∂volume = ∑ i ∈ s, ∑ j ∈ t, (c i * ∫ (x : Config 2), w x * F i x * G j x ∂volume) * d j
  have e : ∀ y, w y * ((∑ i ∈ s, c i * F i y) * ∑ j ∈ t, d j * G j y) = (∑ i ∈ s, c i * (w y * F i y)) * ∑ j ∈ t, d j * G j y := by
    intro y; rw [← mul_assoc, mul_sum s]; congr 1; /-> y : Config 2  ⊢ ∑ i ∈ s, w y * (c i * F i y) = ∑ i ∈ s, c i * (w y * F i y) -/ exact sum_congr rfl fun _ _ => by ring
  simp only [ip, e]; rw [h]; simp only [sum_div, mul_assoc]
  --> ⊢ ∑ x ∈ s, ∑ i ∈ t, c x * ((∫ (x_1 : Config 2), w x_1 * (F x x_1 * G i x_1) ∂volume) * d i) / 2 = ∑ x ∈ s, ∑ x_1 ∈ t, c x * ((∫ (y : Config 2), w y * (F x y * G x_1 y)) / 2 * d x_1)
  exact sum_congr rfl fun _ _ => sum_congr rfl fun _ _ => by ring

theorem ip_PG {f : ℕ → Space → ℝ} (hf : ∀ p, Rapid (f p)) {w} (hw : Weight w) (s x y) :
    ip w (PG f s x) (PG f s y) = bil s (RM f w) x y := ip_sums hw s s x y (rapid_PF hf) (rapid_PF hf)

theorem ip_nonneg {w} (hw : ∀ y, 0 ≤ w y) (F) : 0 ≤ ip w F F :=
  div_nonneg (integral_nonneg fun y => mul_nonneg (hw y) (mul_self_nonneg _)) two_pos.le

theorem mir_split {E : ℝ} (h : ∀ z < 2, ∀ φ : Config 4 → ℝ, Test φ → Pauli 4 φ →
    (∀ x : Config 4, φ (fun i => mir (x i)) = (-1) ^ z * φ x) → E * ∫ x, φ x ^ 2 ≤ (molecule 4 4 nuclei).energy φ) : E ≤ quantity := by
  have hS := regular_molecule 4 4 nuclei
  --> hS : Regular (molecule 4 4 nuclei)
  refine hS.le_groundEnergy_iff.2 fun φ hφ hP => ?_
  --> φ : (Fin 4 → Space) → ℝ;  hφ : Test φ;  hP : (molecule 4 4 nuclei).Allowed φ
  --> ⊢ E * ∫ (x : Fin 4 → Space), φ x ^ 2 ≤ (molecule 4 4 nuclei).energy φ
  have sim := fun ψ : Config 4 → ℝ => similarity mir 0 one_pos ψ
  --> sim : ∀ (ψ : Config 4 → ℝ), (∫ (x : Config 4), ψ fun i => 1 • mir (x i) + 0) = (∫ (x : Config 4), ψ x) / 1 ^ (4 * 3) ∧ (Test ψ → Test fun x => ψ fun i => 1 • mir (x i) + 0) ∧ ∀ (j : Fin 4) (x : Config 4), gradSqOf j (fun x => ψ fun i => 1 • mir (x i) + 0) x = 1 ^ 2 * gradSqOf j ψ fun i => 1 • mir (x i) + 0
  simp only [one_smul, add_zero, one_pow, div_one, one_mul] at sim
  --> sim : ∀ (ψ : Config 4 → ℝ), (∫ (x : Config 4), ψ fun i => mir (x i)) = ∫ (x : Config 4), ψ x ∧ (Test ψ → Test fun x => ψ fun i => mir (x i)) ∧ ∀ (j : Fin 4) (x : Config 4), gradSqOf j (fun x => ψ fun i => mir (x i)) x = gradSqOf j ψ fun i => mir (x i)
  set χ : Config 4 → ℝ := fun x => φ fun i => mir (x i) with hχ
  have tχ : Test χ := (sim φ).2.1 hφ
  have hV := hS.weight
  --> hV : Weight (molecule 4 4 nuclei).potential
  have pot : ∀ x : Config 4, (molecule 4 4 nuclei).potential (fun i => mir (x i)) = (molecule 4 4 nuclei).potential x := by
    intro x
    --> x : Config 4
    have a : ∀ y z : Space, ‖mir y - mir z‖ = ‖y - z‖ := fun y z => by rw [← map_sub, mir.norm_map]
    have b : ∀ (y : Space) (p q : ℝ), ‖mir y - !₂[p, q, 0]‖ = ‖y - !₂[p, q, 0]‖ := fun y p q => by
      --> y : Space;  p q : ℝ  ⊢ ‖mir y - !₂[p, q, 0]‖ = ‖y - !₂[p, q, 0]‖
      rw [← a y]; congr 2; ext k; /-> k : Fin 3  ⊢ !₂[p, q, 0].ofLp k = (mir !₂[p, q, 0]).ofLp k -/ fin_cases k <;> simp [mir_apply]
    simp only [molecule, coulomb, nuclei, List.map_cons, List.map_nil, a, b]
  have eχ : (molecule 4 4 nuclei).energy χ = (molecule 4 4 nuclei).energy φ := by
    rw [energy_eq hV tχ.trial, energy_eq hV hφ.trial]
    --> ⊢ ∑ i, (∫ (x : Config 4), gradSqOf i χ x) / (2 * (molecule 4 4 nuclei).mass i) + ∫ (x : Fin 4 → Space), (molecule 4 4 nuclei).potential x * χ x ^ 2 = ∑ i, (∫ (x : Config 4), gradSqOf i φ x) / (2 * (molecule 4 4 nuclei).mass i) + ∫ (x : Fin 4 → Space), (molecule 4 4 nuclei).potential x * φ x ^ 2
    congr 1
    --> ⊢ ∑ i, (∫ (x : Config 4), gradSqOf i χ x) / (2 * (molecule 4 4 nuclei).mass i) = ∑ i, (∫ (x : Config 4), gradSqOf i φ x) / (2 * (molecule 4 4 nuclei).mass i)
    · refine sum_congr rfl fun i _ => ?_
      --> i : Fin 4;  x✝ : i ∈ univ
      --> ⊢ (∫ (x : Config 4), gradSqOf i χ x) / (2 * (molecule 4 4 nuclei).mass i) = (∫ (x : Config 4), gradSqOf i φ x) / (2 * (molecule 4 4 nuclei).mass i)
      simp only [hχ, (sim φ).2.2]; /-> ⊢ (∫ (x : Config 4), gradSqOf i φ fun i => mir (x i)) / (2 * (molecule 4 4 nuclei).mass i) = … -/ rw [(sim (gradSqOf i φ)).1]
    --> ⊢ ∫ (x : Fin 4 → Space), (molecule 4 4 nuclei).potential x * χ x ^ 2 = ∫ (x : Fin 4 → Space), (molecule 4 4 nuclei).potential x * φ x ^ 2
    · rw [← (sim fun x => (molecule 4 4 nuclei).potential x * φ x ^ 2).1]; /-> ⊢ … = ∫ (x : Config 4), ((molecule 4 4 nuclei).potential fun i => mir (x i)) * (φ fun i => mir (x i)) ^ 2 -/ simp only [pot, hχ]
  have nχ : ∫ x, χ x ^ 2 = ∫ x, φ x ^ 2 := (sim fun x => φ x ^ 2).1
  have key : ∀ z < 2, E * (2 * (∫ x, φ x ^ 2) + 2 * (-1) ^ z * ∫ x, φ x * χ x) ≤
      2 * (molecule 4 4 nuclei).energy φ + 2 * (-1) ^ z * form (molecule 4 4 nuclei) χ φ := by
    intro z hz
    --> z : ℕ;  hz : z < 2
    have hc : ((-1 : ℝ) ^ z) * (-1) ^ z = 1 := by rw [← mul_pow]; /-> ⊢ (-1 * -1) ^ z = 1 -/ simp
    have t1 : Test fun x => (-1) ^ z * χ x := by fun_prop
    have t2 : Test fun x => φ x + (-1) ^ z * χ x := by fun_prop
    have := h z hz _ t2 (fun i j a b x => by
      --> i j : Fin 4;  a : i ≠ j;  b : ↑i < 4 ↔ ↑j < 4;  x : Fin 4 → Space
      --> ⊢ φ (x ∘ ⇑(Equiv.swap i j)) + (-1) ^ z * χ (x ∘ ⇑(Equiv.swap i j)) = -(φ x + (-1) ^ z * χ x)
      have h1 := hP i j a b x
      --> h1 : φ (x ∘ ⇑(Equiv.swap i j)) = -φ x
      have h2 : χ (x ∘ Equiv.swap i j) = -χ x := hP i j a b fun i => mir (x i)
      simp only [h1, h2]; ring) (fun x => by
      --> x : Config 4
      --> ⊢ ((φ fun i => mir (x i)) + (-1) ^ z * χ fun i => mir (x i)) = (-1) ^ z * (φ x + (-1) ^ z * χ x)
      simp only [hχ, mir_mir]; /-> ⊢ ((φ fun i => mir (x i)) + (-1) ^ z * φ fun i => x i) = (-1) ^ z * (φ x + (-1) ^ z * φ fun i => mir (x i)) -/ linear_combination (-φ fun i => mir (x i)) * hc)
    --> this : E * ∫ (x : Config 4), (φ x + (-1) ^ z * χ x) ^ 2 ≤ (molecule 4 4 nuclei).energy fun x => φ x + (-1) ^ z * χ x
    generalize (-1 : ℝ) ^ z = c at *
    --> c : ℝ;  hc : c * c = 1;  t1 : Test fun x => c * χ x;  t2 : Test fun x => φ x + c * χ x
    --> this : E * ∫ (x : Config 4), (φ x + c * χ x) ^ 2 ≤ (molecule 4 4 nuclei).energy fun x => φ x + c * χ x
    --> ⊢ E * (… + 2 * c * ∫ (x : Fin 4 → Space), φ x * χ x) ≤ 2 * (molecule 4 4 nuclei).energy φ + 2 * c * form (molecule 4 4 nuclei) χ φ
    have e1 : ∀ x, (φ x + c * χ x) ^ 2 = φ x ^ 2 + χ x ^ 2 + 2 * c * (φ x * χ x) := fun x => by linear_combination χ x ^ 2 * hc
    simp only [e1] at this
    --> this : E * ∫ (x : Config 4), φ x ^ 2 + χ x ^ 2 + 2 * c * (φ x * χ x) ≤ …
    have r1 := hφ.trial.rapid; have r2 := tχ.trial.rapid
    --> r1 : Rapid φ;  r2 : Rapid χ
    rw [integral_add (by fun_prop) (by fun_prop), integral_add (by fun_prop) (by fun_prop), integral_const_mul, nχ,
      ← form_self, form_add hV hφ.trial t1.trial t2.trial, form_const_mul, form_comm (φ := φ), form_comm (φ := χ),
      form_add hV hφ.trial t1.trial hφ.trial, form_add hV hφ.trial t1.trial tχ.trial, form_const_mul, form_const_mul,
      form_self, form_self, eχ, form_comm (φ := φ)] at this
    --> this : E * (((∫ (a : Config 4), φ a ^ 2) + ∫ (x : Fin 4 → Space), φ x ^ 2) + 2 * c * ∫ (a : Config 4), φ a * χ a) ≤ (molecule 4 4 nuclei).energy φ + c * form (molecule 4 4 nuclei) χ φ + c * (form (molecule 4 4 nuclei) χ φ + c * (molecule 4 4 nuclei).energy φ)
    have e2 : c * (c * (molecule 4 4 nuclei).energy φ) = (molecule 4 4 nuclei).energy φ := by rw [← mul_assoc, hc, one_mul]
    linarith
  have a := key 0 (by norm_num); have b := key 1 (by norm_num)
  --> a : E * ((2 * ∫ (x : Fin 4 → Space), φ x ^ 2) + 2 * (-1) ^ 0 * ∫ (x : Fin 4 → Space), φ x * χ x) ≤ 2 * (molecule 4 4 nuclei).energy φ + 2 * (-1) ^ 0 * form (molecule 4 4 nuclei) χ φ
  --> b : E * ((2 * ∫ (x : Fin 4 → Space), φ x ^ 2) + 2 * (-1) ^ 1 * ∫ (x : Fin 4 → Space), φ x * χ x) ≤ 2 * (molecule 4 4 nuclei).energy φ + 2 * (-1) ^ 1 * form (molecule 4 4 nuclei) χ φ
  simp only [pow_zero, pow_one] at a b
  --> a : E * (… + 2 * 1 * ∫ (x : Fin 4 → Space), φ x * χ x) ≤ 2 * (molecule 4 4 nuclei).energy φ + 2 * 1 * form (molecule 4 4 nuclei) χ φ
  --> b : E * (… + 2 * -1 * ∫ (x : Fin 4 → Space), φ x * χ x) ≤ 2 * (molecule 4 4 nuclei).energy φ + 2 * -1 * form (molecule 4 4 nuclei) χ φ
  linarith

theorem energy_split {φ : Config 4 → ℝ} (hφ : Test φ) : (molecule 4 4 nuclei).energy φ =
    ∑ i, ((∫ x, gradSqOf i φ x) / 2 + ∫ x, vn (x i) * φ x ^ 2) +
    ∑ i, ∑ j ∈ Iio i, (∫ x : Config 4, 1 / ‖x i - x j‖ * φ x ^ 2) + nuclearRepulsion nuclei * ∫ x, φ x ^ 2 := by
  rw [energy_eq (regular_molecule 4 4 nuclei).weight hφ.trial]
  --> ⊢ ∑ i, (∫ (x : Config 4), gradSqOf i φ x) / (2 * (molecule 4 4 nuclei).mass i) + ∫ (x : Fin 4 → Space), (molecule 4 4 nuclei).potential x * φ x ^ 2 = …
  have r := hφ.trial.rapid
  --> r : Rapid φ
  have i1 : ∀ i : Fin 4, Integrable fun x : Config 4 => vn (x i) * φ x ^ 2 := fun i => by
    --> i : Fin 4  ⊢ Integrable (fun x => vn (x i) * φ x ^ 2) volume
    simp only [vn, nuclei, List.map_cons, List.map_nil, List.sum_cons, List.sum_nil]; /-> ⊢ Integrable (fun x => -(4 / ‖x i - !₂[-0.316, -0.414, 0]‖ + (1 / ‖x i - !₂[9e-2, 2.278, 0]‖ + (1 / ‖x i - !₂[1.172, -0.622, 0]‖ + 0))) * φ x ^ 2) volume -/ fun_prop
  have i2 : ∀ i : Fin 4, ∀ j ∈ Iio i, Integrable fun x : Config 4 => 1 / ‖x i - x j‖ * φ x ^ 2 := fun i j hj => by
    --> i j : Fin 4;  hj : j ∈ Iio i  ⊢ Integrable (fun x => 1 / ‖x i - x j‖ * φ x ^ 2) volume
    have : i ≠ j := (mem_Iio.1 hj).ne'
    fun_prop (disch := assumption)
  have e : ∀ x : Config 4, (molecule 4 4 nuclei).potential x * φ x ^ 2 = ∑ i, vn (x i) * φ x ^ 2 +
      ∑ i, ∑ j ∈ Iio i, 1 / ‖x i - x j‖ * φ x ^ 2 + nuclearRepulsion nuclei * φ x ^ 2 := fun x => by
    --> x : Config 4
    --> ⊢ … = ∑ i, vn (x i) * φ x ^ 2 + ∑ i, ∑ j < i, 1 / ‖x i - x j‖ * φ x ^ 2 + nuclearRepulsion nuclei * φ x ^ 2
    simp only [molecule, coulomb, vn, ← sum_mul, sum_sub_distrib, sum_neg_distrib]; /-> ⊢ (∑ x_1, ∑ j < x_1, 1 / ‖x x_1 - x j‖ - ∑ x_1, (List.map (fun n => n.1 / ‖x x_1 - n.2‖) nuclei).sum + nuclearRepulsion nuclei) * φ x ^ 2 = (-∑ x_1, (List.map (fun n => n.1 / ‖x x_1 - n.2‖) nuclei).sum) * φ x ^ 2 + (∑ i, ∑ i_1 < i, 1 / ‖x i - x i_1‖) * φ x ^ 2 + nuclearRepulsion nuclei * φ x ^ 2 -/ ring
  have j1 := integrable_finset_sum univ fun i _ => i1 i
  --> j1 : Integrable (fun a => ∑ i, vn (a i) * φ a ^ 2) volume
  have j2 := integrable_finset_sum univ fun i _ => integrable_finset_sum _ (i2 i)
  --> j2 : Integrable (fun a => ∑ i, ∑ i_1 < i, 1 / ‖a i - a i_1‖ * φ a ^ 2) volume
  simp only [e]
  --> ⊢ … + ∫ (x : Fin 4 → Space), ∑ i, vn (x i) * φ x ^ 2 + ∑ i, ∑ j < i, 1 / ‖x i - x j‖ * φ x ^ 2 + nuclearRepulsion nuclei * φ x ^ 2 = …
  rw [integral_add (by exact j1.add j2) (by fun_prop), integral_add j1 j2, integral_const_mul, integral_finset_sum _ fun i _ => i1 i,
    integral_finset_sum _ fun i _ => integrable_finset_sum _ (i2 i), sum_congr rfl fun i _ => integral_finset_sum _ (i2 i), sum_add_distrib]
  --> ⊢ … + (∑ i, ∫ (a : Config 4), vn (a i) * φ a ^ 2 ∂volume + ∑ i, ∑ i_1 < i, ∫ (a : Config 4), 1 / ‖a i - a i_1‖ * φ a ^ 2 ∂volume + nuclearRepulsion nuclei * ∫ (a : Fin 4 → Space), φ a ^ 2) = ((∑ x, (∫ (x_1 : Config 4), gradSqOf x φ x_1) / 2 + ∑ x, ∫ (x_1 : Config 4), vn (x_1 x) * φ x_1 ^ 2) + …) + …
  simp only [molecule, mul_one]; /-> ⊢ … + (∑ i, ∫ (a : Config 4), vn (a i) * φ a ^ 2 ∂volume + ∑ i, ∑ i_1 < i, ∫ (a : Config 4), 1 / ‖a i - a i_1‖ * φ a ^ 2 ∂volume + nuclearRepulsion nuclei * ∫ (a : Fin 4 → Space), φ a ^ 2) = ((∑ x, (∫ (x_1 : Config 4), gradSqOf x φ x_1) / 2 + …) + …) + … -/ ring
end
end LB
end

-- Module Poi
section
namespace LB
set_option maxHeartbeats 200000
open Finset QM Real Filter Topology
open Numerics (boys)
noncomputable section
theorem dboys (k : ℕ) (s : ℝ) : HasDerivAt (Numerics.boys k) (-Numerics.boys (k + 1) s) s := …  -- left out, as it's proved elsewhere

theorem cboys (k : ℕ) : ContDiff ℝ 1 (boys k) := by
  rw [contDiff_one_iff_deriv]
  refine ⟨fun s => (dboys k s).differentiableAt, ?_⟩
  rw [funext fun s => (dboys k s).deriv]
  exact (continuous_iff_continuousAt.2 fun s => (dboys (k+1) s).continuousAt).neg

theorem pd_rad {F F' : ℝ → ℝ} (h : ∀ s, HasDerivAt F (F' s) s) (a : ℝ) (A x : Space) (k : Fin 3) :
    pd (unit k) (fun y => F (a*‖y-A‖^2)) x = 2*a*(x k-A k)*F' (a*‖x-A‖^2) := by
  have h1 := (h _).comp_hasFDerivAt x ((((hasFDerivAt_id x).sub_const A).norm_sq).const_mul a)
  --> h1 : HasFDerivAt (F ∘ fun y => a * ‖id y - A‖ ^ 2) (F' (a * ‖id x - A‖ ^ 2) • a • 2 • (innerSL ℝ) (id x - A) ∘SL ContinuousLinearMap.id ℝ Space) x
  have h2 : HasFDerivAt (fun y => F (a*‖y-A‖^2)) _ x := h1
  --> h2 : HasFDerivAt (fun y => F (a * ‖y - A‖ ^ 2)) (F' (a * ‖id x - A‖ ^ 2) • a • 2 • (innerSL ℝ) (id x - A) ∘SL ContinuousLinearMap.id ℝ Space) x
  unfold pd
  --> ⊢ (fderiv ℝ (fun y => F (a * ‖y - A‖ ^ 2)) x) (unit k) = 2 * a * (x.ofLp k - A.ofLp k) * F' (a * ‖x - A‖ ^ 2)
  rw [h2.fderiv]
  --> ⊢ (F' (a * ‖id x - A‖ ^ 2) • a • 2 • (innerSL ℝ) (id x - A) ∘SL ContinuousLinearMap.id ℝ Space) (unit k) = …
  simp [unit, EuclideanSpace.inner_single_right]
  --> ⊢ F' (a * ‖x - A‖ ^ 2) * (a * (2 * (x.ofLp k - A.ofLp k))) = …
  ring

theorem crad (n : ℕ) (a : ℝ) (A : Space) : ContDiff ℝ 1 fun y : Space => boys n (a*‖y-A‖^2) :=
  (cboys n).comp (contDiff_const.mul ((contDiff_id.sub contDiff_const).norm_sq ℝ))

theorem soft_poisson {f : Space → ℝ} (hf : Test f) (a : ℝ) (A : Space) :
    ∫ y, boys 0 (a*‖y-A‖^2)*lap f y = -2*a*∫ y, exp (-(a*‖y-A‖^2))*f y := by
  have I {g u : Space → ℝ} (hg : Continuous g) (hu : Test u) : Integrable fun y => g y*u y :=
    (hg.mul hu.smooth.continuous).integrable_of_hasCompactSupport hu.compact.mul_left
  have c0 := (crad 0 a A).continuous
  --> c0 : Continuous fun y => boys 0 (a * ‖y - A‖ ^ 2)
  have c1 := (crad 1 a A).continuous
  --> c1 : Continuous fun y => boys 1 (a * ‖y - A‖ ^ 2)
  have c2 := (crad 2 a A).continuous
  --> c2 : Continuous fun y => boys 2 (a * ‖y - A‖ ^ 2)
  have h (k : Fin 3) : ∫ y, boys 0 (a*‖y-A‖^2)*pd (unit k) (pd (unit k) f) y =
      ∫ y, (-2*a*boys 1 (a*‖y-A‖^2)+4*a^2*(y k-A k)^2*boys 2 (a*‖y-A‖^2))*f y := by
    have e : pd (unit k) (fun y => boys 0 (a*‖y-A‖^2)) = fun y => (-2*a*(y k-A k))*boys 1 (a*‖y-A‖^2) := by
      funext y; rw [pd_rad (dboys 0)]; /-> y : Space  ⊢ 2 * a * (y.ofLp k - A.ofLp k) * -boys (0 + 1) (a * ‖y - A‖ ^ 2) = … -/ ring
    have l : ContDiff ℝ 1 fun y : Space => -2*a*(y k-A k) := by fun_prop
    rw [Test.by_parts (g := pd (unit k) f) (by fun_prop) (crad 0 a A), e, hf.by_parts (l.mul (crad 1 a A)), neg_neg]
    --> ⊢ ∫ (x : Space), pd (unit k) (fun x => -2 * a * (x.ofLp k - A.ofLp k) * boys 1 (a * ‖x - A‖ ^ 2)) x * f x = …
    congr 1; funext y
    --> y : Space  ⊢ pd (unit k) … y * f y = …
    rw [pd_mul (l.differentiable one_ne_zero y) ((crad 1 a A).differentiable one_ne_zero y), pd_rad (dboys 1)]
    --> ⊢ (pd (unit k) (fun y => -2 * a * (y.ofLp k - A.ofLp k)) y * boys 1 (a * ‖y - A‖ ^ 2) + -2 * a * (y.ofLp k - A.ofLp k) * (2 * a * (y.ofLp k - A.ofLp k) * -boys (1 + 1) (a * ‖y - A‖ ^ 2))) * f y = …
    have : pd (unit k) (fun y : Space => -2*a*(y k-A k)) y = -2*a := by
      have h2 : HasFDerivAt (fun y : Space => -2*a*(y k-A k)) _ y :=
        (((EuclideanSpace.proj (𝕜 := ℝ) k).hasFDerivAt (x := y)).sub_const (A k)).const_mul (-2*a)
      --> h2 : HasFDerivAt (fun y => -2 * a * (y.ofLp k - A.ofLp k)) ((-2 * a) • EuclideanSpace.proj k) y
      unfold pd; rw [h2.fderiv]; /-> ⊢ ((-2 * a) • EuclideanSpace.proj k) (unit k) = -2 * a -/ simp [unit]
    rw [this]; /-> ⊢ (-2 * a * boys 1 (a * ‖y - A‖ ^ 2) + …) * f y = … -/ ring
  simp only [lap, mul_sum]
  --> ⊢ ∫ (y : Space), ∑ i, boys 0 (a * ‖y - A‖ ^ 2) * pd (unit i) (pd (unit i) f) y = …
  rw [integral_finsetSum _ fun k _ => I c0 (by fun_prop)]
  --> ⊢ ∑ i, ∫ (a_1 : Space), boys 0 (a * ‖a_1 - A‖ ^ 2) * pd (unit i) (pd (unit i) f) a_1 = …
  simp only [h]
  --> ⊢ ∑ x, ∫ (y : Space), (-2 * a * boys 1 (a * ‖y - A‖ ^ 2) + 4 * a ^ 2 * (y.ofLp x - A.ofLp x) ^ 2 * boys 2 (a * ‖y - A‖ ^ 2)) * f y = …
  have cc (k : Fin 3) : Continuous fun y : Space => -2*a*boys 1 (a*‖y-A‖^2)+4*a^2*(y k-A k)^2*boys 2 (a*‖y-A‖^2) :=
    (continuous_const.mul c1).add (Continuous.mul (by fun_prop) c2)
  rw [← integral_finsetSum _ fun k _ => I (cc k) hf, ← integral_const_mul]
  --> ⊢ ∫ (a_1 : Space), ∑ i, (-2 * a * boys 1 (a * ‖a_1 - A‖ ^ 2) + 4 * a ^ 2 * (a_1.ofLp i - A.ofLp i) ^ 2 * boys 2 (a * ‖a_1 - A‖ ^ 2)) * f a_1 = ∫ (a_1 : Space), -2 * a * (rexp (-(a * ‖a_1 - A‖ ^ 2)) * f a_1)
  congr 1; funext y
  --> y : Space
  --> ⊢ ∑ i, (-2 * a * boys 1 (a * ‖y - A‖ ^ 2) + 4 * a ^ 2 * (y.ofLp i - A.ofLp i) ^ 2 * boys 2 (a * ‖y - A‖ ^ 2)) * f y = -2 * a * (rexp (-(a * ‖y - A‖ ^ 2)) * f y)
  have b := boys_succ 1 (a*‖y-A‖^2)
  --> b : (2 * ↑1 + 1) * boys 1 (a * ‖y - A‖ ^ 2) = 2 * (a * ‖y - A‖ ^ 2) * boys (1 + 1) (a * ‖y - A‖ ^ 2) + rexp (-(a * ‖y - A‖ ^ 2))
  have n : ‖y-A‖^2 = (y 0-A 0)^2+(y 1-A 1)^2+(y 2-A 2)^2 := by
    simp [EuclideanSpace.norm_sq_eq, Fin.sum_univ_three]
  rw [Fin.sum_univ_three]
  --> ⊢ (-2 * a * boys 1 (a * ‖y - A‖ ^ 2) + 4 * a ^ 2 * (y.ofLp 0 - A.ofLp 0) ^ 2 * boys 2 (a * ‖y - A‖ ^ 2)) * f y + (-2 * a * boys 1 (a * ‖y - A‖ ^ 2) + 4 * a ^ 2 * (y.ofLp 1 - A.ofLp 1) ^ 2 * boys 2 (a * ‖y - A‖ ^ 2)) * f y + (-2 * a * boys 1 (a * ‖y - A‖ ^ 2) + 4 * a ^ 2 * (y.ofLp 2 - A.ofLp 2) ^ 2 * boys 2 (a * ‖y - A‖ ^ 2)) * f y = …
  push_cast at b
  --> b : (2 * 1 + 1) * boys 1 (a * ‖y - A‖ ^ 2) = 2 * (a * ‖y - A‖ ^ 2) * boys 2 (a * ‖y - A‖ ^ 2) + rexp (-(a * ‖y - A‖ ^ 2))
  linear_combination (-2*a*f y)*b-(4*a^2*boys 2 (a*‖y-A‖^2)*f y)*n

theorem poisson {f : Space → ℝ} (hf : Test f) (A : Space) : ∫ y, lap f y/‖A-y‖ = -4*π*f A := …  -- left out, as it's proved elsewhere

theorem tinv_test {ρ f : Space → ℝ} (hρ : Rapid ρ) (hf : Test f) :
    2*(∫ x, ρ x*f x)-(∫ x, ∫ y, ρ x*ρ y/‖x-y‖)/(2*π) ≤ form₁ (fun _ => 0) f f := by
  have hl : Test (lap f) := by unfold lap; fun_prop
  have h := coulomb_tangent_le hρ (g := fun y => -(1/2)*lap f y) (by have := hl.trial.rapid; /-> this : Rapid (lap f)  ⊢ Rapid fun y => -(1 / 2) * lap f y -/ fun_prop)
  --> h : (2 * ∫ (x : Space) (y : Space), ρ x * (-(1 / 2) * lap f y) / ‖x - y‖) - ∫ (x : Space) (y : Space), -(1 / 2) * lap f x * (-(1 / 2) * lap f y) / ‖x - y‖ ≤ ∫ (x : Space) (y : Space), ρ x * ρ y / ‖x - y‖
  have e (c : ℝ) (x : Space) : ∫ y, c*(-(1/2)*lap f y)/‖x-y‖ = 2*π*(c*f x) := by
    simp only [mul_div_assoc]
    --> ⊢ ∫ (y : Space), c * (-(1 / 2) * (lap f y / ‖x - y‖)) = 2 * π * (c * f x)
    rw [integral_const_mul, integral_const_mul, poisson hf]; /-> ⊢ c * (-(1 / 2) * (-4 * π * f x)) = 2 * π * (c * f x) -/ ring
  simp only [e] at h
  --> h : (2 * ∫ (x : Space), 2 * π * (ρ x * f x)) - ∫ (x : Space), 2 * π * (-(1 / 2) * lap f x * f x) ≤ …
  have k : ∫ x, lap f x*f x = -2*form₁ (fun _ => 0) f f := by
    rw [form₁_eq (by fun_prop) hf.trial hf.trial]
    --> ⊢ ∫ (x : Space), lap f x * f x = -2 * (∑ k, (∫ (x : Space), pd (unit k) f x * pd (unit k) f x) / 2 + ∫ (x : Space), 0 * (f x * f x))
    have b (k : Fin 3) := hf.by_parts (f := pd (unit k) f)
      ((show Test (pd (unit k) f) by fun_prop).smooth.of_le (by simp)) (unit k)
    --> b : ∀ (k : Fin 3), ∫ (x : Space), pd (unit k) f x * pd (unit k) f x = -∫ (x : Space), pd (unit k) (pd (unit k) f) x * f x
    simp only [lap, sum_mul]
    --> ⊢ ∫ (x : Space), ∑ i, pd (unit i) (pd (unit i) f) x * f x = …
    rw [integral_finsetSum _ fun k _ => by fun_prop]
    --> ⊢ ∑ i, ∫ (a : Space), pd (unit i) (pd (unit i) f) a * f a = …
    simp only [b, Fin.sum_univ_three, zero_mul, integral_zero]; /-> ⊢ ((∫ (a : Space), pd (unit 0) (pd (unit 0) f) a * f a) + ∫ (a : Space), pd (unit 1) (pd (unit 1) f) a * f a) + ∫ (a : Space), pd (unit 2) (pd (unit 2) f) a * f a = -2 * ((-∫ (x : Space), pd (unit 0) (pd (unit 0) f) x * f x) / 2 + (-∫ (x : Space), pd (unit 1) (pd (unit 1) f) x * f x) / 2 + (-∫ (x : Space), pd (unit 2) (pd (unit 2) f) x * f x) / 2 + 0) -/ ring
  --> k : ∫ (x : Space), lap f x * f x = -2 * form₁ (fun x => 0) f f
  simp only [mul_assoc (-(1/2:ℝ))] at h
  --> h : … - ∫ (x : Space), 2 * π * (-(1 / 2) * (lap f x * f x)) ≤ …
  rw [integral_const_mul, integral_const_mul, integral_const_mul, k] at h
  --> h : 2 * (2 * π * ∫ (a : Space), ρ a * f a) - 2 * π * (-(1 / 2) * (-2 * form₁ (fun x => 0) f f)) ≤ …
  rw [sub_le_comm, le_div_iff₀ (by positivity)]
  --> ⊢ ((2 * ∫ (x : Space), ρ x * f x) - form₁ (fun x => 0) f f) * (2 * π) ≤ ∫ (x : Space) (y : Space), ρ x * ρ y / ‖x - y‖
  linarith

theorem approx_lin {F : ℕ → Space → ℝ} {f ρ : Space → ℝ} (hF : Approximates F f) (hρ : Rapid ρ) :
    Tendsto (fun n => ∫ x, ρ x*F n x) atTop (𝓝 (∫ x, ρ x*f x)) :=
  hF.value.integral_mul hρ.weight

theorem tinv {ρ f : Space → ℝ} (hρ : Rapid ρ) (hf : Trial f) :
    2*(∫ x, ρ x*f x)-(∫ x, ∫ y, ρ x*ρ y/‖x-y‖)/(2*π) ≤ form₁ (fun _ => 0) f f := by
  obtain ⟨F, hF⟩ := hf.exists_approximates
  --> F : ℕ → Space → ℝ;  hF : Approximates F f
  exact le_of_tendsto_of_tendsto' (((approx_lin hF hρ).const_mul 2).sub_const _)
    (hF.tendsto_form₁ hF (by fun_prop)) fun n => tinv_test hρ (hF.test n)

theorem trial_hyd {Z : ℝ} (hZ : 0 < Z) (c : Space) {n q} (hq : q ∈ hydrogenShells n) :
    Trial fun x => hydrogenState Z q (x-c) := by
  have := trial_hydrogenState hZ hq
  fun_prop

theorem hyd {Z : ℝ} (hZ : 0 < Z) (c : Space) (n : ℕ) {f : Space → ℝ} (hf : Trial f)
    (h : ∀ q ∈ hydrogenShells n, ∫ x, hydrogenState Z q (x-c)*f x = 0) :
    bohrLevel Z n*(∫ x, f x*f x) ≤ form₁ (fun _ => 0) f f-Z*∫ x, 1/‖x-c‖*(f x*f x) := by
  obtain ⟨F, hF⟩ := hf.exists_approximates
  --> F : ℕ → Space → ℝ;  hF : Approximates F f
  have w : Weight fun x : Space => -Z/‖x-c‖ := by fun_prop
  have := le_of_tendsto_of_tendsto' ((hF.value.sq.integral.const_mul (bohrLevel Z n)).sub
    (tendsto_finsetSum (hydrogenShells n) fun q hq => ((approx_lin hF (trial_hyd hZ c hq).rapid).pow 2).const_mul
      (bohrLevel Z n-bohrLevel Z (q.2.2+q.1))))
    (hF.tendsto_form₁ hF w) fun k => hydrogen_shells hZ c n (hF.test k)
  --> this : (bohrLevel Z n * ∫ (x : Space), f x ^ 2) - ∑ c_1 ∈ hydrogenShells n, (bohrLevel Z n - bohrLevel Z (c_1.2.2 + c_1.1)) * (∫ (x : Space), hydrogenState Z c_1 (x - c) * f x) ^ 2 ≤ form₁ (fun x => -Z / ‖x - c‖) f f
  rw [sum_eq_zero fun q hq => by rw [h q hq]; ring, form₁_eq w hf hf] at this
  --> this : … - 0 ≤ ∑ k, (∫ (x : Space), pd (unit k) f x * pd (unit k) f x) / 2 + ∫ (x : Space), -Z / ‖x - c‖ * (f x * f x)
  rw [form₁_eq (by fun_prop) hf hf]
  --> ⊢ … ≤ (∑ k, (∫ (x : Space), pd (unit k) f x * pd (unit k) f x) / 2 + ∫ (x : Space), 0 * (f x * f x)) - …
  simp only [div_eq_mul_one_div (-Z), mul_assoc (-Z), sq] at this
  --> this : (bohrLevel Z n * ∫ (x : Space), f x * f x) - 0 ≤ … + ∫ (x : Space), -Z * (1 / ‖x - c‖ * (f x * f x))
  rw [integral_const_mul] at this
  --> this : … ≤ … + -Z * ∫ (a : Space), 1 / ‖a - c‖ * (f a * f a)
  simp only [zero_mul, integral_zero]
  --> ⊢ bohrLevel Z n * ∫ (x : Space), f x * f x ≤ ∑ k, (∫ (x : Space), pd (unit k) f x * pd (unit k) f x) / 2 + 0 - Z * ∫ (x : Space), 1 / ‖x - c‖ * (f x * f x)
  linarith
end
end LB
end

-- Module GI
section
namespace LB
set_option maxHeartbeats 200000
open Finset QM Numerics Real
open scoped RealInnerProductSpace
noncomputable section

def pt (x y z : ℝ) : Space := !₂[x,y,z]
theorem nsq (v : Space) : ‖v‖^2 = v 0^2+v 1^2+v 2^2 := by
  simp [EuclideanSpace.norm_sq_eq, Fin.sum_univ_three]
theorem inn3 (v w : Space) : ⟪v,w⟫ = v 0*w 0+v 1*w 1+v 2*w 2 := by
  simp [PiLp.inner_apply, Fin.sum_univ_three, mul_comm]
theorem pt_d2 (x y z p q r : ℝ) : ‖pt x y z-pt p q r‖^2 = gi_d2 (x-p) (y-q) (z-r) := by
  rw [nsq]; simp [pt, gi_d2]; ring
theorem p3_pos {x : ℝ} (h : 0<x) : 0<gi_p3 x := by unfold gi_p3; positivity
theorem p3_mul {x : ℝ} (h : 0≤x) (y : ℝ) : gi_p3 (x*y) = gi_p3 x*gi_p3 y := by
  unfold gi_p3; rw [Real.sqrt_mul h]; ring
def gs (a : ℝ) (A x : Space) : ℝ := exp (-(a*‖x-A‖^2))
def dn (u : ℝ) (P x : Space) : ℝ := (gi_p3 (π*u))⁻¹*gs u⁻¹ P x
theorem trial_gs {a : ℝ} (h : 0<a) (A : Space) : Trial (gs a A) := by
  have := Trial.gaussian (Proper.id.sub_const A) h
  --> this : Trial fun x => rexp (-a * ‖x - A‖ ^ 2)
  unfold gs; /-> ⊢ Trial fun x => rexp (-(a * ‖x - A‖ ^ 2)) -/ simpa using this
theorem trial_dn {u : ℝ} (h : 0<u) (A : Space) : Trial (dn u A) :=
  (trial_gs (inv_pos.2 h) A).const_mul _
def wk (k : ℕ) (r : ℝ) : ℝ := if k=2 then r else if k=1 then 1/r else if k=3 then 1/r^2 else 1

def K1 (u : ℝ) : Matrix (Fin 1) (Fin 1) ℝ := Matrix.diagonal fun _ => u
theorem K1_pd {u : ℝ} (h : 0<u) : (K1 u).PosDef := Matrix.PosDef.diagonal fun _ => h
theorem dn_avg {u : ℝ} (h : 0<u) (P : Space) (F : Space → ℝ) :
    ∫ x, F x*dn u P x = ECG.avg (K1 u) (fun _ => P) (fun y => F (ECG.combo 1 y)) := by
  have e : (K1 u)⁻¹ = K1 u⁻¹ := Matrix.inv_eq_right_inv (by simp [K1, h.ne'])
  have e2 : √(π^1*(K1 u).det)^3 = gi_p3 (π*u) := by
    have : π^1*(K1 u).det = π*u := by simp [K1]
    rw [this, pow_succ, Real.sq_sqrt (by positivity), gi_p3]
  rw [ECG.avg, e, e2, ← integral_div, ← (volume_preserving_funUnique (Fin 1) Space).integral_comp']
  --> ⊢ ∫ (x : Fin 1 → Space), F ((MeasurableEquiv.funUnique (Fin 1) Space) x) * dn u P ((MeasurableEquiv.funUnique (Fin 1) Space) x) = ∫ (a : Config 1), F (ECG.combo 1 a) * ECG.gauss (K1 u⁻¹) (fun x => P) a / gi_p3 (π * u)
  congr 1; funext y
  --> y : Fin 1 → Space
  --> ⊢ F (… y) * dn u P (… y) = F (ECG.combo 1 y) * ECG.gauss (K1 u⁻¹) (fun x => P) y / gi_p3 (π * u)
  simp [ECG.combo, ECG.gauss, K1, dn, gs]; /-> ⊢ F (y 0) * ((gi_p3 (π * u))⁻¹ * rexp (-(u⁻¹ * ‖y 0 - P‖ ^ 2))) = F (y 0) * rexp (-(u⁻¹ * ‖y 0 - P‖ ^ 2)) / gi_p3 (π * u) -/ ring
theorem cov1 (u : ℝ) : ECG.cov (K1 u) 1 1 = u := by simp [ECG.cov, K1]
theorem combo1 (P : Space) : ECG.combo (1 : Fin 1 → ℝ) (fun _ => P) = P := by simp [ECG.combo]

theorem dn_W (k : ℕ) {u : ℝ} (h : 0<u) (P C : Space) :
    ∫ x, wk k ‖x-C‖*dn u P x = gi_W k u (‖P-C‖^2) := by
  rw [dn_avg h P fun x => wk k ‖x-C‖]; unfold wk gi_W
  --> ⊢ (ECG.avg (K1 u) (fun x => P) fun y => if k = 2 then ‖ECG.combo 1 y - C‖ else if k = 1 then 1 / ‖ECG.combo 1 y - C‖ else if k = 3 then 1 / ‖ECG.combo 1 y - C‖ ^ 2 else 1) = if k = 2 then gi_R u (‖P - C‖ ^ 2 / u) else if k = 1 then 2 / √(π * u) * xb (‖P - C‖ ^ 2 / u) else if k = 3 then 2 / u * rexp (-(‖P - C‖ ^ 2 / u)) * boys 0 (-(‖P - C‖ ^ 2 / u)) else 1
  have n : (1 : Fin 1 → ℝ) ≠ 0 := one_ne_zero
  split_ifs
  --> h✝ : k = 2  ⊢ (ECG.avg (K1 u) (fun x => P) fun y => ‖ECG.combo 1 y - C‖) = gi_R u (‖P - C‖ ^ 2 / u)
  · have := ECG.avg_sq_div_norm (K1_pd h) n (fun _ => P) 1 C C
    --> this : (ECG.avg (K1 u) (fun x => P) fun x => ‖ECG.combo 1 x - C‖ ^ 2 / ‖ECG.combo 1 x - C‖) = qm_avg_sq_div (ECG.cov (K1 u) 1 1) (ECG.cov (K1 u) 1 1) (ECG.cov (K1 u) 1 1) (‖(ECG.combo 1 fun x => P) - C‖ ^ 2) ⟪(ECG.combo 1 fun x => P) - C, (ECG.combo 1 fun x => P) - C⟫ (‖(ECG.combo 1 fun x => P) - C‖ ^ 2)
    have e : ∀ r : ℝ, r^2/r = r := fun r => by rw [sq, mul_self_div_self]
    simp only [e, cov1, combo1, real_inner_self_eq_norm_sq] at this
    --> this : (ECG.avg (K1 u) (fun x => P) fun x => ‖ECG.combo 1 x - C‖) = qm_avg_sq_div u u u (‖P - C‖ ^ 2) (‖P - C‖ ^ 2) (‖P - C‖ ^ 2)
    rw [this, qm_avg_sq_div, gi_R, FB.xb_eq, div_self h.ne']
    --> ⊢ 2 / √(π * u) * ((‖P - C‖ ^ 2 + 3 / 2 * u) * boys 0 (‖P - C‖ ^ 2 / u) - 1 * (2 * ‖P - C‖ ^ 2 + 3 / 2 * u) * boys 1 (‖P - C‖ ^ 2 / u) + 1 ^ 2 * ‖P - C‖ ^ 2 * boys 2 (‖P - C‖ ^ 2 / u)) = u / √(π * u) * ((1 + 2 * (‖P - C‖ ^ 2 / u)) * boys 0 (‖P - C‖ ^ 2 / u) + rexp (-(‖P - C‖ ^ 2 / u)))
    obtain ⟨x, hx⟩ : ∃ x, ‖P-C‖^2 = x*u := ⟨‖P-C‖^2/u, by field_simp⟩
    rw [hx, mul_div_cancel_right₀ _ h.ne']
    --> ⊢ 2 / √(π * u) * ((x * u + 3 / 2 * u) * boys 0 x - 1 * (2 * (x * u) + 3 / 2 * u) * boys 1 x + 1 ^ 2 * (x * u) * boys 2 x) = u / √(π * u) * ((1 + 2 * x) * boys 0 x + rexp (-x))
    have a := boys_succ 0 x
    --> a : (2 * ↑0 + 1) * boys 0 x = 2 * x * boys (0 + 1) x + rexp (-x)
    have b := boys_succ 1 x
    --> b : (2 * ↑1 + 1) * boys 1 x = 2 * x * boys (1 + 1) x + rexp (-x)
    norm_num at a b
    --> a : boys 0 x = 2 * x * boys 1 x + rexp (-x);  b : 3 * boys 1 x = 2 * x * boys 2 x + rexp (-x)
    linear_combination 2*u/√(π*u)*a - u/√(π*u)*b
  --> h✝¹ : ¬k = 2;  h✝ : k = 1
  --> ⊢ (ECG.avg (K1 u) (fun x => P) fun y => 1 / ‖ECG.combo 1 y - C‖) = 2 / √(π * u) * xb (‖P - C‖ ^ 2 / u)
  · rw [ECG.avg_inv (K1_pd h) n, cov1, combo1, qm_avg_inv, FB.xb_eq]
  --> h✝² : ¬k = 2;  h✝¹ : ¬k = 1;  h✝ : k = 3
  --> ⊢ (ECG.avg (K1 u) (fun x => P) fun y => 1 / ‖ECG.combo 1 y - C‖ ^ 2) = …
  · rw [ECG.avg_inv_sq (K1_pd h) n, cov1, combo1, qm_avg_inv_sq]
  --> h✝² : ¬k = 2;  h✝¹ : ¬k = 1;  h✝ : ¬k = 3  ⊢ (ECG.avg (K1 u) (fun x => P) fun y => 1) = 1
  · exact ECG.avg_const (K1_pd h) _ _

theorem dn_one {u : ℝ} (h : 0<u) (P : Space) : ∫ x, dn u P x = 1 := by
  simpa [wk, gi_W] using dn_W 0 h P P

theorem dn_inner {u : ℝ} (h : 0<u) (P A B : Space) :
    ∫ x, ⟪x-A,x-B⟫*dn u P x = ⟪P-A,P-B⟫+3/2*u := by
  rw [dn_avg h P fun x => ⟪x-A,x-B⟫, ECG.avg_inner (K1_pd h), cov1, combo1]

theorem dn_lin {u : ℝ} (h : 0<u) (P : Space) (k : Fin 3) : ∫ x, x k*dn u P x = P k := by
  have r := (trial_dn h P).rapid
  --> r : Rapid (dn u P)
  have e : ∀ x : Space, x k = ⟪x-0,x-0⟫-⟪x-unit k,x-0⟫ := fun x => by
    --> x : Space  ⊢ x.ofLp k = ⟪x - 0, x - 0⟫ - ⟪x - unit k, x - 0⟫
    rw [← inner_sub_left]; /-> ⊢ x.ofLp k = ⟪x - 0 - (x - unit k), x - 0⟫ -/ simp [unit, EuclideanSpace.inner_single_left]
  have i : ∀ A B : Space, Integrable fun x => ⟪x-A,x-B⟫*dn u P x := fun A B => by
    --> A B : Space  ⊢ Integrable (fun x => ⟪x - A, x - B⟫ * dn u P x) volume
    simp only [inn3, PiLp.sub_apply]; /-> ⊢ Integrable (fun x => ((x.ofLp 0 - A.ofLp 0) * (x.ofLp 0 - B.ofLp 0) + (x.ofLp 1 - A.ofLp 1) * (x.ofLp 1 - B.ofLp 1) + (x.ofLp 2 - A.ofLp 2) * (x.ofLp 2 - B.ofLp 2)) * dn u P x) volume -/ fun_prop
  conv_lhs => enter [2,x]; rw [e x, sub_mul]
  --> ⊢ ∫ (x : Space), ⟪x - 0, x - 0⟫ * dn u P x - ⟪x - unit k, x - 0⟫ * dn u P x = P.ofLp k
  rw [integral_sub (i _ _) (i _ _), dn_inner h, dn_inner h, e P]; /-> ⊢ ⟪P - 0, P - 0⟫ + 3 / 2 * u - (⟪P - unit k, P - 0⟫ + 3 / 2 * u) = ⟪P - 0, P - 0⟫ - ⟪P - unit k, P - 0⟫ -/ ring

theorem gs_dn {a : ℝ} (h : 0<a) (A x : Space) : gs a A x = gi_p3 (π/a)*dn (1/a) A x := by
  have := p3_pos (div_pos pi_pos h)
  --> this : 0 < gi_p3 (π / a)
  rw [dn, mul_one_div, one_div, inv_inv]; /-> ⊢ gs a A x = gi_p3 (π / a) * ((gi_p3 (π / a))⁻¹ * gs a A x) -/ field_simp

theorem gs_mul {a b : ℝ} (ha : 0<a) (hb : 0<b) (x y z p q r : ℝ) (v : Space) :
    gs a (pt x y z) v*gs b (pt p q r) v = gi_S a b (gi_d2 (x-p) (y-q) (z-r))*
      dn (1/(a+b)) (pt (gi_c a x b p) (gi_c a y b q) (gi_c a z b r)) v := by
  rw [gi_S, mul_right_comm, ← gs_dn (add_pos ha hb)]
  --> ⊢ … = gs (a + b) … v * rexp (-(a * b / (a + b) * gi_d2 (x - p) (y - q) (z - r)))
  simp only [gs, ← exp_add, nsq]; congr 1
  --> ⊢ -(a * ((v - pt x y z).ofLp 0 ^ 2 + (v - pt x y z).ofLp 1 ^ 2 + (v - pt x y z).ofLp 2 ^ 2)) + -(b * ((v - pt p q r).ofLp 0 ^ 2 + (v - pt p q r).ofLp 1 ^ 2 + (v - pt p q r).ofLp 2 ^ 2)) = -((a + b) * ((v - pt (gi_c a x b p) (gi_c a y b q) (gi_c a z b r)).ofLp 0 ^ 2 + (v - pt (gi_c a x b p) (gi_c a y b q) (gi_c a z b r)).ofLp 1 ^ 2 + (v - pt (gi_c a x b p) (gi_c a y b q) (gi_c a z b r)).ofLp 2 ^ 2)) + -…
  simp [pt, gi_c, gi_d2]; field_simp; /-> ⊢ (-(a * ((v.ofLp 0 - x) ^ 2 + (v.ofLp 1 - y) ^ 2 + (v.ofLp 2 - z) ^ 2)) + -(b * ((v.ofLp 0 - p) ^ 2 + (v.ofLp 1 - q) ^ 2 + (v.ofLp 2 - r) ^ 2))) * (a + b) = -((v.ofLp 0 * (a + b) - (a * x + b * p)) ^ 2 + (v.ofLp 1 * (a + b) - (a * y + b * q)) ^ 2 + (v.ofLp 2 * (a + b) - (a * z + b * r)) ^ 2) + -(a * b * ((x - p) ^ 2 + (y - q) ^ 2 + (z - r) ^ 2)) -/ ring

def cmL (t : ℝ) : Config 2 ≃ₗ[ℝ] Space × Space where
  toFun y := (y 0-y 1, y 1+t•(y 0-y 1))
  invFun p := ![p.2+(1-t)•p.1, p.2-t•p.1]
  map_add' x y := by refine Prod.ext ?_ ?_ <;> simp only [Pi.add_apply, Prod.fst_add, Prod.snd_add] <;> module
  map_smul' c x := by
    --> ⊢ ((c • x) 0 - (c • x) 1, (c • x) 1 + t • ((c • x) 0 - (c • x) 1)) = (RingHom.id ℝ) c • (x 0 - x 1, x 1 + t • (x 0 - x 1))
    refine Prod.ext ?_ ?_ <;> simp only [Pi.smul_apply, Prod.smul_fst, Prod.smul_snd, RingHom.id_apply] <;> module
  left_inv y := by funext i; /-> i : Fin (Nat.succ 1)  ⊢ (fun p => ![p.2 + (1 - t) • p.1, p.2 - t • p.1]) ((fun y => (y 0 - y 1, y 1 + t • (y 0 - y 1))) y) i = y i -/ fin_cases i <;> simp <;> module
  right_inv p := by refine Prod.ext ?_ ?_ <;> simp <;> module

theorem cm_mp (t : ℝ) : MeasurePreserving (cmL t) volume (volume.prod volume) := by
  have a := (measurePreserving_sub_prod (volume : Measure Space) volume).comp (volume_preserving_finTwoArrow Space)
  --> a : MeasurePreserving ((fun z => (z.1 - z.2, z.2)) ∘ ⇑MeasurableEquiv.finTwoArrow) volume (volume.prod volume)
  have b := (MeasurePreserving.id (volume : Measure Space)).skew_product (μc := (volume : Measure Space)) (μd := volume)
    (g := fun r y : Space => y+t•r) (by fun_prop) (.of_forall fun r => map_add_right_eq_self _ _)
  --> b : MeasurePreserving (fun p => (id p.1, p.2 + t • p.1)) (volume.prod volume) (volume.prod volume)
  exact b.comp a

theorem cm_int (t : ℝ) (f g : Space → ℝ) :
    ∫ y : Config 2, f (y 0-y 1)*g (y 1+t•(y 0-y 1)) = (∫ x, f x)*∫ x, g x := by
  rw [← integral_prod_mul]
  --> ⊢ … = ∫ (z : Space × Space), f z.1 * g z.2 ∂volume.prod volume
  exact (cm_mp t).integral_comp (cmL t).toContinuousLinearEquiv.toHomeomorph.measurableEmbedding fun p => f p.1*g p.2

theorem rr_ae : ∀ᵐ y : Config 2, 0 < rr y := by
  have a : ∀ᵐ x : Space, x ≠ 0 := by simp [ae_iff]
  have b := (cm_mp 0).quasiMeasurePreserving.ae (Measure.quasiMeasurePreserving_fst.ae a)
  --> b : ∀ᵐ (x : Config 2), ((cmL 0) x).1 ≠ 0
  exact b.mono fun y h => norm_pos_iff.2 h

theorem dn_cm {u v : ℝ} (hu : 0<u) (hv : 0<v) (P Q x y : Space) :
    dn u P x*dn v Q y = dn (u+v) (P-Q) (x-y)*dn (u*v/(u+v)) (Q+(v/(u+v))•(P-Q)) (y+(v/(u+v))•(x-y)) := by
  unfold dn
  --> ⊢ (gi_p3 (π * u))⁻¹ * gs u⁻¹ P x * ((gi_p3 (π * v))⁻¹ * gs v⁻¹ Q y) = (gi_p3 (π * (u + v)))⁻¹ * gs (u + v)⁻¹ (P - Q) (x - y) * ((gi_p3 (π * (u * v / (u + v))))⁻¹ * gs (u * v / (u + v))⁻¹ (Q + (v / (u + v)) • (P - Q)) (y + (v / (u + v)) • (x - y)))
  rw [mul_mul_mul_comm, mul_mul_mul_comm _ (gs _ _ (x-y)), ← mul_inv, ← mul_inv, ← p3_mul (by positivity), ← p3_mul (by positivity)]
  --> ⊢ (gi_p3 (π * u * (π * v)))⁻¹ * (gs u⁻¹ P x * gs v⁻¹ Q y) = (gi_p3 (π * (u + v) * (π * (u * v / (u + v)))))⁻¹ * (gs (u + v)⁻¹ (P - Q) (x - y) * …)
  congr 1
  --> ⊢ (gi_p3 (π * u * (π * v)))⁻¹ = (gi_p3 (π * (u + v) * (π * (u * v / (u + v)))))⁻¹
  · congr 2; /-> ⊢ π * u * (π * v) = π * (u + v) * (π * (u * v / (u + v))) -/ field_simp
  --> ⊢ gs u⁻¹ P x * gs v⁻¹ Q y = gs (u + v)⁻¹ (P - Q) (x - y) * …
  · simp only [gs, ← exp_add, nsq]; congr 1
    simp; field_simp; ring

theorem dn_g {u g : ℝ} (hu : 0<u) (h : 0<1+g*u) (D r : Space) :
    exp (-(g*‖r‖^2))*dn u D r = gi_p3 (1/(1+g*u))*exp (-(g*(1/(1+g*u))*‖D‖^2))*dn (u*(1/(1+g*u))) ((1/(1+g*u))•D) r := by
  have a := p3_pos (one_div_pos.2 h)
  --> a : 0 < gi_p3 (1 / (1 + g * u))
  have e : exp (-(g*‖r‖^2))*gs u⁻¹ D r = exp (-(g*(1/(1+g*u))*‖D‖^2))*gs (u*(1/(1+g*u)))⁻¹ ((1/(1+g*u))•D) r := by
    simp only [gs, ← exp_add, nsq]; congr 1
    --> ⊢ -(g * (r.ofLp 0 ^ 2 + r.ofLp 1 ^ 2 + r.ofLp 2 ^ 2)) + -(u⁻¹ * ((r - D).ofLp 0 ^ 2 + (r - D).ofLp 1 ^ 2 + (r - D).ofLp 2 ^ 2)) = -(g * (1 / (1 + g * u)) * (D.ofLp 0 ^ 2 + D.ofLp 1 ^ 2 + D.ofLp 2 ^ 2)) + -((u * (1 / (1 + g * u)))⁻¹ * ((r - (1 / (1 + g * u)) • D).ofLp 0 ^ 2 + (r - (1 / (1 + g * u)) • D).ofLp 1 ^ 2 + (r - (1 / (1 + g * u)) • D).ofLp 2 ^ 2))
    simp; field_simp; /-> ⊢ (-(g * … * u) + -((r.ofLp 0 - D.ofLp 0) ^ 2 + (r.ofLp 1 - D.ofLp 1) ^ 2 + (r.ofLp 2 - D.ofLp 2) ^ 2)) * (1 + g * u) = -(g * u * …) + -((r.ofLp 0 * (1 + g * u) - D.ofLp 0) ^ 2 + (r.ofLp 1 * (1 + g * u) - D.ofLp 1) ^ 2 + (r.ofLp 2 * (1 + g * u) - D.ofLp 2) ^ 2) -/ ring
  unfold dn
  --> ⊢ rexp (-(g * ‖r‖ ^ 2)) * ((gi_p3 (π * u))⁻¹ * gs u⁻¹ D r) = … * ((gi_p3 (π * (u * (1 / (1 + g * u)))))⁻¹ * gs (u * (1 / (1 + g * u)))⁻¹ ((1 / (1 + g * u)) • D) r)
  rw [mul_left_comm, e, ← mul_assoc π, p3_mul (x := π*u) (by positivity)]
  --> ⊢ (gi_p3 (π * u))⁻¹ * (… * …) = gi_p3 (1 / (1 + g * u)) * rexp (-(g * (1 / (1 + g * u)) * ‖D‖ ^ 2)) * ((gi_p3 (π * u) * gi_p3 (1 / (1 + g * u)))⁻¹ * gs (u * (1 / (1 + g * u)))⁻¹ ((1 / (1 + g * u)) • D) r)
  generalize gi_p3 (1/(1+g*u)) = c at *
  --> c : ℝ;  a : 0 < c  ⊢ … = c * … * ((gi_p3 (π * u) * c)⁻¹ * …)
  rw [mul_inv]; /-> ⊢ (gi_p3 (π * u))⁻¹ * (… * gs (u⁻¹ * (1 / (1 + g * u))⁻¹) ((1 / (1 + g * u)) • D) r) = … * ((gi_p3 (π * u) * c)⁻¹ * gs (u⁻¹ * (1 / (1 + g * u))⁻¹) ((1 / (1 + g * u)) • D) r) -/ field_simp

theorem dn_two (k : ℕ) {u v g : ℝ} (hu : 0<u) (hv : 0<v) (h : 0<1+g*(u+v)) (P Q : Space) :
    ∫ y : Config 2, wk k (rr y)*exp (-(g*rr y^2))*(dn u P (y 0)*dn v Q (y 1)) = gi_two k (u+v) g (‖P-Q‖^2) := by
  have := cm_int (v/(u+v)) (fun r => wk k ‖r-0‖*(exp (-(g*‖r‖^2))*dn (u+v) (P-Q) r)) (dn (u*v/(u+v)) (Q+(v/(u+v))•(P-Q)))
  --> this : ∫ (y : Config 2), wk k ‖y 0 - y 1 - 0‖ * (rexp (-(g * ‖y 0 - y 1‖ ^ 2)) * dn (u + v) (P - Q) (y 0 - y 1)) * dn (u * v / (u + v)) (Q + (v / (u + v)) • (P - Q)) (y 1 + (v / (u + v)) • (y 0 - y 1)) = (∫ (x : Space), wk k ‖x - 0‖ * (rexp (-(g * ‖x‖ ^ 2)) * dn (u + v) (P - Q) x)) * ∫ (x : Space), dn (u * v / (u + v)) (Q + (v / (u + v)) • (P - Q)) x
  rw [dn_one (by positivity), mul_one] at this
  --> this : … = ∫ (x : Space), …
  conv_rhs at this => enter [2,r]; rw [dn_g (add_pos hu hv) h, mul_left_comm]
  --> this : … = ∫ (r : Space), gi_p3 (1 / (1 + g * (u + v))) * rexp (-(g * (1 / (1 + g * (u + v))) * ‖P - Q‖ ^ 2)) * (wk k ‖r - 0‖ * dn ((u + v) * (1 / (1 + g * (u + v)))) ((1 / (1 + g * (u + v))) • (P - Q)) r)
  rw [integral_const_mul, dn_W k (by positivity), sub_zero, norm_smul, mul_pow, Real.norm_eq_abs, sq_abs, sq (1/_)] at this
  --> this : … = … * gi_W k ((u + v) * (1 / (1 + g * (u + v)))) (1 / (1 + g * (u + v)) * (1 / (1 + g * (u + v))) * ‖P - Q‖ ^ 2)
  refine Eq.trans ?_ this
  --> ⊢ … = ∫ (y : Config 2), wk k ‖y 0 - y 1 - 0‖ * (rexp (-(g * ‖y 0 - y 1‖ ^ 2)) * dn (u + v) (P - Q) (y 0 - y 1)) * dn (u * v / (u + v)) (Q + (v / (u + v)) • (P - Q)) (y 1 + (v / (u + v)) • (y 0 - y 1))
  congr 1; funext y; rw [dn_cm hu hv, rr, sub_zero]; /-> y : Config 2  ⊢ wk k ‖y 0 - y 1‖ * rexp (-(g * ‖y 0 - y 1‖ ^ 2)) * (dn (u + v) (P - Q) (y 0 - y 1) * …) = wk k ‖y 0 - y 1‖ * (rexp (-(g * ‖y 0 - y 1‖ ^ 2)) * dn (u + v) (P - Q) (y 0 - y 1)) * dn (u * v / (u + v)) (Q + (v / (u + v)) • (P - Q)) (y 1 + (v / (u + v)) • (y 0 - y 1)) -/ ring

theorem dn_two0 (k : ℕ) {u v : ℝ} (hu : 0<u) (hv : 0<v) (P Q : Space) :
    ∫ y : Config 2, wk k (rr y)*(dn u P (y 0)*dn v Q (y 1)) = gi_W k (u+v) (‖P-Q‖^2) := by
  simpa [gi_two, gi_p3] using dn_two k (g := 0) hu hv (by simp) P Q

theorem rapid_cm {f g : Space → ℝ} (hf : Rapid f) (hg : Rapid g) (t : ℝ) :
    Rapid fun y : Config 2 => f (y 0-y 1)*g (y 1+t•(y 0-y 1)) := by
  have := (hf.pair hg).comp (Proper.equiv ((cmL t).trans (LinearEquiv.finTwoArrow ℝ Space).symm).toContinuousLinearEquiv)
  --> this : Rapid fun x => f ((cmL t ≪≫ₗ (LinearEquiv.finTwoArrow ℝ Space).symm).toContinuousLinearEquiv x 0) * g ((cmL t ≪≫ₗ (LinearEquiv.finTwoArrow ℝ Space).symm).toContinuousLinearEquiv x 1)
  exact this

theorem rapid_eq {F G : Config 2 → ℝ} (h : Rapid F) (e : ∀ y, G y = F y) : Rapid G := by
  rwa [funext e]

theorem rapid_ecg {a b g : ℝ} (ha : 0<a) (hb : 0<b) (h : 0<1+g*(1/a+1/b)) (A B : Space) :
    Rapid fun y : Config 2 => exp (-(g*rr y^2))*(gs a A (y 0)*gs b B (y 1)) := by
  simp only [gs_dn ha, gs_dn hb]
  --> ⊢ Rapid fun y => rexp (-(g * rr y ^ 2)) * (gi_p3 (π / a) * dn (1 / a) A (y 0) * (gi_p3 (π / b) * dn (1 / b) B (y 1)))
  have hu := one_div_pos.2 ha
  --> hu : 0 < 1 / a
  have hv := one_div_pos.2 hb
  --> hv : 0 < 1 / b
  generalize 1/a = u at *
  --> u : ℝ;  h : 0 < 1 + g * (u + 1 / b);  hu : 0 < u
  --> ⊢ Rapid fun y => rexp (-(g * rr y ^ 2)) * (gi_p3 (π / a) * dn u A (y 0) * (gi_p3 (π / b) * dn (1 / b) B (y 1)))
  generalize 1/b = v at *
  --> v : ℝ;  hv : 0 < v;  h : 0 < 1 + g * (u + v)
  --> ⊢ Rapid fun y => rexp (-(g * rr y ^ 2)) * (gi_p3 (π / a) * dn u A (y 0) * (gi_p3 (π / b) * dn v B (y 1)))
  have r1 : Rapid fun r : Space => exp (-(g*‖r‖^2))*dn (u+v) (A-B) r := by
    simp only [dn_g (add_pos hu hv) h]
    --> ⊢ Rapid fun r => gi_p3 (1 / (1 + g * (u + v))) * rexp (-(g * (1 / (1 + g * (u + v))) * ‖A - B‖ ^ 2)) * dn ((u + v) * (1 / (1 + g * (u + v)))) ((1 / (1 + g * (u + v))) • (A - B)) r
    exact (trial_dn (by positivity) _).rapid.const_mul _
  have r2 := (trial_dn (u := u*v/(u+v)) (by positivity) (B+(v/(u+v))•(A-B))).rapid
  --> r2 : Rapid (dn (u * v / (u + v)) (B + (v / (u + v)) • (A - B)))
  refine rapid_eq ((rapid_cm r1 r2 (v/(u+v))).const_mul (gi_p3 (π/a)*gi_p3 (π/b))) fun y => ?_
  --> y : Config 2
  --> ⊢ … = gi_p3 (π / a) * gi_p3 (π / b) * (rexp (-(g * ‖y 0 - y 1‖ ^ 2)) * dn (u + v) (A - B) (y 0 - y 1) * dn (u * v / (u + v)) (B + (v / (u + v)) • (A - B)) (y 1 + (v / (u + v)) • (y 0 - y 1)))
  rw [mul_assoc (exp _), ← dn_cm hu hv, rr]; /-> ⊢ rexp (-(g * ‖y 0 - y 1‖ ^ 2)) * … = gi_p3 (π / a) * gi_p3 (π / b) * (rexp (-(g * ‖y 0 - y 1‖ ^ 2)) * (dn u A (y 0) * dn v B (y 1))) -/ ring

theorem weight_wk (k : ℕ) : Weight fun y : Config 2 => wk k (rr y) := by
  unfold wk rr; /-> ⊢ Weight fun y => if k = 2 then ‖y 0 - y 1‖ else if k = 1 then 1 / ‖y 0 - y 1‖ else if k = 3 then 1 / ‖y 0 - y 1‖ ^ 2 else 1 -/ split_ifs <;> (try simp only [one_div]) <;> fun_prop
theorem weight_wk1 (k : ℕ) (C : Space) : Weight fun x : Space => wk k ‖x-C‖ := by
  unfold wk; /-> ⊢ Weight fun x => if k = 2 then ‖x - C‖ else if k = 1 then 1 / ‖x - C‖ else if k = 3 then 1 / ‖x - C‖ ^ 2 else 1 -/ split_ifs <;> (try simp only [one_div]) <;> fun_prop

def nucl (k : ℕ) : Space := pt (gi_nx k) (gi_ny k) 0
def wt (k : ℕ) (x : Space) : ℝ := if k<6 then wk (k/3+1) ‖x-nucl (k%3)‖ else if k=7 then x 0 else if k=8 then x 1 else if k=9 then x 2 else if k=10 then ‖x‖^2 else 1
theorem weight_wt (k : ℕ) : Weight (wt k) := by
  unfold wt; split_ifs
  --> h✝ : k < 6  ⊢ Weight fun x => wk (k / 3 + 1) ‖x - nucl (k % 3)‖
  · exact weight_wk1 _ _
  --> h✝¹ : ¬k < 6;  h✝ : k = 7  ⊢ Weight fun x => x.ofLp 0
  all_goals fun_prop

theorem dn_wt (k : ℕ) {u : ℝ} (h : 0<u) (x y z : ℝ) : ∫ v, wt k v*dn u (pt x y z) v = gi_av k u x y z := by
  unfold wt gi_av; split_ifs
  --> h✝ : k < 6
  --> ⊢ ∫ (v : Space), wk (k / 3 + 1) ‖v - nucl (k % 3)‖ * dn u (pt x y z) v = gi_W (k / 3 + 1) u (gi_d2 (x - gi_nx (k % 3)) (y - gi_ny (k % 3)) z)
  · rw [dn_W _ h, nucl, pt_d2, sub_zero]
  --> h✝¹ : ¬k < 6;  h✝ : k = 7  ⊢ ∫ (v : Space), v.ofLp 0 * dn u (pt x y z) v = x
  · exact dn_lin h _ 0
  --> h✝² : ¬k < 6;  h✝¹ : ¬k = 7;  h✝ : k = 8  ⊢ ∫ (v : Space), v.ofLp 1 * dn u (pt x y z) v = y
  · exact dn_lin h _ 1
  --> h✝³ : ¬k < 6;  h✝² : ¬k = 7;  h✝¹ : ¬k = 8;  h✝ : k = 9
  --> ⊢ ∫ (v : Space), v.ofLp 2 * dn u (pt x y z) v = z
  · exact dn_lin h _ 2
  --> h✝⁴ : ¬k < 6;  h✝³ : ¬k = 7;  h✝² : ¬k = 8;  h✝¹ : ¬k = 9;  h✝ : k = 10
  --> ⊢ ∫ (v : Space), ‖v‖ ^ 2 * dn u (pt x y z) v = gi_d2 x y z + 3 / 2 * u
  · have := dn_inner h (pt x y z) 0 0
    --> this : ∫ (x_1 : Space), ⟪x_1 - 0, x_1 - 0⟫ * dn u (pt x y z) x_1 = ⟪pt x y z - 0, pt x y z - 0⟫ + 3 / 2 * u
    simp only [sub_zero, real_inner_self_eq_norm_sq] at this
    --> this : ∫ (x_1 : Space), ‖x_1‖ ^ 2 * dn u (pt x y z) x_1 = ‖pt x y z‖ ^ 2 + 3 / 2 * u
    rw [this, nsq]; /-> ⊢ (pt x y z).ofLp 0 ^ 2 + (pt x y z).ofLp 1 ^ 2 + (pt x y z).ofLp 2 ^ 2 + 3 / 2 * u = gi_d2 x y z + 3 / 2 * u -/ simp [pt, gi_d2, sq]
  --> h✝⁴ : ¬k < 6;  h✝³ : ¬k = 7;  h✝² : ¬k = 8;  h✝¹ : ¬k = 9;  h✝ : ¬k = 10
  --> ⊢ ∫ (v : Space), 1 * dn u (pt x y z) v = 1
  · simpa using dn_one h _

theorem gs_kin {a b : ℝ} (ha : 0<a) (hb : 0<b) (x y z p q r : ℝ) :
    form₁ (fun _ => 0) (gs a (pt x y z)) (gs b (pt p q r)) = gi_S a b (gi_d2 (x-p) (y-q) (z-r))*
      (a*b/(a+b)*(3-2*(a*b/(a+b))*gi_d2 (x-p) (y-q) (z-r))) := by
  have d : ∀ a A v k, pd (unit k) (gs a A) v = 2*a*(v k-A k)*-gs a A v := fun a A v k =>
    pd_rad (F := fun s => exp (-s)) (F' := fun s => -exp (-s)) (fun s => by simpa using (hasDerivAt_neg s).exp) a A v k
  have := dn_inner (one_div_pos.2 (add_pos ha hb)) (pt (gi_c a x b p) (gi_c a y b q) (gi_c a z b r)) (pt x y z) (pt p q r)
  --> this : ∫ (x_1 : Space), ⟪x_1 - pt x y z, x_1 - pt p q r⟫ * dn (1 / (a + b)) (pt (gi_c a x b p) (gi_c a y b q) (gi_c a z b r)) x_1 = ⟪pt (gi_c a x b p) (gi_c a y b q) (gi_c a z b r) - pt x y z, pt (gi_c a x b p) (gi_c a y b q) (gi_c a z b r) - pt p q r⟫ + 3 / 2 * (1 / (a + b))
  replace this := congrArg (2*a*b*gi_S a b (gi_d2 (x-p) (y-q) (z-r))*·) this
  --> this : 2 * a * b * gi_S a b (gi_d2 (x - p) (y - q) (z - r)) * … = 2 * a * b * gi_S a b (gi_d2 (x - p) (y - q) (z - r)) * (… + 3 / 2 * (1 / (a + b)))
  simp only [← integral_const_mul] at this
  --> this : ∫ (a_1 : Space), … * (⟪a_1 - pt x y z, a_1 - pt p q r⟫ * dn (1 / (a + b)) … a_1) = …
  convert this using 1
  --> ⊢ … = ∫ (a_1 : Space), 2 * a * b * … * (⟪a_1 - pt x y z, a_1 - pt p q r⟫ * dn (1 / (a + b)) (pt (gi_c a x b p) (gi_c a y b q) (gi_c a z b r)) a_1)
  · unfold form₁; congr 1; funext v
    --> v : Space
    --> ⊢ ∑ k, pd (unit k) (gs a (pt x y z)) v * pd (unit k) (gs b (pt p q r)) v / 2 + (fun x => 0) v * (gs a (pt x y z) v * gs b (pt p q r) v) = … * (⟪v - pt x y z, v - pt p q r⟫ * dn (1 / (a + b)) … v)
    have m := gs_mul ha hb x y z p q r v
    --> m : gs a (pt x y z) v * gs b (pt p q r) v = gi_S a b (gi_d2 (x - p) (y - q) (z - r)) * dn (1 / (a + b)) (pt (gi_c a x b p) (gi_c a y b q) (gi_c a z b r)) v
    simp only [d, Fin.sum_univ_three]
    --> ⊢ 2 * a * (v.ofLp 0 - (pt x y z).ofLp 0) * -gs a (pt x y z) v * (2 * b * (v.ofLp 0 - (pt p q r).ofLp 0) * -gs b (pt p q r) v) / 2 + 2 * a * (v.ofLp 1 - (pt x y z).ofLp 1) * -gs a (pt x y z) v * (2 * b * (v.ofLp 1 - (pt p q r).ofLp 1) * -gs b (pt p q r) v) / 2 + 2 * a * (v.ofLp 2 - (pt x y z).ofLp 2) * -gs a (pt x y z) v * (2 * b * (v.ofLp 2 - (pt p q r).ofLp 2) * -gs b (pt p q r) v) / 2 + 0 * … = …
    linear_combination (norm := skip) 2*a*b*⟪v-pt x y z,v-pt p q r⟫*m
    --> ⊢ … + 2 * a * b * ⟪v - pt x y z, v - pt p q r⟫ * (… * …) - (2 * a * b * gi_S a b (gi_d2 (x - p) (y - q) (z - r)) * (⟪v - pt x y z, v - pt p q r⟫ * dn (1 / (a + b)) (pt (gi_c a x b p) (gi_c a y b q) (gi_c a z b r)) v) + 2 * a * b * ⟪v - pt x y z, v - pt p q r⟫ * (gs a (pt x y z) v * gs b (pt p q r) v)) = 0
    simp only [inn3, PiLp.sub_apply]; ring
  --> ⊢ … = 2 * a * b * gi_S a b (gi_d2 (x - p) (y - q) (z - r)) * (⟪pt (gi_c a x b p) (gi_c a y b q) (gi_c a z b r) - pt x y z, pt (gi_c a x b p) (gi_c a y b q) (gi_c a z b r) - pt p q r⟫ + 3 / 2 * (1 / (a + b)))
  · generalize gi_S _ _ _ = s
    --> s : ℝ  ⊢ s * … = 2 * a * b * s * …
    rw [inn3]; simp [pt, gi_c, gi_d2]; field_simp; /-> ⊢ s * ((a + b) * 3 - a * b * 2 * ((x - p) ^ 2 + (y - q) ^ 2 + (z - r) ^ 2)) = s * (2 * ((a * x + b * p - (a + b) * x) * (a * x + b * p - (a + b) * p) + (a * y + b * q - (a + b) * y) * (a * y + b * q - (a + b) * q) + (a * z + b * r - (a + b) * z) * (a * z + b * r - (a + b) * r)) + (a + b) * 3) -/ ring

end
end LB
end

-- Module Frm
section
namespace LB
set_option maxHeartbeats 200000
open Finset QM Numerics Real
noncomputable section

def TSA : NonUnitalSubalgebra ℝ (Space → ℝ) where
  carrier := {f | Trial f}
  add_mem' {f g} (hf : Trial f) (hg : Trial g) := show Trial fun x => f x+g x by fun_prop
  zero_mem' := Trial.zero
  mul_mem' {f g} (hf : Trial f) (hg : Trial g) := hg.tempered_mul hf.tempered
  smul_mem' c f (hf : Trial f) := hf.const_mul c
def TS : Type := TSA
instance : NonUnitalCommRing TS := inferInstanceAs (NonUnitalCommRing TSA)
instance : Module ℝ TS := inferInstanceAs (Module ℝ TSA)
instance : IsScalarTower ℝ TS TS := inferInstanceAs (IsScalarTower ℝ TSA TSA)
instance : SMulCommClass ℝ TS TS := inferInstanceAs (SMulCommClass ℝ TSA TSA)
def ev (f : TS) : Space → ℝ := Subtype.val f
def mkT (f : Space → ℝ) (h : Trial f) : TS := Subtype.mk f h
theorem ev_mk (f h) : ev (mkT f h) = f := rfl
theorem ev_trial (f : TS) : Trial (ev f) := Subtype.property f
theorem ev_ext {f g : TS} (h : ∀ x, ev f x = ev g x) : f = g := Subtype.ext (funext h)
theorem ev_add (f g : TS) (x) : ev (f+g) x = ev f x+ev g x := rfl
theorem ev_sub (f g : TS) (x) : ev (f-g) x = ev f x-ev g x := rfl
theorem ev_zero (x) : ev 0 x = 0 := rfl
theorem ev_mul (f g : TS) (x) : ev (f*g) x = ev f x*ev g x := rfl
theorem ev_smul (c : ℝ) (f : TS) (x) : ev (c•f) x = c*ev f x := rfl
theorem ev_sum {ι} (s : Finset ι) (f : ι → TS) (x) : ev (∑ i ∈ s, f i) x = ∑ i ∈ s, ev (f i) x :=
  map_sum (⟨⟨fun f => ev f x, rfl⟩, fun _ _ => rfl⟩ : TS →+ ℝ) f s

abbrev BF := TS →ₗ[ℝ] TS →ₗ[ℝ] ℝ
def symBF (b : TS → TS → ℝ) (s : ∀ f g, b f g = b g f) (a : ∀ f g h, b (f+g) h = b f h+b g h)
    (m : ∀ (c : ℝ) f g, b (c•f) g = c*b f g) : BF :=
  LinearMap.mk₂ ℝ b a m (fun f g h => by rw [s, a, s g, s h]) (fun c f g => by rw [s, m, s]; rfl)

def WF (w : Space → ℝ) (hw : Weight w) : BF := symBF (fun f g => ∫ x, w x*(ev f x*ev g x))
  (fun f g => by simp only [mul_comm])
  (fun f g h => by
    have := (ev_trial f).rapid; have := (ev_trial g).rapid; have := (ev_trial h).rapid
    simp only [ev_add, add_mul, mul_add]; exact integral_add (by fun_prop) (by fun_prop))
  (fun c f g => by simp only [ev_smul, ← integral_const_mul]; congr 1; funext x; ring)
def KinF : BF := symBF (fun f g => form₁ (fun _ => 0) (ev f) (ev g)) (fun f g => form₁_comm ..)
  (fun f g h => form₁_add (by fun_prop) (ev_trial f) (ev_trial g) (ev_trial h))
  (fun c f g => form₁_const_mul c)
theorem K2_int {w : Config 2 → ℝ} (hw : Weight w) (f g : TS) : Integrable fun y : Config 2 => w y*(ev f (y 0)*ev g (y 1)) :=
  (hw.mul_rapid ((ev_trial f).rapid.pair (ev_trial g).rapid)).integrable
def K2 (w : Config 2 → ℝ) (hw : Weight w) : BF := LinearMap.mk₂ ℝ (fun f g => ∫ y : Config 2, w y*(ev f (y 0)*ev g (y 1)))
  (fun f g h => by simp only [ev_add, add_mul, mul_add]; /-> ⊢ ∫ (y : Config 2), w y * (ev f (y 0) * ev h (y 1)) + w y * (ev g (y 0) * ev h (y 1)) = (∫ (y : Config 2), w y * (ev f (y 0) * ev h (y 1))) + ∫ (y : Config 2), w y * (ev g (y 0) * ev h (y 1)) -/ exact integral_add (K2_int hw ..) (K2_int hw ..))
  (fun c f g => by simp only [ev_smul, smul_eq_mul, ← integral_const_mul]; congr 1; funext x; /-> x : Config 2  ⊢ w x * (c * ev f (x 0) * ev g (x 1)) = c * (w x * (ev f (x 0) * ev g (x 1))) -/ ring)
  (fun f g h => by simp only [ev_add, add_mul, mul_add]; /-> ⊢ ∫ (y : Config 2), w y * (ev f (y 0) * ev g (y 1)) + w y * (ev f (y 0) * ev h (y 1)) = (∫ (y : Config 2), w y * (ev f (y 0) * ev g (y 1))) + ∫ (y : Config 2), w y * (ev f (y 0) * ev h (y 1)) -/ exact integral_add (K2_int hw ..) (K2_int hw ..))
  (fun c f g => by simp only [ev_smul, smul_eq_mul, ← integral_const_mul]; congr 1; funext x; /-> x : Config 2  ⊢ w x * (ev f (x 0) * (c * ev g (x 1))) = c * (w x * (ev f (x 0) * ev g (x 1))) -/ ring)
theorem K2_ap (w hw f g) : K2 w hw f g = ∫ y : Config 2, w y*(ev f (y 0)*ev g (y 1)) := rfl
def KW (k : ℕ) : BF := K2 _ (weight_wk k)
theorem KW_symm (k f g) : KW k f g = KW k g f := by
  simp only [KW, K2_ap]
  --> ⊢ ∫ (y : Config 2), wk k (rr y) * (ev f (y 0) * ev g (y 1)) = ∫ (y : Config 2), wk k (rr y) * (ev g (y 0) * ev f (y 1))
  rw [← integral_relabel (Equiv.swap (0 : Fin 2) 1)]
  --> ⊢ ∫ (x : Config 2), wk k (rr (x ∘ ⇑(Equiv.swap 0 1))) * (ev f ((x ∘ ⇑(Equiv.swap 0 1)) 0) * ev g ((x ∘ ⇑(Equiv.swap 0 1)) 1)) = …
  congr 1; funext y; /-> y : Config 2  ⊢ wk k (rr (y ∘ ⇑(Equiv.swap 0 1))) * (ev f ((y ∘ ⇑(Equiv.swap 0 1)) 0) * ev g ((y ∘ ⇑(Equiv.swap 0 1)) 1)) = … -/ simp [rr, norm_sub_rev, mul_comm]

def FM (k : ℕ) : BF := if k<11 then WF _ (weight_wt k) else if k=11 then KinF else (2*π)⁻¹•KW 1
theorem FM_wt {k} (h : k<11) (f g) : FM k f g = ∫ x, wt k x*(ev f x*ev g x) := by rw [FM, if_pos h]; /-> ⊢ ((WF (wt k) ⋯) f) g = ∫ (x : Space), wt k x * (ev f x * ev g x) -/ rfl
theorem FM_S (f g) : FM 6 f g = ∫ x, ev f x*ev g x := by rw [FM_wt (by norm_num)]; /-> ⊢ ∫ (x : Space), wt 6 x * (ev f x * ev g x) = ∫ (x : Space), ev f x * ev g x -/ simp [wt]
theorem FM_T (f g) : FM 11 f g = form₁ (fun _ => 0) (ev f) (ev g) := rfl
theorem FM_G (f g) : FM 12 f g = (∫ x, ∫ y, ev f x*ev g y/‖x-y‖)/(2*π) := by
  change (2*π)⁻¹*KW 1 f g = _
  --> ⊢ (2 * π)⁻¹ * ((KW 1) f) g = (∫ (x : Space) (y : Space), ev f x * ev g y / ‖x - y‖) / (2 * π)
  rw [inv_mul_eq_div, KW, K2_ap]; congr 1
  --> ⊢ ∫ (y : Config 2), wk 1 (rr y) * (ev f (y 0) * ev g (y 1)) = ∫ (x : Space) (y : Space), ev f x * ev g y / ‖x - y‖
  rw [← integral_prod _ (Electrostatics.integrable (ev_trial f).rapid (ev_trial g).rapid)]
  --> ⊢ … = ∫ (z : Space × Space), ev f z.1 * ev g z.2 / ‖z.1 - z.2‖ ∂volume.prod volume
  refine Eq.trans ?_ ((volume_preserving_finTwoArrow Space).integral_comp' _)
  --> ⊢ … = ∫ (x : Fin 2 → Space), ev f (MeasurableEquiv.finTwoArrow x).1 * ev g (MeasurableEquiv.finTwoArrow x).2 / ‖(MeasurableEquiv.finTwoArrow x).1 - (MeasurableEquiv.finTwoArrow x).2‖
  congr 1; funext y; simp [wk, rr]; /-> y : Config 2  ⊢ ‖y 0 - y 1‖⁻¹ * (ev f (y 0) * ev g (y 1)) = ev f (y 0) * ev g (y 1) / ‖y 0 - y 1‖ -/ ring
theorem FM_symm (k f g) : FM k f g = FM k g f := by
  by_cases h : k<11
  --> h : k < 11
  · simp only [FM_wt h, mul_comm]
  --> h : ¬k < 11
  rw [FM, if_neg h]; split_ifs
  --> h✝ : k = 11  ⊢ (KinF f) g = (KinF g) f
  · exact form₁_comm ..
  --> h✝ : ¬k = 11  ⊢ (((2 * π)⁻¹ • KW 1) f) g = (((2 * π)⁻¹ • KW 1) g) f
  · simp only [LinearMap.smul_apply, KW_symm 1 f]

def GS (a x y z : ℝ) : TS := if h : 0<a then mkT _ (trial_gs h (pt x y z)) else 0
def DN (u x y z : ℝ) : TS := if h : 0<u then mkT _ (trial_dn h (pt x y z)) else 0
theorem ev_GS {a} (h : 0<a) (x y z) : ev (GS a x y z) = gs a (pt x y z) := by rw [GS, dif_pos h]; /-> ⊢ ev (mkT (gs a (pt x y z)) ⋯) = gs a (pt x y z) -/ rfl
theorem ev_DN {a} (h : 0<a) (x y z) : ev (DN a x y z) = dn a (pt x y z) := by rw [DN, dif_pos h]; /-> ⊢ ev (mkT (dn a (pt x y z)) ⋯) = dn a (pt x y z) -/ rfl
theorem GS_mul {a b : ℝ} (ha : 0<a) (hb : 0<b) (x y z p q r : ℝ) :
    GS a x y z*GS b p q r = gi_S a b (gi_d2 (x-p) (y-q) (z-r))•DN (1/(a+b)) (gi_c a x b p) (gi_c a y b q) (gi_c a z b r) :=
  ev_ext fun v => by rw [ev_mul, ev_smul, ev_GS ha, ev_GS hb, ev_DN (by positivity), gs_mul ha hb]
theorem KW_DN (k) {u v : ℝ} (hu : 0<u) (hv : 0<v) (x y z p q r : ℝ) :
    KW k (DN u x y z) (DN v p q r) = gi_W k (u+v) (gi_d2 (x-p) (y-q) (z-r)) := by
  rw [KW, K2_ap, ev_DN hu, ev_DN hv, dn_two0 k hu hv, pt_d2]
theorem FM_GS (k) {a b : ℝ} (ha : 0<a) (hb : 0<b) (x y z p q r : ℝ) :
    FM k (GS a x y z) (GS b p q r) = gi_one k a x y z b p q r := by
  simp only [gi_one]; split_ifs with h h2
  --> h : k < 11
  --> ⊢ ((FM k) (GS a x y z)) (GS b p q r) = gi_S a b (gi_d2 (x - p) (y - q) (z - r)) * gi_av k (1 / (a + b)) (gi_c a x b p) (gi_c a y b q) (gi_c a z b r)
  · rw [FM_wt h, ev_GS ha, ev_GS hb, ← dn_wt k (by positivity), ← integral_const_mul]
    --> ⊢ ∫ (x_1 : Space), wt k x_1 * (gs a (pt x y z) x_1 * gs b (pt p q r) x_1) = ∫ (a_1 : Space), … * (wt k a_1 * dn (1 / (a + b)) (pt (gi_c a x b p) (gi_c a y b q) (gi_c a z b r)) a_1)
    congr 1; funext v; rw [gs_mul ha hb]; /-> v : Space  ⊢ wt k v * (… * dn (1 / (a + b)) … v) = gi_S a b (gi_d2 (x - p) (y - q) (z - r)) * (wt k v * dn (1 / (a + b)) (pt (gi_c a x b p) (gi_c a y b q) (gi_c a z b r)) v) -/ ring
  --> h : ¬k < 11;  h2 : k = 11
  --> ⊢ ((FM k) (GS a x y z)) (GS b p q r) = gi_S a b (gi_d2 (x - p) (y - q) (z - r)) * (a * b / (a + b) * (3 - 2 * (a * b / (a + b)) * gi_d2 (x - p) (y - q) (z - r)))
  · rw [h2, FM_T, ev_GS ha, ev_GS hb, gs_kin ha hb]
  --> h : ¬k < 11;  h2 : ¬k = 11
  --> ⊢ ((FM k) (GS a x y z)) (GS b p q r) = gi_p3 (π / a) * gi_p3 (π / b) * gi_W 1 (1 / a + 1 / b) (gi_d2 (x - p) (y - q) (z - r)) / (2 * π)
  · have e : ∀ {a}, 0<a → ∀ x y z, GS a x y z = gi_p3 (π/a)•DN (1/a) x y z := fun h x y z =>
      ev_ext fun v => by rw [ev_smul, ev_GS h, ev_DN (by positivity), gs_dn h]
    rw [FM, if_neg h, if_neg h2, e ha, e hb]
    --> ⊢ (((2 * π)⁻¹ • KW 1) (gi_p3 (π / a) • DN (1 / a) x y z)) (gi_p3 (π / b) • DN (1 / b) p q r) = …
    simp only [LinearMap.smul_apply, map_smul, smul_eq_mul, KW_DN 1 (one_div_pos.2 ha) (one_div_pos.2 hb)]; /-> ⊢ gi_p3 (π / b) * (gi_p3 (π / a) * ((2 * π)⁻¹ * …)) = gi_p3 (π / a) * gi_p3 (π / b) * gi_W 1 (1 / a + 1 / b) (gi_d2 (x - p) (y - q) (z - r)) / (2 * π) -/ ring

theorem d2_neg (x y z : ℝ) : gi_d2 x y (-z) = gi_d2 x y z := by unfold gi_d2; /-> ⊢ x * x + y * y + -z * -z = x * x + y * y + z * z -/ ring
theorem d2_neg2 (x y z r : ℝ) : gi_d2 x y (-z- -r) = gi_d2 x y (z-r) := by unfold gi_d2; /-> ⊢ x * x + y * y + (-z - -r) * (-z - -r) = x * x + y * y + (z - r) * (z - r) -/ ring
theorem c_neg (a z b r : ℝ) : gi_c a (-z) b (-r) = -gi_c a z b r := by unfold gi_c; ring
theorem one_neg (k) (a x y z b p q r : ℝ) :
    gi_one k a x y (-z) b p q (-r) = (-1)^(if k=9 then 1 else 0)*gi_one k a x y z b p q r := by
  by_cases h : k=9
  --> h : k = 9
  · simp only [gi_one, d2_neg2, c_neg]; simp [h, gi_av]
  --> h : ¬k = 9
  · simp only [gi_one, d2_neg2, c_neg, gi_av, if_neg h, d2_neg, pow_zero, one_mul]

theorem GS_mir (a x y z : ℝ) (v : Space) : ev (GS a x y z) (mir v) = ev (GS a x y (-z)) v := by
  by_cases h : 0<a
  --> h : 0 < a
  · simp only [ev_GS h, gs, nsq, PiLp.sub_apply, mir_apply]; congr 3; simp [pt]; /-> ⊢ (-v.ofLp 2 - z) ^ 2 = (v.ofLp 2 + z) ^ 2 -/ ring
  --> h : ¬0 < a
  · simp only [GS, dif_neg h, ev_zero]

theorem BF_sums {ι κ} (B : BF) (s : Finset ι) (t : Finset κ) (c : ι → ℝ) (d : κ → ℝ) (f : ι → TS) (g : κ → TS) :
    B (∑ i ∈ s, c i•f i) (∑ j ∈ t, d j•g j) = ∑ i ∈ s, c i*∑ j ∈ t, B (f i) (g j)*d j := by
  rw [map_sum B, LinearMap.sum_apply]
  --> ⊢ ∑ d_1 ∈ s, (B (c d_1 • f d_1)) (∑ j ∈ t, d j • g j) = ∑ i ∈ s, c i * ∑ j ∈ t, (B (f i)) (g j) * d j
  simp only [map_smul, LinearMap.smul_apply, smul_eq_mul]
  --> ⊢ ∑ x ∈ s, c x * (B (f x)) (∑ j ∈ t, d j • g j) = ∑ i ∈ s, c i * ∑ j ∈ t, (B (f i)) (g j) * d j
  simp only [map_sum, map_smul, smul_eq_mul, mul_comm (d _)]
end
end LB
end

-- Module OBA
section
namespace LB
set_option maxHeartbeats 400000
open Finset QM Numerics Real
noncomputable section

lemma ob_h1 (r f : TS) : 2*FM 6 r f - FM 12 r r ≤ FM 11 f f := by
  rw [FM_S, FM_G, FM_T]; /-> ⊢ (2 * ∫ (x : Space), ev r x * ev f x) - (∫ (x : Space) (y : Space), ev r x * ev r y / ‖x - y‖) / (2 * π) ≤ form₁ (fun x => 0) (ev f) (ev f) -/ exact tinv (ev_trial r).rapid (ev_trial f)

lemma FM_V {A} (h : A<3) (f g : TS) : FM A f g = ∫ x, 1/‖x-nucl A‖*(ev f x*ev g x) := by
  rw [FM_wt (by omega)]; /-> ⊢ ∫ (x : Space), wt A x * (ev f x * ev g x) = ∫ (x : Space), 1 / ‖x - nucl A‖ * (ev f x * ev g x) -/ interval_cases A <;> simp [wt, wk]

lemma wt_int (k) (f g : TS) : Integrable fun x => wt k x*(ev f x*ev g x) := by
  have := weight_wt k; have := (ev_trial f).rapid; have := (ev_trial g).rapid
  --> this✝¹ : Weight (wt k);  this✝ : Rapid (ev f);  this : Rapid (ev g)
  fun_prop

lemma ob_h2 {A} (h : A<3) (s f : TS) : 2*FM 6 s f - FM (A+3) s s ≤ FM A f f := by
  rw [FM_wt (k:=6) (by omega), FM_wt (k:=A+3) (by omega), FM_wt (k:=A) (by omega), ← integral_const_mul,
    ← integral_sub ((wt_int _ _ _).const_mul _) (wt_int _ _ _)]
  --> ⊢ ∫ (a : Space), 2 * (wt 6 a * (ev s a * ev f a)) - wt (A + 3) a * (ev s a * ev s a) ≤ ∫ (x : Space), wt A x * (ev f x * ev f x)
  refine integral_mono_ae (((wt_int _ _ _).const_mul _).sub (wt_int _ _ _)) (wt_int _ _ _) ?_
  --> ⊢ (fun a => …) ≤ᵐ[volume] fun x => wt A x * (ev f x * ev f x)
  filter_upwards [Measure.ae_ne volume (nucl A)] with x hx
  --> x : Space;  hx : x ≠ nucl A
  --> ⊢ 2 * (wt 6 x * (ev s x * ev f x)) - wt (A + 3) x * (ev s x * ev s x) ≤ wt A x * (ev f x * ev f x)
  have h0 : 0 < ‖x-nucl A‖ := norm_pos_iff.2 (sub_ne_zero.2 hx)
  have e1 : wt 6 x = 1 := by simp [wt]
  have e2 : wt (A+3) x = ‖x-nucl A‖ := by interval_cases A <;> simp [wt, wk]
  have e3 : wt A x = 1/‖x-nucl A‖ := by interval_cases A <;> simp [wt, wk]
  rw [e1, e2, e3, one_div_mul_eq_div, le_div_iff₀ h0]
  --> ⊢ (2 * (1 * (ev s x * ev f x)) - ‖x - nucl A‖ * (ev s x * ev s x)) * ‖x - nucl A‖ ≤ ev f x * ev f x
  nlinarith [sq_nonneg (ev f x-‖x-nucl A‖*ev s x)]

def hyZ (A : ℕ) : ℝ := if A=0 then 4.5/0.4011 else 1.2/0.1498
lemma hyZ_pos (A) : 0 < hyZ A := by unfold hyZ; /-> ⊢ 0 < if A = 0 then 4.5 / 0.4011 else 1.2 / 0.1498 -/ split <;> norm_num
def hyS (A : ℕ) := hydrogenShells (if A=0 then 6 else 4)
lemma hyS_le {A q} (h : q ∈ hyS A) : q.2.1.natAbs ≤ q.1 := by
  unfold hyS hydrogenShells at h; /-> h : q ∈ {q ∈ range (if A = 0 then 6 else 4) ×ˢ Icc (-↑(if A = 0 then 6 else 4)) ↑(if A = 0 then 6 else 4) ×ˢ range (if A = 0 then 6 else 4) | q.2.1.natAbs ≤ q.1 ∧ q.2.2 + q.1 < if A = 0 then 6 else 4} -/ exact (mem_filter.1 h).2.1
def hyT (A : ℕ) (q : hyS A) : TS := mkT _ (trial_hyd (hyZ_pos A) (nucl A) q.2)

lemma ob_h3 {A} (h : A<3) (f : TS) (o : ∀ q, FM 6 (hyT A q) f = 0) :
    bohrLevel (hyZ A) (if A=0 then 6 else 4)*FM 6 f f ≤ FM 11 f f - hyZ A*FM A f f := by
  rw [FM_S, FM_T, FM_V h]
  --> ⊢ … * ∫ (x : Space), ev f x * ev f x ≤ form₁ (fun x => 0) (ev f) (ev f) - hyZ A * ∫ (x : Space), 1 / ‖x - nucl A‖ * (ev f x * ev f x)
  refine hyd (hyZ_pos A) _ _ (ev_trial f) fun q hq => ?_
  --> q : ℕ × ℤ × ℕ;  hq : q ∈ hydrogenShells (if A = 0 then 6 else 4)
  --> ⊢ ∫ (x : Space), hydrogenState (hyZ A) q (x - nucl A) * ev f x = 0
  have := o ⟨q, hq⟩
  --> this : ((FM 6) (hyT A ⟨q, hq⟩)) f = 0
  rwa [FM_S, hyT, ev_mk] at this

lemma S_nonneg (f : TS) : 0 ≤ FM 6 f f := by
  rw [FM_S]; /-> ⊢ 0 ≤ ∫ (x : Space), ev f x * ev f x -/ exact integral_nonneg fun x => mul_self_nonneg _

def PB (b : ℕ) : BF := ob_t b • FM 11 + ob_v b • FM b + ob_e b • FM 6
lemma PB_ap (b f g) : PB b f g = ob_t b*FM 11 f g + ob_v b*FM b f g + ob_e b*FM 6 f g := rfl
def cst (b : ℕ) (x y x' y' : TS) : ℝ :=
  PB b x x' - ob_c b*FM 6 x y' + (ob_r b*FM (ob_k b) y y' - ob_c b*FM 6 y x')
def H1 (u : TS) : ℝ := FM 11 u u - 4*FM 0 u u - FM 1 u u - FM 2 u u + 0.9*FM 6 u u

lemma ob_key (u F : TS) (x y : ℕ → TS) (hx : x 3 = ∑ A ∈ range 3, ob_t A • x A)
    (hy : y 3 = F + ∑ A ∈ range 3, (y A - ob_e A • x A))
    (o : ∀ A<3, ∀ q, FM 6 (hyT A q) (u - x A) = 0) :
    2*FM 6 F u - ∑ b ∈ range 4, cst b (x b) (y b) (x b) (y b) ≤ H1 u := by
  have a0 := ob_h3 (A:=0) (by omega) _ (o 0 (by omega))
  --> a0 : bohrLevel (hyZ 0) (if 0 = 0 then 6 else 4) * ((FM 6) (u - x 0)) (u - x 0) ≤ ((FM 11) (u - x 0)) (u - x 0) - hyZ 0 * ((FM 0) (u - x 0)) (u - x 0)
  have a1 := ob_h3 (A:=1) (by omega) _ (o 1 (by omega))
  --> a1 : bohrLevel (hyZ 1) (if 1 = 0 then 6 else 4) * ((FM 6) (u - x 1)) (u - x 1) ≤ ((FM 11) (u - x 1)) (u - x 1) - hyZ 1 * ((FM 1) (u - x 1)) (u - x 1)
  have a2 := ob_h3 (A:=2) (by omega) _ (o 2 (by omega))
  --> a2 : bohrLevel (hyZ 2) (if 2 = 0 then 6 else 4) * ((FM 6) (u - x 2)) (u - x 2) ≤ ((FM 11) (u - x 2)) (u - x 2) - hyZ 2 * ((FM 2) (u - x 2)) (u - x 2)
  have n0 := S_nonneg (u - x 0)
  --> n0 : 0 ≤ ((FM 6) (u - x 0)) (u - x 0)
  have n1 := S_nonneg (u - x 1)
  --> n1 : 0 ≤ ((FM 6) (u - x 1)) (u - x 1)
  have n2 := S_nonneg (u - x 2)
  --> n2 : 0 ≤ ((FM 6) (u - x 2)) (u - x 2)
  have b0 := ob_h2 (A:=0) (by omega) (-y 0) ((1/2:ℝ) • u - (9/2:ℝ) • x 0)
  --> b0 : 2 * ((FM 6) (-y 0)) ((1 / 2) • u - (9 / 2) • x 0) - ((FM (0 + 3)) (-y 0)) (-y 0) ≤ ((FM 0) ((1 / 2) • u - (9 / 2) • x 0)) ((1 / 2) • u - (9 / 2) • x 0)
  have b1 := ob_h2 (A:=1) (by omega) (-y 1) ((1/5:ℝ) • u - (6/5:ℝ) • x 1)
  --> b1 : 2 * ((FM 6) (-y 1)) ((1 / 5) • u - (6 / 5) • x 1) - ((FM (1 + 3)) (-y 1)) (-y 1) ≤ ((FM 1) ((1 / 5) • u - (6 / 5) • x 1)) ((1 / 5) • u - (6 / 5) • x 1)
  have b2 := ob_h2 (A:=2) (by omega) (-y 2) ((1/5:ℝ) • u - (6/5:ℝ) • x 2)
  --> b2 : 2 * ((FM 6) (-y 2)) ((1 / 5) • u - (6 / 5) • x 2) - ((FM (2 + 3)) (-y 2)) (-y 2) ≤ ((FM 2) ((1 / 5) • u - (6 / 5) • x 2)) ((1 / 5) • u - (6 / 5) • x 2)
  have c := ob_h1 (y 3) ((2993/10000:ℝ) • u + x 3)
  --> c : 2 * ((FM 6) (y 3)) ((2993 / 10000) • u + x 3) - ((FM 12) (y 3)) (y 3) ≤ ((FM 11) ((2993 / 10000) • u + x 3)) ((2993 / 10000) • u + x 3)
  have d := congrArg (fun f => FM 11 f u) hx
  --> d : ((FM 11) (x 3)) u = ((FM 11) (∑ A ∈ range 3, ob_t A • x A)) u
  have e := congrArg (fun f => FM 6 f u) hy
  --> e : ((FM 6) (y 3)) u = ((FM 6) (F + ∑ A ∈ range 3, (y A - ob_e A • x A))) u
  have s1 : ∀ k b, FM k u (x b) = FM k (x b) u := fun k b => FM_symm _ _ _
  have s2 : ∀ b, FM 6 (x b) (y b) = FM 6 (y b) (x b) := fun b => FM_symm _ _ _
  simp only [sum_range_succ, sum_range_zero, zero_add, cst, PB_ap, H1, map_sub, map_add, map_neg, map_smul, LinearMap.sub_apply,
    LinearMap.add_apply, LinearMap.neg_apply, LinearMap.smul_apply, smul_eq_mul, s1, s2] at a0 a1 a2 n0 n1 n2 b0 b1 b2 c d e ⊢
  --> a0 : bohrLevel (hyZ 0) (if True then 6 else 4) * (((FM 6) u) u - ((FM 6) (x 0)) u - (((FM 6) (x 0)) u - ((FM 6) (x 0)) (x 0))) ≤ ((FM 11) u) u - ((FM 11) (x 0)) u - (((FM 11) (x 0)) u - ((FM 11) (x 0)) (x 0)) - hyZ 0 * (((FM 0) u) u - ((FM 0) (x 0)) u - (((FM 0) (x 0)) u - ((FM 0) (x 0)) (x 0)))
  --> a1 : … * (((FM 6) u) u - ((FM 6) (x 1)) u - (((FM 6) (x 1)) u - ((FM 6) (x 1)) (x 1))) ≤ ((FM 11) u) u - ((FM 11) (x 1)) u - (((FM 11) (x 1)) u - ((FM 11) (x 1)) (x 1)) - hyZ 1 * (((FM 1) u) u - ((FM 1) (x 1)) u - (((FM 1) (x 1)) u - ((FM 1) (x 1)) (x 1)))
  --> a2 : … * (((FM 6) u) u - ((FM 6) (x 2)) u - (((FM 6) (x 2)) u - ((FM 6) (x 2)) (x 2))) ≤ ((FM 11) u) u - ((FM 11) (x 2)) u - (((FM 11) (x 2)) u - ((FM 11) (x 2)) (x 2)) - hyZ 2 * (((FM 2) u) u - ((FM 2) (x 2)) u - (((FM 2) (x 2)) u - ((FM 2) (x 2)) (x 2)))
  --> n0 : 0 ≤ ((FM 6) u) u - ((FM 6) (x 0)) u - (((FM 6) (x 0)) u - ((FM 6) (x 0)) (x 0))
  --> n1 : 0 ≤ ((FM 6) u) u - ((FM 6) (x 1)) u - (((FM 6) (x 1)) u - ((FM 6) (x 1)) (x 1))
  --> n2 : 0 ≤ ((FM 6) u) u - ((FM 6) (x 2)) u - (((FM 6) (x 2)) u - ((FM 6) (x 2)) (x 2))
  --> b0 : 2 * (1 / 2 * -((FM 6) (y 0)) u - 9 / 2 * -((FM 6) (y 0)) (x 0)) - - -((FM 3) (y 0)) (y 0) ≤ 1 / 2 * (1 / 2 * ((FM 0) u) u - 9 / 2 * ((FM 0) (x 0)) u) - 9 / 2 * (1 / 2 * ((FM 0) (x 0)) u - 9 / 2 * ((FM 0) (x 0)) (x 0))
  --> b1 : 2 * (1 / 5 * -((FM 6) (y 1)) u - 6 / 5 * -((FM 6) (y 1)) (x 1)) - - -((FM (1 + 3)) (y 1)) (y 1) ≤ 1 / 5 * (1 / 5 * ((FM 1) u) u - 6 / 5 * ((FM 1) (x 1)) u) - 6 / 5 * (1 / 5 * ((FM 1) (x 1)) u - 6 / 5 * ((FM 1) (x 1)) (x 1))
  --> b2 : 2 * (1 / 5 * -((FM 6) (y 2)) u - 6 / 5 * -((FM 6) (y 2)) (x 2)) - - -((FM (2 + 3)) (y 2)) (y 2) ≤ 1 / 5 * (1 / 5 * ((FM 2) u) u - 6 / 5 * ((FM 2) (x 2)) u) - 6 / 5 * (1 / 5 * ((FM 2) (x 2)) u - 6 / 5 * ((FM 2) (x 2)) (x 2))
  --> c : 2 * (2993 / 10000 * ((FM 6) (y 3)) u + ((FM 6) (y 3)) (x 3)) - ((FM 12) (y 3)) (y 3) ≤ 2993 / 10000 * (2993 / 10000 * ((FM 11) u) u + ((FM 11) (x 3)) u) + (2993 / 10000 * ((FM 11) (x 3)) u + ((FM 11) (x 3)) (x 3))
  --> d : ((FM 11) (x 3)) u = ob_t 0 * ((FM 11) (x 0)) u + ob_t 1 * ((FM 11) (x 1)) u + ob_t 2 * ((FM 11) (x 2)) u
  --> e : ((FM 6) (y 3)) u = ((FM 6) F) u + (((FM 6) (y 0)) u - ob_e 0 * ((FM 6) (x 0)) u + (((FM 6) (y 1)) u - ob_e 1 * ((FM 6) (x 1)) u) + (((FM 6) (y 2)) u - ob_e 2 * ((FM 6) (x 2)) u))
  --> ⊢ (long)
  clear o hx hy s1 s2
  norm_num only [ob_t, ob_v, ob_e, ob_c, ob_r, ob_k, hyZ, bohrLevel, if_true, if_false] at a0 a1 a2 b0 b1 b2 d e ⊢
  --> a0 : -(112500000 / 87590881) * … ≤ … - 15000 / 1337 * …
  --> a1 : -(720000 / 561001) * … ≤ … - 6000 / 749 * …;  a2 : -(720000 / 561001) * … ≤ … - 6000 / 749 * …
  --> b1 : … - - -((FM 4) (y 1)) (y 1) ≤ …;  b2 : … - - -((FM 5) (y 2)) (y 2) ≤ …
  --> d : ((FM 11) (x 3)) u = 4011 / 10000 * ((FM 11) (x 0)) u + 749 / 5000 * ((FM 11) (x 1)) u + 749 / 5000 * ((FM 11) (x 2)) u
  --> e : ((FM 6) (y 3)) u = ((FM 6) F) u + (((FM 6) (y 0)) u - 5154873 / 10000000 * ((FM 6) (x 0)) u + (((FM 6) (y 1)) u - 3845127 / 20000000 * ((FM 6) (x 1)) u) + (((FM 6) (y 2)) u - 3845127 / 20000000 * ((FM 6) (x 2)) u))
  --> ⊢ (long)
  linarith

lemma BF_ss (B : BF) (n) (z : ℕ → ℝ) (f g : ℕ → TS) :
    B (∑ i ∈ range n, z i • f i) (∑ i ∈ range n, z i • g i) = ∑ i ∈ range n, ∑ j ∈ range n, z i*B (f i) (g j)*z j := by
  rw [BF_sums]; /-> ⊢ ∑ i ∈ range n, z i * ∑ j ∈ range n, (B (f i)) (g j) * z j = … -/ simp only [mul_sum, mul_assoc]

theorem one_body {L : ℕ} (e : ℕ → TS) (X Y : ℕ → ℕ → TS) (Φ Q : ℕ → ℕ → ℝ) {δ : ℝ} (hδ : 0 < δ)
    (hx : ∀ j<L+151, X 3 j = ∑ A ∈ range 3, ob_t A • X A j)
    (hy : ∀ j<L+151, Y 3 j = ∑ k ∈ range L, Φ k j • e k + ∑ A ∈ range 3, (Y A j - ob_e A • X A j))
    (C : ℕ → ℕ → ℝ) (hC : ∀ i<L+151, ∀ j<L+151, C i j = ∑ b ∈ range 4, cst b (X b i) (Y b i) (X b j) (Y b j))
    (ok : PSD (range (L+151)) fun i j => (if i<L then Φ i j else 0) + (if j<L then Φ j i else 0) - C i j
      - (if i<L then if j<L then Q i j else 0 else 0) - if i=j then δ else 0) (u : TS) :
    ∑ i ∈ range L, ∑ j ∈ range L, Q i j*(FM 6 (e i) u*FM 6 (e j) u) ≤ H1 u := by
  set n := L+151 with hn
  have hL : L ≤ n := by omega
  have key : ∀ (u : TS) (z : ℕ → ℝ), (∀ k<L, z k = FM 6 (e k) u) →
      (∀ A<3, ∀ q, FM 6 (hyT A q) (∑ j ∈ range n, z j • X A j) = FM 6 (hyT A q) u) →
      ∑ i ∈ range L, ∑ j ∈ range L, Q i j*(FM 6 (e i) u*FM 6 (e j) u) + ∑ i ∈ range n, δ*z i^2 ≤ H1 u := by
    intro u z hz ho
    --> z : ℕ → ℝ;  hz : ∀ k < L, z k = ((FM 6) (e k)) u
    --> ho : ∀ A < 3, ∀ (q : ↥(hyS A)), ((FM 6) (hyT A q)) (∑ j ∈ range n, z j • X A j) = ((FM 6) (hyT A q)) u
    have k1 := ob_key u (∑ j ∈ range n, z j • ∑ k ∈ range L, Φ k j • e k) (fun b => ∑ j ∈ range n, z j • X b j)
      (fun b => ∑ j ∈ range n, z j • Y b j) (by
        --> ⊢ ∑ j ∈ range n, z j • X 3 j = ∑ A ∈ range 3, ob_t A • ∑ j ∈ range n, z j • X A j
        simp only [smul_sum]; rw [sum_comm]
        --> ⊢ ∑ j ∈ range n, z j • X 3 j = ∑ y ∈ range n, ∑ x ∈ range 3, ob_t x • z y • X x y
        refine sum_congr rfl fun j hj => ?_
        --> j : ℕ;  hj : j ∈ range n  ⊢ z j • X 3 j = ∑ x ∈ range 3, ob_t x • z j • X x j
        rw [hx j (mem_range.1 hj), smul_sum]; exact sum_congr rfl fun _ _ => smul_comm _ _ _) (by
        --> ⊢ ∑ j ∈ range n, z j • Y 3 j = ∑ j ∈ range n, z j • ∑ k ∈ range L, Φ k j • e k + ∑ A ∈ range 3, (∑ j ∈ range n, z j • Y A j - ob_e A • ∑ j ∈ range n, z j • X A j)
        simp only [smul_sum (s:=range n), ← sum_sub_distrib]; rw [sum_comm (s:=range 3), ← sum_add_distrib]
        --> ⊢ ∑ j ∈ range n, z j • Y 3 j = ∑ x ∈ range n, (z x • ∑ k ∈ range L, Φ k x • e k + ∑ x_1 ∈ range 3, (z x • Y x_1 x - ob_e x_1 • z x • X x_1 x))
        refine sum_congr rfl fun j hj => ?_
        --> j : ℕ;  hj : j ∈ range n
        --> ⊢ z j • Y 3 j = z j • ∑ k ∈ range L, Φ k j • e k + ∑ x ∈ range 3, (z j • Y x j - ob_e x • z j • X x j)
        rw [hy j (mem_range.1 hj), smul_add, smul_sum (s:=range 3)]; congr 1
        --> ⊢ ∑ x ∈ range 3, z j • (Y x j - ob_e x • X x j) = ∑ x ∈ range 3, (z j • Y x j - ob_e x • z j • X x j)
        exact sum_congr rfl fun _ _ => by module) (fun A hA q => by rw [map_sub, ho A hA, sub_self])
    --> k1 : 2 * ((FM 6) (∑ j ∈ range n, z j • ∑ k ∈ range L, Φ k j • e k)) u - ∑ b ∈ range 4, cst b (∑ j ∈ range n, z j • X b j) (∑ j ∈ range n, z j • Y b j) (∑ j ∈ range n, z j • X b j) (∑ j ∈ range n, z j • Y b j) ≤ H1 u
    have k2 := ok z
    have e1 : FM 6 (∑ j ∈ range n, z j • ∑ k ∈ range L, Φ k j • e k) u =
        ∑ i ∈ range n, ∑ j ∈ range n, z i*(if i<L then Φ i j else 0)*z j := by
      simp only [map_sum, map_smul, LinearMap.sum_apply, LinearMap.smul_apply, smul_eq_mul]
      --> ⊢ ∑ x ∈ range n, z x * ∑ x_1 ∈ range L, Φ x_1 x * ((FM 6) (e x_1)) u = …
      rw [sum_comm]; refine rcongr fun j _ => ?_
      --> j : ℕ;  x✝ : j < n
      --> ⊢ z j * ∑ x ∈ range L, Φ x j * ((FM 6) (e x)) u = ∑ x ∈ range n, (z x * if x < L then Φ x j else 0) * z j
      simp only [mul_ite, ite_mul, mul_zero, zero_mul, rif hL, mul_sum]
      --> ⊢ ∑ i ∈ range L, z j * (Φ i j * ((FM 6) (e i)) u) = ∑ i ∈ range L, z i * Φ i j * z j
      exact rcongr fun k hk => by rw [hz k hk]; /-> k : ℕ;  hk : k < L  ⊢ z j * (Φ k j * ((FM 6) (e k)) u) = ((FM 6) (e k)) u * Φ k j * z j -/ ring
    have e2 : ∑ i ∈ range n, ∑ j ∈ range n, z i*(if j<L then Φ j i else 0)*z j =
        ∑ i ∈ range n, ∑ j ∈ range n, z i*(if i<L then Φ i j else 0)*z j := by
      rw [sum_comm]; /-> ⊢ ∑ y ∈ range n, ∑ x ∈ range n, (z x * if y < L then Φ y x else 0) * z y = … -/ exact rcongr fun i _ => rcongr fun j _ => by ring
    have e3 : ∑ b ∈ range 4, cst b (∑ j ∈ range n, z j • X b j) (∑ j ∈ range n, z j • Y b j)
        (∑ j ∈ range n, z j • X b j) (∑ j ∈ range n, z j • Y b j) = ∑ i ∈ range n, ∑ j ∈ range n, z i*C i j*z j := by
      simp only [cst, BF_ss, mul_sum, ← sum_sub_distrib, ← sum_add_distrib]
      --> ⊢ ∑ b ∈ range 4, ∑ x ∈ range n, ∑ x_1 ∈ range n, (z x * ((PB b) (X b x)) (X b x_1) * z x_1 - ob_c b * (z x * ((FM 6) (X b x)) (Y b x_1) * z x_1) + (ob_r b * (z x * ((FM (ob_k b)) (Y b x)) (Y b x_1) * z x_1) - ob_c b * (z x * ((FM 6) (Y b x)) (X b x_1) * z x_1))) = …
      rw [sum_comm]; refine rcongr fun i hi => ?_
      --> i : ℕ;  hi : i < n
      --> ⊢ ∑ x ∈ range 4, ∑ x_1 ∈ range n, (z i * ((PB x) (X x i)) (X x x_1) * z x_1 - ob_c x * (z i * ((FM 6) (X x i)) (Y x x_1) * z x_1) + (ob_r x * (z i * ((FM (ob_k x)) (Y x i)) (Y x x_1) * z x_1) - ob_c x * (z i * ((FM 6) (Y x i)) (X x x_1) * z x_1))) = ∑ j ∈ range n, z i * C i j * z j
      rw [sum_comm]; refine rcongr fun j hj => ?_
      --> j : ℕ;  hj : j < n
      --> ⊢ ∑ x ∈ range 4, (z i * ((PB x) (X x i)) (X x j) * z j - ob_c x * (z i * ((FM 6) (X x i)) (Y x j) * z j) + (ob_r x * (z i * ((FM (ob_k x)) (Y x i)) (Y x j) * z j) - ob_c x * (z i * ((FM 6) (Y x i)) (X x j) * z j))) = z i * C i j * z j
      rw [hC i hi j hj, mul_sum, sum_mul]; /-> ⊢ … = ∑ i_1 ∈ range 4, z i * cst i_1 (X i_1 i) (Y i_1 i) (X i_1 j) (Y i_1 j) * z j -/ exact rcongr fun b _ => by unfold cst; /-> b : ℕ;  x✝ : b < 4  ⊢ z i * ((PB b) (X b i)) (X b j) * z j - ob_c b * (z i * ((FM 6) (X b i)) (Y b j) * z j) + (ob_r b * (z i * ((FM (ob_k b)) (Y b i)) (Y b j) * z j) - ob_c b * (z i * ((FM 6) (Y b i)) (X b j) * z j)) = z i * (((PB b) (X b i)) (X b j) - ob_c b * ((FM 6) (X b i)) (Y b j) + (ob_r b * ((FM (ob_k b)) (Y b i)) (Y b j) - ob_c b * ((FM 6) (Y b i)) (X b j))) * z j -/ ring
    have e4 : ∑ i ∈ range n, ∑ j ∈ range n, z i*(if i<L then if j<L then Q i j else 0 else 0)*z j =
        ∑ i ∈ range L, ∑ j ∈ range L, Q i j*(FM 6 (e i) u*FM 6 (e j) u) := by
      rw [rcut hL fun i h _ => by simp [not_lt.2 h]]; refine rcongr fun i hi => ?_
      --> i : ℕ;  hi : i < L
      --> ⊢ ∑ j ∈ range n, (z i * if i < L then if j < L then Q i j else 0 else 0) * z j = ∑ j ∈ range L, Q i j * (((FM 6) (e i)) u * ((FM 6) (e j)) u)
      rw [rcut hL fun i h _ => by simp [not_lt.2 h]]; refine rcongr fun j hj => ?_
      --> j : ℕ;  hj : j < L
      --> ⊢ (z i * if i < L then if j < L then Q i j else 0 else 0) * z j = Q i j * (((FM 6) (e i)) u * ((FM 6) (e j)) u)
      rw [if_pos hi, if_pos hj, hz i hi, hz j hj]; /-> ⊢ ((FM 6) (e i)) u * Q i j * ((FM 6) (e j)) u = Q i j * (((FM 6) (e i)) u * ((FM 6) (e j)) u) -/ ring
    have e5 : ∑ i ∈ range n, ∑ j ∈ range n, z i*(if i=j then δ else 0)*z j = ∑ i ∈ range n, δ*z i^2 :=
      rcongr fun i hi => by simp [hi]; /-> i : ℕ;  hi : i < n  ⊢ z i * δ * z i = δ * z i ^ 2 -/ ring
    simp only [mul_sub, sub_mul, mul_add, add_mul, sum_add_distrib, sum_sub_distrib] at k2
    --> k2 : 0 ≤ ∑ x ∈ range n, ∑ x_1 ∈ range n, (z x * if x < L then Φ x x_1 else 0) * z x_1 + ∑ x ∈ range n, ∑ x_1 ∈ range n, (z x * if x_1 < L then Φ x_1 x else 0) * z x_1 - ∑ x ∈ range n, ∑ x_1 ∈ range n, z x * C x x_1 * z x_1 - ∑ x ∈ range n, ∑ x_1 ∈ range n, (z x * if x < L then if x_1 < L then Q x x_1 else 0 else 0) * z x_1 - ∑ x ∈ range n, ∑ x_1 ∈ range n, (z x * if x = x_1 then δ else 0) * z x_1
    linarith
  let I := Fin L ⊕ (Σ A : Fin 3, hyS A)
  let ex (z : Fin n → ℝ) (j : ℕ) : ℝ := if h : j<n then z ⟨j,h⟩ else 0
  let Mx : Matrix I (Fin n) ℝ := fun i j => Sum.elim (fun k => if j = Fin.castLE hL k then 1 else 0) (fun p => FM 6 (hyT p.1 p.2) (X p.1 j)) i
  let tg (u : TS) : I → ℝ := Sum.elim (fun k => FM 6 (e k) u) fun p => FM 6 (hyT p.1 p.2) u
  have key2 := fun u z (h : Mx.mulVecLin z = tg u) => key u (ex z) (fun k hk => by
      --> z : Fin n → ℝ;  h : Mx.mulVecLin z = tg u;  k : ℕ;  hk : k < L  ⊢ ex z k = ((FM 6) (e k)) u
      have : ∑ j, Mx (Sum.inl ⟨k,hk⟩) j*z j = _ := congrFun h (Sum.inl ⟨k,hk⟩)
      --> this : ∑ j, Mx (Sum.inl ⟨k, hk⟩) j * z j = tg u (Sum.inl ⟨k, hk⟩)
      have hk' : k<n := by omega
      simpa [Mx, tg, Matrix.mulVec, dotProduct, ex, hk'] using this) (fun A hA q => by
      --> z : Fin n → ℝ;  h : Mx.mulVecLin z = tg u;  A : ℕ;  hA : A < 3;  q : ↥(hyS A)
      --> ⊢ ((FM 6) (hyT A q)) (∑ j ∈ range n, ex z j • X A j) = ((FM 6) (hyT A q)) u
      have : ∑ j, Mx (Sum.inr ⟨⟨A,hA⟩,q⟩) j*z j = _ := congrFun h (Sum.inr ⟨⟨A,hA⟩,q⟩)
      --> this : ∑ j, Mx (Sum.inr ⟨⟨A, hA⟩, q⟩) j * z j = tg u (Sum.inr ⟨⟨A, hA⟩, q⟩)
      rw [Finset.sum_range]
      --> ⊢ ((FM 6) (hyT A q)) (∑ i, ex z ↑i • X A ↑i) = ((FM 6) (hyT A q)) u
      simpa [Mx, tg, Matrix.mulVec, dotProduct, ex, mul_comm] using this)
  --> key2 : ∀ (u : TS) (z : Fin n → ℝ), Mx.mulVecLin z = tg u → ∑ i ∈ range L, ∑ j ∈ range L, Q i j * (((FM 6) (e i)) u * ((FM 6) (e j)) u) + ∑ i ∈ range n, δ * ex z i ^ 2 ≤ H1 u
  have inj : Function.Injective Mx.mulVecLin := by
    rw [injective_iff_map_eq_zero]; intro z hz
    --> z : Fin n → ℝ;  hz : Mx.mulVecLin z = 0  ⊢ z = 0
    have := key2 0 z (by rw [hz]; /-> ⊢ 0 = tg 0 -/ ext (i|i) <;> simp [tg])
    --> this : ∑ i ∈ range L, ∑ j ∈ range L, Q i j * (((FM 6) (e i)) 0 * ((FM 6) (e j)) 0) + ∑ i ∈ range n, δ * ex z i ^ 2 ≤ H1 0
    simp only [H1, map_zero, mul_zero, sum_const_zero, zero_add, sub_zero] at this
    --> this : ∑ i ∈ range n, δ * ex z i ^ 2 ≤ 0
    have h0 := (sum_eq_zero_iff_of_nonneg (fun i _ => by positivity)).1 (le_antisymm this (by positivity))
    --> h0 : ∀ i ∈ range n, δ * ex z i ^ 2 = 0
    ext j; /-> j : Fin n  ⊢ z j = 0 j -/ simpa [ex, hδ.ne'] using h0 j (mem_range.2 j.2)
  have cd : ∑ A : Fin 3, (hyS A).card = 151 := by decide +kernel
  obtain ⟨z, hz⟩ := (LinearMap.injective_iff_surjective_of_finrank_eq_finrank (by simp [I, cd, hn])).1 inj (tg u)
  --> z : Fin n → ℝ;  hz : Mx.mulVecLin z = tg u
  exact le_trans (le_add_of_nonneg_right (by positivity)) (key2 u z hz)

lemma H1_eq (u : TS) : H1 u = form₁ vn (ev u) (ev u) + 0.9*∫ x, ev u x^2 := by
  have t := ev_trial u
  --> t : Trial (ev u)
  have e : ∀ x, vn x*(ev u x*ev u x) = -(4*(wt 0 x*(ev u x*ev u x)) + wt 1 x*(ev u x*ev u x) + wt 2 x*(ev u x*ev u x)) := fun x => by
    --> x : Space
    --> ⊢ vn x * (ev u x * ev u x) = -(4 * (wt 0 x * (ev u x * ev u x)) + wt 1 x * (ev u x * ev u x) + wt 2 x * (ev u x * ev u x))
    simp [vn, nuclei, wt, wk, nucl, pt, gi_nx, gi_ny]; /-> ⊢ (-‖x - !₂[1.172, -0.622, 0]‖⁻¹ + -‖x - !₂[9e-2, 2.278, 0]‖⁻¹ + -(4 / ‖x - !₂[-0.316, -0.414, 0]‖)) * (ev u x * ev u x) = -(‖x - !₂[1.172, -0.622, 0]‖⁻¹ * (ev u x * ev u x)) + (-(‖x - !₂[9e-2, 2.278, 0]‖⁻¹ * (ev u x * ev u x)) + -(4 * (‖x - !₂[-0.316, -0.414, 0]‖⁻¹ * (ev u x * ev u x)))) -/ ring
  have i0 := wt_int 0 u u; have i1 := wt_int 1 u u; have i2 := wt_int 2 u u
  --> i0 : Integrable (fun x => wt 0 x * (ev u x * ev u x)) volume
  --> i1 : Integrable (fun x => wt 1 x * (ev u x * ev u x)) volume
  --> i2 : Integrable (fun x => wt 2 x * (ev u x * ev u x)) volume
  rw [H1, FM_S, FM_T, FM_wt (k:=0) (by omega), FM_wt (k:=1) (by omega), FM_wt (k:=2) (by omega),
    form₁_eq weight_vn t t, form₁_eq (by fun_prop) t t]
  simp only [e, integral_neg, zero_mul, integral_zero, sq]
  rw [integral_add (by fun_prop) i2, integral_add (by fun_prop) i1, integral_const_mul]; ring
end
end LB
end

-- Module Bas
def Bas.Facts : Prop :=
  (((5 : ℕ) ≤ Numerics.«nM») ∧ ((Numerics.«nM» ≤ Numerics.«nL») ∧ (Numerics.«nS» ≤ Numerics.«nM»))) ∧
  (∀ «s» : ℕ, «s» < (2 : ℕ) → (((Numerics.«ba_n» (0 : ℕ) «s») ≤ (Numerics.«ba_n» (1 : ℕ) «s»)) ∧ (((Numerics.«ba_n» (1 : ℕ) «s») ≤ (Numerics.«ba_n» (2 : ℕ) «s»)) ∧ ((Numerics.«ba_n» (2 : ℕ) «s») ≤ (Numerics.«ba_n» (3 : ℕ) «s»))))) ∧
  (Numerics.psd Numerics.«nL» fun «a» «b» : ℕ => ((if («a» = «b») then (1.0 : ℝ) else (0 : ℝ)) - (Numerics.«ba_G» «a» «b»))) ∧
  True
section
namespace LB
set_option maxHeartbeats 200000
open Finset QM Numerics Real
noncomputable section

theorem one0 : (1.0:ℝ) = 1 := by norm_num
theorem sg0 : ba_sg 0 = 1 := by simp [ba_sg, one0]
theorem sg1 : ba_sg 1 = -1 := by simp [ba_sg, one0]
theorem ba_pos (k) : 0<ba_a k := exp_pos _
theorem par_lt (a) : ba_par a<2 := Nat.mod_lt _ two_pos

def GP (s k : ℕ) : TS := GS (ba_a k) (ba_x k) (ba_y k) (ba_sg s*ba_z k)
def sa (s k : ℕ) : TS := ba_m k•(GP 0 k+ba_sg s•GP 1 k)
def chi (s k : ℕ) : TS := sa s (ba_sh s k)
def vec (s n : ℕ) (c : ℕ → ℝ) : TS := ∑ k ∈ range n, c k•chi s k
def orb (a : ℕ) : TS := vec (ba_par a) (ba_len a) (ba_C a)

theorem one_sw (t) {a b : ℝ} (ha : 0<a) (hb : 0<b) (x y z p q r) :
    gi_one t a x y z b p q r = gi_one t b p q r a x y z := by
  rw [← FM_GS t ha hb, ← FM_GS t hb ha, FM_symm]

theorem ba_Q_eq (t) {s} (hs : s<2) (i j) : ba_Q t s i j = ba_g t s i j := by
  unfold ba_Q ba_P
  --> ⊢ (if j ≤ i ∨ t = 9 then if j ≤ i ∨ t = 9 then ba_g t s i j else 0 else if i ≤ j ∨ t = 9 then ba_g t s j i else 0) = ba_g t s i j
  by_cases h : j ≤ i ∨ t = 9
  --> h : j ≤ i ∨ t = 9
  · simp only [if_pos h]
  --> h : ¬(j ≤ i ∨ t = 9)
  rw [if_neg h, if_pos (by omega)]
  --> ⊢ ba_g t s j i = ba_g t s i j
  unfold ba_g
  --> ⊢ gi_one t (ba_a j) (ba_x j) (ba_y j) (ba_z j) (ba_a i) (ba_x i) (ba_y i) (ba_sg s * ba_z i) = gi_one t (ba_a i) (ba_x i) (ba_y i) (ba_z i) (ba_a j) (ba_x j) (ba_y j) (ba_sg s * ba_z j)
  rw [one_sw t (ba_pos j) (ba_pos i)]
  --> ⊢ gi_one t (ba_a i) (ba_x i) (ba_y i) (ba_sg s * ba_z i) (ba_a j) (ba_x j) (ba_y j) (ba_z j) = …
  interval_cases s
  --> hs : 0 < 2
  --> ⊢ gi_one t (ba_a i) (ba_x i) (ba_y i) (ba_sg 0 * ba_z i) (ba_a j) (ba_x j) (ba_y j) (ba_z j) = gi_one t (ba_a i) (ba_x i) (ba_y i) (ba_z i) (ba_a j) (ba_x j) (ba_y j) (ba_sg 0 * ba_z j)
  · simp only [sg0, one_mul]
  --> hs : 1 < 2
  --> ⊢ gi_one t (ba_a i) (ba_x i) (ba_y i) (ba_sg 1 * ba_z i) (ba_a j) (ba_x j) (ba_y j) (ba_z j) = gi_one t (ba_a i) (ba_x i) (ba_y i) (ba_z i) (ba_a j) (ba_x j) (ba_y j) (ba_sg 1 * ba_z j)
  · simp only [sg1, neg_one_mul]
    --> ⊢ gi_one t (ba_a i) (ba_x i) (ba_y i) (-ba_z i) (ba_a j) (ba_x j) (ba_y j) (ba_z j) = gi_one t (ba_a i) (ba_x i) (ba_y i) (ba_z i) (ba_a j) (ba_x j) (ba_y j) (-ba_z j)
    have := one_neg t (ba_a i) (ba_x i) (ba_y i) (ba_z i) (ba_a j) (ba_x j) (ba_y j) (-ba_z j)
    --> this : gi_one t (ba_a i) (ba_x i) (ba_y i) (-ba_z i) (ba_a j) (ba_x j) (ba_y j) (- -ba_z j) = ((-1) ^ if t = 9 then 1 else 0) * gi_one t (ba_a i) (ba_x i) (ba_y i) (ba_z i) (ba_a j) (ba_x j) (ba_y j) (-ba_z j)
    rwa [if_neg (by omega), neg_neg, pow_zero, one_mul] at this

theorem FM_chi (t) {s s'} (hs : s<2) (hs' : s'<2) (i j) :
    FM t (chi s i) (chi s' j) = if s' = ba_o t s then ba_B t s i j else 0 := by
  have key (i j) : FM t (sa s i) (sa s' j) = if s' = ba_o t s then ba_R t s' i j else 0 := by
    have h1 := one_neg t (ba_a i) (ba_x i) (ba_y i) (ba_z i) (ba_a j) (ba_x j) (ba_y j) (-ba_z j)
    --> h1 : gi_one t (ba_a i) (ba_x i) (ba_y i) (-ba_z i) (ba_a j) (ba_x j) (ba_y j) (- -ba_z j) = ((-1) ^ if t = 9 then 1 else 0) * gi_one t (ba_a i) (ba_x i) (ba_y i) (ba_z i) (ba_a j) (ba_x j) (ba_y j) (-ba_z j)
    rw [neg_neg] at h1
    --> h1 : gi_one t (ba_a i) (ba_x i) (ba_y i) (-ba_z i) (ba_a j) (ba_x j) (ba_y j) (ba_z j) = …
    simp only [sa, GP, map_smul, map_add, LinearMap.smul_apply, LinearMap.add_apply, smul_eq_mul,
      FM_GS t (ba_pos i) (ba_pos j), ba_R, ba_Q_eq t two_pos, ba_Q_eq t one_lt_two, ba_g, sg0, sg1, one_mul, neg_one_mul, one_neg, h1, ba_o]
    generalize gi_one t _ _ _ (ba_z i) _ _ _ (ba_z j) = A
    --> A : ℝ  ⊢ (long)
    generalize gi_one t _ _ _ (ba_z i) _ _ _ (-ba_z j) = B
    --> B : ℝ
    --> ⊢ ba_m j * (ba_m i * (A + ba_sg s * (((-1) ^ if t = 9 then 1 else 0) * B)) + ba_sg s' * (ba_m i * (B + ba_sg s * (((-1) ^ if t = 9 then 1 else 0) * A)))) = if s' = if t = 9 then 1 - s else s then 2 * ba_m i * ba_m j * (A + ba_sg s' * B) else 0
    by_cases h : t = 9 <;> interval_cases s <;> interval_cases s' <;>
      simp only [h, if_true, if_false, sg0, sg1, Nat.sub_self, Nat.sub_zero, zero_ne_one, one_ne_zero] <;> ring
  rw [chi, chi, key]
  --> ⊢ (if s' = ba_o t s then ba_R t s' (ba_sh s i) (ba_sh s' j) else 0) = if s' = ba_o t s then ba_B t s i j else 0
  split_ifs with h
  --> h : s' = ba_o t s  ⊢ ba_R t s' (ba_sh s i) (ba_sh s' j) = ba_B t s i j
  · rw [h]; /-> ⊢ ba_R t (ba_o t s) (ba_sh s i) (ba_sh (ba_o t s) j) = ba_B t s i j -/ rfl
  --> h : ¬s' = ba_o t s  ⊢ 0 = 0
  · rfl

theorem FM_vec {t s s'} (ht : t ≠ 9) (hs : s<2) (hs' : s'<2) (n n' c d) :
    FM t (vec s n c) (vec s' n' d) = if s' = s then ∑ i ∈ range n, c i*∑ j ∈ range n', ba_B t s' i j*d j else 0 := by
  simp only [vec, BF_sums, FM_chi t hs hs', ba_o, if_neg ht]
  --> ⊢ ∑ x ∈ range n, c x * ∑ x_1 ∈ range n', (if s' = s then ba_B t s x x_1 else 0) * d x_1 = …
  split_ifs with h
  --> h : s' = s  ⊢ ∑ x ∈ range n, c x * ∑ x_1 ∈ range n', ba_B t s x x_1 * d x_1 = …
  · rw [h]
  --> h : ¬s' = s  ⊢ ∑ x ∈ range n, c x * ∑ x ∈ range n', 0 * d x = 0
  · simp

theorem orb_gram (a b) : FM 6 (orb a) (orb b) = ba_G a b := by
  rw [orb, orb, FM_vec (by norm_num) (par_lt a) (par_lt b)]; /-> ⊢ (if ba_par b = ba_par a then ∑ i ∈ range (ba_len a), ba_C a i * ∑ j ∈ range (ba_len b), ba_B 6 (ba_par b) i j * ba_C b j else 0) = ba_G a b -/ rfl

theorem chi_mir {s} (hs : s<2) (k x) : ev (chi s k) (mir x) = (-1)^s*ev (chi s k) x := by
  interval_cases s <;>
  · simp only [chi, sa, GP, ev_smul, ev_add, GS_mir, sg0, sg1, one_mul, neg_one_mul, neg_neg]; ring

def fo (a : ℕ) : Space → ℝ := ev (orb a)
theorem fo_rap (a) : Rapid (fo a) := (ev_trial _).rapid

theorem orb_ok (h : Bas.Facts) : Orb nL fo ba_par where
  rap := fo_rap
  sym p x := by
    --> ⊢ fo p (mir x) = (-1) ^ ba_par p * fo p x
    simp only [fo, orb, vec, ev_sum, ev_smul, chi_mir (par_lt p), mul_sum]
    --> ⊢ ∑ i ∈ range (ba_len p), ba_C p i * ((-1) ^ ba_par p * ev (chi (ba_par p) i) x) = ∑ i ∈ range (ba_len p), (-1) ^ ba_par p * (ba_C p i * ev (chi (ba_par p) i) x)
    exact sum_congr rfl fun _ _ => by ring
  gram := by
    --> ⊢ PSD (range nL) fun p q => (if p = q then 1 else 0) - ∫ (y : Space), fo p y * fo q y
    have := h.2.2.1
    --> this : psd nL fun a b => (if a = b then 1.0 else 0) - ba_G a b
    simp only [fo, ← FM_S, orb_gram]
    --> ⊢ PSD (range nL) fun p q => (if p = q then 1 else 0) - ba_G p q
    simp only [one0] at this
    --> this : psd nL fun a b => (if a = b then 1 else 0) - ba_G a b
    exact this

theorem len_le (h : Bas.Facts) (a) : ba_len a ≤ ba_n 1 (ba_par a) := by
  have := h.2.1 _ (par_lt a)
  --> this : ba_n 0 (ba_par a) ≤ ba_n 1 (ba_par a) ∧ ba_n 1 (ba_par a) ≤ ba_n 2 (ba_par a) ∧ ba_n 2 (ba_par a) ≤ ba_n 3 (ba_par a)
  unfold ba_len; /-> ⊢ (if a < nM then ba_n 0 (ba_par a) else ba_n 1 (ba_par a)) ≤ ba_n 1 (ba_par a) -/ split_ifs <;> omega

theorem orb_ext {a n} (h : ba_len a ≤ n) : orb a = vec (ba_par a) n (ba_C a) := by
  refine sum_subset (range_mono h) fun k _ hk => ?_
  --> k : ℕ;  x✝ : k ∈ range n;  hk : k ∉ range (ba_len a)  ⊢ ba_C a k • chi (ba_par a) k = 0
  rw [ba_C, if_neg (by simpa using hk), zero_smul]

theorem vec_sum {ι} (t : Finset ι) (s n) (w : ι → ℝ) (c : ι → ℕ → ℝ) :
    ∑ p ∈ t, w p•vec s n (c p) = vec s n fun k => ∑ p ∈ t, w p*c p k := by
  simp only [vec, smul_sum, sum_smul, mul_smul]; /-> ⊢ ∑ p ∈ t, ∑ x ∈ range n, w p • c p x • chi s x = ∑ x ∈ range n, ∑ x_1 ∈ t, w x_1 • c x_1 x • chi s x -/ exact sum_comm

end
end LB
end

-- Module OB
def OB.Facts : Prop :=
  (Numerics.psd Numerics.«nC» fun «i» «j» : ℕ => (((((if («i» < Numerics.«nL») then (Numerics.«ob_F» «j» «i») else (0 : ℝ)) + (if («j» < Numerics.«nL») then (Numerics.«ob_F» «i» «j») else (0 : ℝ))) - (Numerics.«ob_C» «i» «j»)) - (if («i» < Numerics.«nL») then (if («j» < Numerics.«nL») then (Numerics.«ob_Q» «i» «j») else (0 : ℝ)) else (0 : ℝ))) - (if («i» = «j») then (0.000000000001 : ℝ) else (0 : ℝ)))) ∧
  True
section
namespace LB
set_option maxHeartbeats 200000
open Finset QM Numerics Real
noncomputable section

def TT (k p : ℕ) : ℝ := (if k = p then 1 else 0)-if p<nM then ob_J k p else 0
theorem sum_TT {p} (hp : p<nL) (c : ℕ → ℝ) :
    ∑ k ∈ range nL, c k*TT k p = c p-if p<nM then ∑ k ∈ range nL, c k*ob_J k p else 0 := by
  unfold TT; /-> ⊢ ∑ k ∈ range nL, c k * ((if k = p then 1 else 0) - if p < nM then ob_J k p else 0) = … -/ split_ifs <;> simp [mul_sub, hp]

def oe (k : ℕ) : TS := ∑ p ∈ range nL, TT k p•orb p
def oX (b j : ℕ) : TS := vec (ba_par j) (ob_len j) (ob_x j b)
def oY (b j : ℕ) : TS := vec (ba_par j) (ob_len j) (ob_y j b)

theorem ob_Fe0 {j p} (h : ¬ba_par p = ba_par j) : ob_Fe j p = 0 := by
  rw [ob_Fe, ob_F, if_neg h, sum_eq_zero, ite_self, sub_zero]
  --> ⊢ ∀ x ∈ range nL, ob_F j x * ob_J x p = 0
  intro k _
  --> k : ℕ;  a✝ : k ∈ range nL  ⊢ ob_F j k * ob_J k p = 0
  unfold ob_F ob_J
  --> ⊢ ((if ba_par k = ba_par j then ob_F0 j (ba_loc k) else 0) * if nM ≤ k ∧ ba_par k = ba_par p then ob_Jd k p else 0) = 0
  split_ifs <;> first | omega | simp

theorem ob_Fsum (h : Bas.Facts) (j) : ∑ k ∈ range nL, ob_F j k•oe k = vec (ba_par j) (ob_len j) (ob_Fa j) := by
  have h1 := h.2.1 _ (par_lt j)
  --> h1 : ba_n 0 (ba_par j) ≤ ba_n 1 (ba_par j) ∧ ba_n 1 (ba_par j) ≤ ba_n 2 (ba_par j) ∧ ba_n 2 (ba_par j) ≤ ba_n 3 (ba_par j)
  have h2 : ba_n 1 (ba_par j) ≤ ob_len j := by unfold ob_len; /-> ⊢ ba_n 1 (ba_par j) ≤ if j < nM then ba_n 3 (ba_par j) else ba_n 2 (ba_par j) -/ split_ifs <;> omega
  have : ∑ k ∈ range nL, ob_F j k•oe k = ∑ p ∈ range nL, ob_Fe j p•vec (ba_par j) (ob_len j) (ba_C p) := by
    simp only [oe, smul_sum, smul_smul]
    --> ⊢ ∑ k ∈ range nL, ∑ x ∈ range nL, (ob_F j k * TT k x) • orb x = …
    rw [sum_comm]
    --> ⊢ ∑ y ∈ range nL, ∑ x ∈ range nL, (ob_F j x * TT x y) • orb y = …
    refine sum_congr rfl fun p hp => ?_
    --> p : ℕ;  hp : p ∈ range nL
    --> ⊢ ∑ x ∈ range nL, (ob_F j x * TT x p) • orb p = ob_Fe j p • vec (ba_par j) (ob_len j) (ba_C p)
    rw [← sum_smul, sum_TT (mem_range.1 hp)]
    --> ⊢ (ob_F j p - if p < nM then ∑ k ∈ range nL, ob_F j k * ob_J k p else 0) • orb p = …
    change ob_Fe j p•_ = _
    --> ⊢ ob_Fe j p • orb p = ob_Fe j p • vec (ba_par j) (ob_len j) (ba_C p)
    by_cases e : ba_par p = ba_par j
    --> e : ba_par p = ba_par j
    · rw [orb_ext (n := ob_len j) ((len_le h p).trans (e ▸ h2)), e]
    --> e : ¬ba_par p = ba_par j
    · simp only [ob_Fe0 e, zero_smul]
  rw [this, vec_sum]
  --> ⊢ (vec (ba_par j) (ob_len j) fun k => ∑ p ∈ range nL, ob_Fe j p * ba_C p k) = vec (ba_par j) (ob_len j) (ob_Fa j)
  congr 1; funext i
  --> i : ℕ  ⊢ ∑ p ∈ range nL, ob_Fe j p * ba_C p i = ob_Fa j i
  unfold ob_Fa
  --> ⊢ … = if i < ba_n 1 (ba_par j) then ∑ p ∈ range nL, if ba_par p = ba_par j then ob_Fe j p * ba_C p i else 0 else 0
  split_ifs with hi
  --> hi : i < ba_n 1 (ba_par j)
  --> ⊢ ∑ p ∈ range nL, ob_Fe j p * ba_C p i = ∑ p ∈ range nL, if ba_par p = ba_par j then ob_Fe j p * ba_C p i else 0
  · refine sum_congr rfl fun p _ => ?_
    --> p : ℕ;  x✝ : p ∈ range nL
    --> ⊢ ob_Fe j p * ba_C p i = if ba_par p = ba_par j then ob_Fe j p * ba_C p i else 0
    split_ifs with e
    --> e : ba_par p = ba_par j  ⊢ ob_Fe j p * ba_C p i = ob_Fe j p * ba_C p i
    · rfl
    --> e : ¬ba_par p = ba_par j  ⊢ ob_Fe j p * ba_C p i = 0
    · rw [ob_Fe0 e, zero_mul]
  --> hi : ¬i < ba_n 1 (ba_par j)  ⊢ ∑ p ∈ range nL, ob_Fe j p * ba_C p i = 0
  · refine sum_eq_zero fun p _ => ?_
    --> p : ℕ;  x✝ : p ∈ range nL
    by_cases e : ba_par p = ba_par j
    --> e : ba_par p = ba_par j
    · have := len_le h p
      --> this : ba_len p ≤ ba_n 1 (ba_par p)
      rw [e] at this
      --> this : ba_len p ≤ ba_n 1 (ba_par j)
      rw [ba_C, if_neg (by omega), mul_zero]
    --> e : ¬ba_par p = ba_par j
    · rw [ob_Fe0 e, zero_mul]

theorem ob_C0_eq (h : Bas.Facts) {i j} (hj : j ≤ i) :
    ob_C0 i j = ∑ b ∈ range 4, cst b (oX b i) (oY b i) (oX b j) (oY b j) := by
  have k9 (b) (hb : b<4) : ob_k b ≠ 9 := by interval_cases b <;> simp [ob_k]
  have key (b) (hb : b<4) : cst b (oX b i) (oY b i) (oX b j) (oY b j) =
      if ba_par j = ba_par i then ∑ l ∈ range (ob_len i), (ob_x i b l*ob_U j b l+ob_y i b l*ob_V j b l) else 0 := by
    simp only [cst, PB_ap, oX, oY]
    simp only [FM_vec (k9 b hb) (par_lt i) (par_lt j), FM_vec (t := b) (by omega) (par_lt i) (par_lt j),
      FM_vec (t := 6) (by omega) (par_lt i) (par_lt j), FM_vec (t := 11) (by omega) (par_lt i) (par_lt j)]
    split_ifs with e
    swap; /-> e : ¬ba_par j = ba_par i  ⊢ ob_t b * 0 + ob_v b * 0 + ob_e b * 0 - ob_c b * 0 + (ob_r b * 0 - ob_c b * 0) = 0 -/ simp
    --> e : ba_par j = ba_par i  ⊢ (long)
    have h1 := h.2.1 _ (par_lt i)
    --> h1 : ba_n 0 (ba_par i) ≤ ba_n 1 (ba_par i) ∧ ba_n 1 (ba_par i) ≤ ba_n 2 (ba_par i) ∧ ba_n 2 (ba_par i) ≤ ba_n 3 (ba_par i)
    --> ⊢ (long)
    have h2 : ob_len i ≤ ob_len j := by unfold ob_len; rw [e]; /-> ⊢ (if i < nM then ba_n 3 (ba_par i) else ba_n 2 (ba_par i)) ≤ if j < nM then ba_n 3 (ba_par i) else ba_n 2 (ba_par i) -/ split_ifs <;> omega
    simp only [mul_sum (s := range (ob_len i)), ← sum_add_distrib (s := range (ob_len i)), ← sum_sub_distrib (s := range (ob_len i))]
    refine sum_congr rfl fun l hl => ?_
    --> l : ℕ;  hl : l ∈ range (ob_len i)  ⊢ (long)
    have hl := (mem_range.1 hl).trans_le h2
    --> hl : l < ob_len j  ⊢ (long)
    simp only [ob_U, ob_V, if_pos hl, ob_Px, ob_By, ob_Sx, ob_P, add_mul, mul_assoc, sum_add_distrib, ← mul_sum]
    ring
  rw [sum_congr rfl fun b hb => key b (mem_range.1 hb), ob_C0]
  --> ⊢ (if ba_par j = ba_par i then ∑ b ∈ range 4, ∑ l ∈ range (ob_len i), (ob_x i b l * ob_U j b l + ob_y i b l * ob_V j b l) else 0) = ∑ b ∈ range 4, if ba_par j = ba_par i then ∑ l ∈ range (ob_len i), (ob_x i b l * ob_U j b l + ob_y i b l * ob_V j b l) else 0
  split_ifs <;> simp

theorem ob_C_eq (h : Bas.Facts) (i j) : ob_C i j = ∑ b ∈ range 4, cst b (oX b i) (oY b i) (oX b j) (oY b j) := by
  unfold ob_C ob_C1
  --> ⊢ (if j ≤ i then if j ≤ i then ob_C0 i j else 0 else if i ≤ j then ob_C0 j i else 0) = …
  by_cases e : j ≤ i
  --> e : j ≤ i
  · simp only [if_pos e, ob_C0_eq h e]
  --> e : ¬j ≤ i
  rw [if_neg e, if_pos (by omega), ob_C0_eq h (by omega)]
  --> ⊢ ∑ b ∈ range 4, cst b (oX b j) (oY b j) (oX b i) (oY b i) = …
  refine sum_congr rfl fun b _ => ?_
  --> b : ℕ;  x✝ : b ∈ range 4
  --> ⊢ cst b (oX b j) (oY b j) (oX b i) (oY b i) = cst b (oX b i) (oY b i) (oX b j) (oY b j)
  simp only [cst, PB_ap, FM_symm _ (oX b j) (oX b i), FM_symm _ (oX b j) (oY b i), FM_symm _ (oY b j) (oX b i), FM_symm _ (oY b j) (oY b i)]
  ring

def Ktot (a b : ℕ) : ℝ := (if a<nM then if b<nM then ob_K a b else 0 else 0)+∑ k ∈ range nL, ob_ka k*(TT k a*TT k b)

theorem sum_cut2 {m n} (h : m ≤ n) (K G : ℕ → ℕ → ℝ) :
    ∑ a ∈ range n, ∑ b ∈ range n, (if a < m then if b < m then K a b else 0 else 0)*G a b = ∑ a ∈ range m, ∑ b ∈ range m, K a b*G a b := by
  rw [← rif h]
  --> ⊢ … = ∑ i ∈ range n, if i < m then ∑ b ∈ range m, K i b * G i b else 0
  refine sum_congr rfl fun a _ => ?_
  --> a : ℕ;  x✝ : a ∈ range n  ⊢ … = if a < m then ∑ b ∈ range m, K a b * G a b else 0
  split_ifs
  --> h✝ : a < m  ⊢ ∑ x ∈ range n, (if x < m then K a x else 0) * G a x = ∑ b ∈ range m, K a b * G a b
  · rw [← rif h]; /-> ⊢ ∑ x ∈ range n, (if x < m then K a x else 0) * G a x = ∑ i ∈ range n, if i < m then K a i * G a i else 0 -/ simp only [ite_mul, zero_mul]
  --> h✝ : ¬a < m  ⊢ ∑ x ∈ range n, 0 * G a x = 0
  · simp

theorem sum_Ktot (h : nM ≤ nL) (G : ℕ → ℕ → ℝ) : ∑ a ∈ range nL, ∑ b ∈ range nL, Ktot a b*G a b =
    ∑ a ∈ range nM, ∑ b ∈ range nM, ob_K a b*G a b+∑ k ∈ range nL, ob_ka k*∑ a ∈ range nL, ∑ b ∈ range nL, TT k a*G a b*TT k b := by
  simp only [Ktot, add_mul, sum_add_distrib, sum_cut2 h, sum_mul, mul_sum]
  --> ⊢ … + ∑ x ∈ range nL, ∑ x_1 ∈ range nL, ∑ i ∈ range nL, ob_ka i * (TT i x * TT i x_1) * G x x_1 = ∑ a ∈ range nM, ∑ b ∈ range nM, ob_K a b * G a b + ∑ x ∈ range nL, ∑ x_1 ∈ range nL, ∑ i ∈ range nL, ob_ka x * (TT x x_1 * G x_1 i * TT x i)
  congr 1
  --> ⊢ ∑ x ∈ range nL, ∑ x_1 ∈ range nL, ∑ i ∈ range nL, ob_ka i * (TT i x * TT i x_1) * G x x_1 = ∑ x ∈ range nL, ∑ x_1 ∈ range nL, ∑ i ∈ range nL, ob_ka x * (TT x x_1 * G x_1 i * TT x i)
  refine (sum_congr rfl fun _ _ => sum_comm).trans (sum_comm.trans ?_)
  --> ⊢ ∑ y ∈ range nL, ∑ x ∈ range nL, ∑ x_1 ∈ range nL, ob_ka y * (TT y x * TT y x_1) * G x x_1 = …
  exact sum_congr rfl fun _ _ => sum_congr rfl fun _ _ => sum_congr rfl fun _ _ => by ring

theorem one_ok (h : Bas.Facts) (ho : OB.Facts) (u : TS) :
    -0.9*(∫ x, ev u x^2)+∑ a ∈ range nL, ∑ b ∈ range nL, Ktot a b*((∫ x, fo a x*ev u x)*∫ x, fo b x*ev u x) ≤ form₁ vn (ev u) (ev u) := by
  have hML := h.1.2.1
  --> hML : nM ≤ nL
  have := one_body (L := nL) oe oX oY (fun k j => ob_F j k) ob_Q (δ := 0.000000000001) (by norm_num) ?_ ?_ ob_C
    (fun i _ j _ => ob_C_eq h i j) ho.1 u
  rotate_left
  --> ⊢ ∀ j < nL + 151, oX 3 j = ∑ A ∈ range 3, ob_t A • oX A j
  · intro j _
    --> j : ℕ;  a✝ : j < nL + 151
    simp only [oX, vec_sum]
    --> ⊢ vec (ba_par j) (ob_len j) (ob_x j 3) = vec (ba_par j) (ob_len j) fun k => ∑ p ∈ range 3, ob_t p * ob_x j p k
    congr 1
  --> ⊢ ∀ j < nL + 151, oY 3 j = ∑ k ∈ range nL, ob_F j k • oe k + ∑ A ∈ range 3, (oY A j - ob_e A • oX A j)
  · intro j _
    --> j : ℕ;  a✝ : j < nL + 151
    simp only [ob_Fsum h, oX, oY]
    --> ⊢ vec (ba_par j) (ob_len j) (ob_y j 3) = vec (ba_par j) (ob_len j) (ob_Fa j) + ∑ A ∈ range 3, (vec (ba_par j) (ob_len j) (ob_y j A) - ob_e A • vec (ba_par j) (ob_len j) (ob_x j A))
    simp only [vec, sum_range_succ _ 2, sum_range_succ _ 1, sum_range_one, smul_sum, smul_smul, ← sum_sub_distrib, ← sum_add_distrib, ← sub_smul, ← add_smul]
    --> ⊢ ∑ k ∈ range (ob_len j), ob_y j 3 k • chi (ba_par j) k = ∑ x ∈ range (ob_len j), (ob_Fa j x + (ob_y j 0 x - ob_e 0 * ob_x j 0 x + (ob_y j 1 x - ob_e 1 * ob_x j 1 x) + (ob_y j 2 x - ob_e 2 * ob_x j 2 x))) • chi (ba_par j) x
    refine sum_congr rfl fun i _ => ?_
    --> i : ℕ;  x✝ : i ∈ range (ob_len j)
    --> ⊢ ob_y j 3 i • chi (ba_par j) i = (ob_Fa j i + (ob_y j 0 i - ob_e 0 * ob_x j 0 i + (ob_y j 1 i - ob_e 1 * ob_x j 1 i) + (ob_y j 2 i - ob_e 2 * ob_x j 2 i))) • chi (ba_par j) i
    congr 1
    --> ⊢ ob_y j 3 i = ob_Fa j i + …
    simp [ob_x, ob_y, sum_range_succ]
    --> ⊢ ob_w j 3 i + ob_w j 4 i + ob_w j 5 i - (ob_e 0 * ob_w j 0 i + ob_e 1 * ob_w j 1 i + ob_e 2 * ob_w j 2 i) = ob_w j 3 i - ob_e 0 * ob_w j 0 i + (ob_w j 4 i - ob_e 1 * ob_w j 1 i) + (ob_w j 5 i - ob_e 2 * ob_w j 2 i)
    try ring
  --> this : ∑ i ∈ range nL, ∑ j ∈ range nL, ob_Q i j * (((FM 6) (oe i)) u * ((FM 6) (oe j)) u) ≤ H1 u
  have e1 (k) : FM 6 (oe k) u = ∑ p ∈ range nL, TT k p*FM 6 (orb p) u := by
    simp only [oe, map_sum, map_smul, LinearMap.sum_apply, LinearMap.smul_apply, smul_eq_mul]
  have e2 (k) (hk : k ∈ range nM) : FM 6 (oe k) u = FM 6 (orb k) u := by
    have hk := mem_range.1 hk
    --> hk : k < nM
    rw [e1]; /-> ⊢ ∑ p ∈ range nL, TT k p * ((FM 6) (orb p)) u = ((FM 6) (orb k)) u -/ simp [TT, ob_J, not_le.2 hk, hk.trans_le hML]
  rw [H1_eq] at this
  --> this : … ≤ form₁ vn (ev u) (ev u) + 0.9 * ∫ (x : Space), ev u x ^ 2
  simp only [fo, ← FM_S]
  --> ⊢ (-0.9 * ∫ (x : Space), ev u x ^ 2) + ∑ x ∈ range nL, ∑ x_1 ∈ range nL, Ktot x x_1 * (((FM 6) (orb x)) u * ((FM 6) (orb x_1)) u) ≤ form₁ vn (ev u) (ev u)
  suffices e : ∑ a ∈ range nL, ∑ b ∈ range nL, Ktot a b*(FM 6 (orb a) u*FM 6 (orb b) u) =
    ∑ i ∈ range nL, ∑ j ∈ range nL, ob_Q i j*(FM 6 (oe i) u*FM 6 (oe j) u) by linarith
  simp only [sum_Ktot hML, ob_Q, add_mul, sum_add_distrib, sum_cut2 hML]
  --> ⊢ ∑ a ∈ range nM, ∑ b ∈ range nM, ob_K a b * … + ∑ k ∈ range nL, ob_ka k * ∑ a ∈ range nL, ∑ b ∈ range nL, TT k a * (((FM 6) (orb a)) u * ((FM 6) (orb b)) u) * TT k b = ∑ a ∈ range nM, ∑ b ∈ range nM, ob_K a b * (((FM 6) (oe a)) u * ((FM 6) (oe b)) u) + ∑ x ∈ range nL, ∑ x_1 ∈ range nL, (if x = x_1 then ob_ka x else 0) * (((FM 6) (oe x)) u * ((FM 6) (oe x_1)) u)
  congr 1
  --> ⊢ ∑ a ∈ range nM, ∑ b ∈ range nM, ob_K a b * (((FM 6) (orb a)) u * ((FM 6) (orb b)) u) = ∑ a ∈ range nM, ∑ b ∈ range nM, ob_K a b * (((FM 6) (oe a)) u * ((FM 6) (oe b)) u)
  · exact sum_congr rfl fun a ha => sum_congr rfl fun b hb => by rw [e2 a ha, e2 b hb]
  --> ⊢ ∑ k ∈ range nL, ob_ka k * ∑ a ∈ range nL, ∑ b ∈ range nL, TT k a * (((FM 6) (orb a)) u * ((FM 6) (orb b)) u) * TT k b = ∑ x ∈ range nL, ∑ x_1 ∈ range nL, (if x = x_1 then ob_ka x else 0) * (((FM 6) (oe x)) u * ((FM 6) (oe x_1)) u)
  refine sum_congr rfl fun k hk => ?_
  --> k : ℕ;  hk : k ∈ range nL
  --> ⊢ … = ∑ x ∈ range nL, (if k = x then ob_ka k else 0) * (((FM 6) (oe k)) u * ((FM 6) (oe x)) u)
  simp only [ite_mul, zero_mul, sum_ite_eq, if_pos hk]
  --> ⊢ … = ob_ka k * (((FM 6) (oe k)) u * ((FM 6) (oe k)) u)
  rw [e1, sum_mul_sum]
  --> ⊢ … = ob_ka k * ∑ i ∈ range nL, ∑ j ∈ range nL, TT k i * ((FM 6) (orb i)) u * (TT k j * ((FM 6) (orb j)) u)
  congr 1
  --> ⊢ ∑ a ∈ range nL, ∑ b ∈ range nL, TT k a * (((FM 6) (orb a)) u * ((FM 6) (orb b)) u) * TT k b = ∑ i ∈ range nL, ∑ j ∈ range nL, TT k i * ((FM 6) (orb i)) u * (TT k j * ((FM 6) (orb j)) u)
  exact sum_congr rfl fun _ _ => sum_congr rfl fun _ _ => by ring

end
end LB
end

-- Module PairA
section
namespace LB
set_option maxHeartbeats 200000
open Finset QM Numerics
noncomputable section
def wr (k : ℕ) (y : Config 2) : ℝ := wk k (rr y)
def r2 (y : Config 2) : ℝ := rr y^2
theorem weight_wr (k) : Weight (wr k) := weight_wk k
theorem weight_r2 : Weight r2 := by
  have h : Slow fun y : Config 2 => ‖y 0-y 1‖ := by fun_prop
  have := weight_rr.mul_slow h
  --> this : Weight fun x => rr x * ‖x 0 - x 1‖
  unfold r2; simp only [sq]; /-> ⊢ Weight fun y => rr y * rr y -/ exact this
def HI (F : Config 2 → ℝ) (v : ℝ) : Prop := Integrable F ∧ (∫ y, F y)/2 = v
theorem HI.add {F G v w} (h : HI F v) (k : HI G w) : HI (fun y => F y+G y) (v+w) :=
  ⟨h.1.add k.1, by rw [integral_add h.1 k.1, add_div, h.2, k.2]⟩
theorem HI.mul {F v} (h : HI F v) (c : ℝ) : HI (fun y => c*F y) (c*v) :=
  ⟨h.1.const_mul c, by rw [integral_const_mul, mul_div_assoc, h.2]⟩
theorem HI.eq {F v w A B} (h : HI F v) (e : ∀ y, w y*(A y*B y) = F y) : ip w A B = v := by
  simp only [ip, e, h.2]
theorem HI.nonneg {F v} (h : HI F v) (e : ∀ y, 0<rr y → 0 ≤ F y) : 0 ≤ v :=
  h.2 ▸ div_nonneg (integral_nonneg_of_ae (rr_ae.mono e)) two_pos.le
theorem hip (c : ℝ) {w F G : Config 2 → ℝ} (hw : Weight w) (hF : Rapid F) (hG : Rapid G) :
    HI (fun y => c*(w y*(F y*G y))) (c*ip w F G) :=
  HI.mul ⟨(hw.mul_rapid (hF.mul_slow hG.slow)).integrable, rfl⟩ c

theorem cusp_ineq {G m D E : Config 2 → ℝ} (hG : Rapid G) (hm : Rapid m) (hD : Rapid D) (hE : Rapid E) {a : ℝ} (ha : 0<a) (t : ℝ) :
    t^2*ip rr G G+2*t*ip rr D G ≤ t^2*((a/2+1/16)*(ip (wr 0) G G-2*ip (wr 1) G m+ip (wr 3) m m)
      +1/(2*a)*(ip r2 G G-2*ip (wr 2) G m+ip (wr 0) m m)+2*ip (wr 0) G m-ip (wr 1) m m)
      +2*t*(ip (wr 0) D m+ip (wr 0) E G-ip (wr 1) E m)+16*(ip r2 D D-2*ip rr D E+ip (wr 0) E E) := by
  have w := weight_wr
  --> w : ∀ (k : ℕ), Weight (wr k)
  have h1 := (((hip 1 (w 0) hG hG).add (hip (-2) (w 1) hG hm)).add (hip 1 (w 3) hm hm)).mul (a/2+1/16)
  --> h1 : HI (fun y => (a / 2 + 1 / 16) * (1 * (wr 0 y * (G y * G y)) + -2 * (wr 1 y * (G y * m y)) + 1 * (wr 3 y * (m y * m y)))) ((a / 2 + 1 / 16) * (1 * ip (wr 0) G G + -2 * ip (wr 1) G m + 1 * ip (wr 3) m m))
  have h2 := (((hip 1 weight_r2 hG hG).add (hip (-2) (w 2) hG hm)).add (hip 1 (w 0) hm hm)).mul (1/(2*a))
  --> h2 : HI (fun y => 1 / (2 * a) * (1 * (r2 y * (G y * G y)) + -2 * (wr 2 y * (G y * m y)) + 1 * (wr 0 y * (m y * m y)))) (1 / (2 * a) * (1 * ip r2 G G + -2 * ip (wr 2) G m + 1 * ip (wr 0) m m))
  have h3 := ((hip 2 (w 0) hG hm).add (hip (-1) (w 1) hm hm)).add (hip (-1) weight_rr hG hG)
  --> h3 : HI (fun y => 2 * (wr 0 y * (G y * m y)) + -1 * (wr 1 y * (m y * m y)) + -1 * (rr y * (G y * G y))) (2 * ip (wr 0) G m + -1 * ip (wr 1) m m + -1 * ip rr G G)
  have h4 := (((hip 1 (w 0) hD hm).add (hip 1 (w 0) hE hG)).add (hip (-1) (w 1) hE hm)).add (hip (-1) weight_rr hD hG)
  --> h4 : HI (fun y => 1 * (wr 0 y * (D y * m y)) + 1 * (wr 0 y * (E y * G y)) + -1 * (wr 1 y * (E y * m y)) + -1 * (rr y * (D y * G y))) (1 * ip (wr 0) D m + 1 * ip (wr 0) E G + -1 * ip (wr 1) E m + -1 * ip rr D G)
  have h5 := ((hip 1 weight_r2 hD hD).add (hip (-2) weight_rr hD hE)).add (hip 1 (w 0) hE hE)
  --> h5 : HI (fun y => 1 * (r2 y * (D y * D y)) + -2 * (rr y * (D y * E y)) + 1 * (wr 0 y * (E y * E y))) (1 * ip r2 D D + -2 * ip rr D E + 1 * ip (wr 0) E E)
  have := (((((h1.add h2).add h3).mul (t^2)).add (h4.mul (2*t))).add (h5.mul 16)).nonneg fun y hy => by
    --> y : Config 2;  hy : 0 < rr y  ⊢ (long)
    have e0 : wr 0 y = 1 := by simp [wr, wk]
    have e1 : wr 1 y = 1/rr y := by simp [wr, wk]
    have e2 : wr 2 y = rr y := by simp [wr, wk]
    have e3 : wr 3 y = 1/rr y^2 := by simp [wr, wk]
    have : 0 ≤ (t*(G y-m y/rr y)*(a-rr y))^2/(2*a)+(t*(G y-m y/rr y)/4-4*(rr y*D y-E y))^2 := by positivity
    refine this.trans_eq ?_
    simp only [e0, e1, e2, e3, r2]
    field_simp; ring
  --> this : 0 ≤ t ^ 2 * ((a / 2 + 1 / 16) * (1 * ip (wr 0) G G + -2 * ip (wr 1) G m + 1 * ip (wr 3) m m) + 1 / (2 * a) * (1 * ip r2 G G + -2 * ip (wr 2) G m + 1 * ip (wr 0) m m) + (2 * ip (wr 0) G m + -1 * ip (wr 1) m m + -1 * ip rr G G)) + 2 * t * (1 * ip (wr 0) D m + 1 * ip (wr 0) E G + -1 * ip (wr 1) E m + -1 * ip rr D G) + 16 * (1 * ip r2 D D + -2 * ip rr D E + 1 * ip (wr 0) E E)
  linarith

def TP (u v : TS) (y : Config 2) : ℝ := ev u (y 0)*ev v (y 1)
theorem rapid_TP (u v) : Rapid (TP u v) := (ev_trial u).rapid.pair (ev_trial v).rapid
theorem hi_sep (u v u' v' : TS) (k l : ℕ) (hk : k<11 := by norm_num) (hl : l<11 := by norm_num) :
    HI (fun y => (wt k (y 0)*(ev u (y 0)*ev u' (y 0)))*(wt l (y 1)*(ev v (y 1)*ev v' (y 1)))) (FM k u u'*FM l v v'/2) := by
  have I (k f g) : Integrable fun x => wt k x*(ev f x*ev g x) :=
    ((weight_wt k).mul_rapid ((ev_trial f).rapid.mul_slow (ev_trial g).rapid.slow)).integrable
  have key (F G : Space → ℝ) (hF : Integrable F) (hG : Integrable G) : HI (fun y => F (y 0)*G (y 1)) ((∫ x, F x)*(∫ x, G x)/2) := by
    have h1 := integral_fintype_prod_volume_eq_prod (ι := Fin 2) (E := fun _ => Space) ![F,G]
    --> h1 : ∫ (x : Fin 2 → Space), ∏ i, ![F, G] i (x i) = ∏ i, ∫ (x : Space), ![F, G] i x
    have h2 := Integrable.fintype_prod (f := ![F,G]) (μ := fun _ => volume) (fun i => by fin_cases i <;> assumption)
    --> h2 : Integrable (fun x => ∏ i, ![F, G] i (x i)) (Measure.pi fun x => volume)
    simp only [Fin.prod_univ_two] at h1 h2
    --> h1 : ∫ (x : Fin 2 → Space), ![F, G] 0 (x 0) * ![F, G] 1 (x 1) = (∫ (x : Space), ![F, G] 0 x) * ∫ (x : Space), ![F, G] 1 x
    --> h2 : Integrable (fun x => ![F, G] 0 (x 0) * ![F, G] 1 (x 1)) (Measure.pi fun x => volume)
    exact ⟨h2, congrArg (·/2) h1⟩
  rw [FM_wt hk, FM_wt hl]
  --> ⊢ HI … (((∫ (x : Space), wt k x * (ev u x * ev u' x)) * ∫ (x : Space), wt l x * (ev v x * ev v' x)) / 2)
  exact key _ _ (I k u u') (I l v v')
theorem ip_TP0 (u v u' v') : ip (wr 0) (TP u v) (TP u' v') = FM 6 u u'*FM 6 v v'/2 :=
  (hi_sep u v u' v' 6 6).eq fun y => by simp [wr, wk, wt, TP]; /-> ⊢ ev u (y 0) * ev v (y 1) * (ev u' (y 0) * ev v' (y 1)) = ev u (y 0) * ev u' (y 0) * (ev v (y 1) * ev v' (y 1)) -/ ring
def R2F (u v u' v' : TS) : ℝ := FM 10 u u'*FM 6 v v'+FM 6 u u'*FM 10 v v'-2*(FM 7 u u'*FM 7 v v'+FM 8 u u'*FM 8 v v'+FM 9 u u'*FM 9 v v')
theorem ip_TP2 (u v u' v') : ip r2 (TP u v) (TP u' v') = R2F u v u' v'/2 := by
  refine ((((hi_sep u v u' v' 10 6).add (hi_sep u v u' v' 6 10)).add
    ((((hi_sep u v u' v' 7 7).add (hi_sep u v u' v' 8 8)).add (hi_sep u v u' v' 9 9)).mul (-2))).eq fun y => ?_).trans (by unfold R2F; /-> ⊢ ((FM 10) u) u' * ((FM 6) v) v' / 2 + ((FM 6) u) u' * ((FM 10) v) v' / 2 + -2 * (((FM 7) u) u' * ((FM 7) v) v' / 2 + ((FM 8) u) u' * ((FM 8) v) v' / 2 + ((FM 9) u) u' * ((FM 9) v) v' / 2) = (((FM 10) u) u' * ((FM 6) v) v' + ((FM 6) u) u' * ((FM 10) v) v' - 2 * (((FM 7) u) u' * ((FM 7) v) v' + ((FM 8) u) u' * ((FM 8) v) v' + ((FM 9) u) u' * ((FM 9) v) v')) / 2 -/ ring)
  --> y : Config 2  ⊢ (long)
  have n (v : Space) : ‖v‖^2 = v 0^2+v 1^2+v 2^2 := by simp [EuclideanSpace.norm_sq_eq, Fin.sum_univ_three]
  simp [r2, rr, wt, TP, n]; ring

theorem ip_PF {w} (hw : Weight w) (p) {G} (hG : Rapid G) :
    ip w (PF fo p) G = ip w (TP (orb p.1) (orb p.2)) G-ip w (TP (orb p.2) (orb p.1)) G :=
  (((hip 1 hw (rapid_TP (orb p.1) (orb p.2)) hG).add (hip (-1) hw (rapid_TP (orb p.2) (orb p.1)) hG)).eq fun y => by
    --> ⊢ w y * (PF fo p y * G y) = 1 * (w y * (TP (orb p.1) (orb p.2) y * G y)) + -1 * (w y * (TP (orb p.2) (orb p.1) y * G y))
    simp only [PF, TP, fo]; ring).trans (by ring)
theorem ip_sum {ι : Type} {w} (hw : Weight w) (s : Finset ι) (c : ι → ℝ) {F : ι → Config 2 → ℝ} (hF : ∀ i, Rapid (F i)) {G} (hG : Rapid G) :
    ip w (fun y => ∑ i ∈ s, c i*F i y) G = ∑ i ∈ s, c i*ip w (F i) G := by
  simpa using ip_sums hw s {()} c (fun _ => 1) hF (fun _ => hG)
theorem RM_r2 (p q) : RM fo r2 p q = R2F (orb p.1) (orb p.2) (orb q.1) (orb q.2)-R2F (orb p.1) (orb p.2) (orb q.2) (orb q.1) := by
  rw [RM_comm, RM, ip_PF weight_r2 _ (rapid_PF fo_rap _), ip_comm, ip_comm _ (TP (orb q.2) _), ip_PF weight_r2 _ (rapid_TP _ _), ip_PF weight_r2 _ (rapid_TP _ _)]
  --> ⊢ ip r2 (TP (orb p.1) (orb p.2)) (TP (orb q.1) (orb q.2)) - ip r2 (TP (orb p.2) (orb p.1)) (TP (orb q.1) (orb q.2)) - (ip r2 (TP (orb p.1) (orb p.2)) (TP (orb q.2) (orb q.1)) - ip r2 (TP (orb p.2) (orb p.1)) (TP (orb q.2) (orb q.1))) = …
  simp only [ip_TP2, R2F]; ring

def WO (n : ℕ) (X : ℕ → ℕ → ℝ) (b : ℕ) : TS := ∑ a ∈ range n, X a b • orb a
def AG (n : ℕ) (X : ℕ → ℕ → ℝ) := PG fo (prs n) fun p => X p.1 p.2
section
variable (n : ℕ) {X : ℕ → ℕ → ℝ} (hX : ∀ i j, X j i = -X i j)
include hX
theorem AG_one : AG n X = fun y => ∑ b ∈ range n, 1*TP (WO n X b) (orb b) y := by
  funext y
  --> y : Config 2  ⊢ AG n X y = ∑ b ∈ range n, 1 * TP (WO n X b) (orb b) y
  have := sum_anti n (fun a b => fo a (y 0)*fo b (y 1)) X hX
  --> this : ∑ q ∈ range n, ∑ j ∈ range n, fo q (y 0) * fo j (y 1) * X q j = ∑ p ∈ prs n, (fo p.1 (y 0) * fo p.2 (y 1) - fo p.2 (y 0) * fo p.1 (y 1)) * X p.1 p.2
  simp only [AG, PG, PF, mul_comm (X _ _), ← this]
  --> ⊢ ∑ q ∈ range n, ∑ j ∈ range n, fo q (y 0) * fo j (y 1) * X q j = ∑ b ∈ range n, 1 * TP (WO n X b) (orb b) y
  rw [sum_comm]
  --> ⊢ ∑ y_1 ∈ range n, ∑ x ∈ range n, fo x (y 0) * fo y_1 (y 1) * X x y_1 = …
  refine rcongr fun b _ => ?_
  --> b : ℕ;  x✝ : b < n  ⊢ ∑ x ∈ range n, fo x (y 0) * fo b (y 1) * X x b = 1 * TP (WO n X b) (orb b) y
  simp only [TP, WO, ev_sum, ev_smul, one_mul, sum_mul, fo]
  --> ⊢ ∑ x ∈ range n, ev (orb x) (y 0) * ev (orb b) (y 1) * X x b = ∑ i ∈ range n, X i b * ev (orb i) (y 0) * ev (orb b) (y 1)
  exact rcongr fun a _ => by ring
theorem AG_two : AG n X = fun y => ∑ b ∈ range n, (-1)*TP (orb b) (WO n X b) y := by
  funext y
  --> y : Config 2  ⊢ AG n X y = ∑ b ∈ range n, -1 * TP (orb b) (WO n X b) y
  have : AG n X y = -AG n X ![y 1,y 0] := by
    simp only [AG, PG, ← sum_neg_distrib]
    --> ⊢ ∑ x ∈ prs n, X x.1 x.2 * PF fo x y = ∑ x ∈ prs n, -(X x.1 x.2 * PF fo x ![y 1, y 0])
    exact sum_congr rfl fun p _ => by simp [PF]; /-> p : ℕ × ℕ;  x✝ : p ∈ prs n  ⊢ X p.1 p.2 * (fo p.1 (y 0) * fo p.2 (y 1) - fo p.2 (y 0) * fo p.1 (y 1)) = -(X p.1 p.2 * (fo p.1 (y 1) * fo p.2 (y 0) - fo p.2 (y 1) * fo p.1 (y 0))) -/ ring
  rw [this, AG_one n hX, ← sum_neg_distrib]
  --> ⊢ ∑ x ∈ range n, -(1 * TP (WO n X x) (orb x) ![y 1, y 0]) = ∑ b ∈ range n, -1 * TP (orb b) (WO n X b) y
  exact rcongr fun b _ => by simp [TP]; /-> b : ℕ;  x✝ : b < n  ⊢ ev (WO n X b) (y 1) * ev (orb b) (y 0) = ev (orb b) (y 0) * ev (WO n X b) (y 1) -/ ring
theorem AG_ip {w} (hw : Weight w) : ip w (AG n X) (AG n X) =
    -∑ b ∈ range n, ∑ c ∈ range n, ip w (TP (WO n X b) (orb b)) (TP (orb c) (WO n X c)) := by
  nth_rw 1 [AG_one n hX]
  --> ⊢ ip w (fun y => ∑ b ∈ range n, 1 * TP (WO n X b) (orb b) y) (AG n X) = …
  rw [AG_two n hX, ip_sums hw _ _ _ _ (fun _ => rapid_TP _ _) (fun _ => rapid_TP _ _)]
  --> ⊢ ∑ i ∈ range n, ∑ j ∈ range n, 1 * ip w (TP (WO n X i) (orb i)) (TP (orb j) (WO n X j)) * -1 = …
  simp only [one_mul, mul_neg, mul_one, sum_neg_distrib]
theorem AG_TP (u v) : ip (wr 0) (TP u v) (AG n X) = (∑ b ∈ range n, FM 6 (WO n X b) u*FM 6 (orb b) v)/2 := by
  rw [ip_comm, AG_one n hX, ip_sum (weight_wr 0) _ _ (fun _ => rapid_TP _ _) (rapid_TP _ _)]
  --> ⊢ ∑ i ∈ range n, 1 * ip (wr 0) (TP (WO n X i) (orb i)) (TP u v) = …
  simp only [one_mul, ip_TP0, sum_div]
end

theorem pair_gram (h : Bas.Facts) (x : ℕ×ℕ → ℝ) : ip (wr 0) (PG fo (prs nM) x) (PG fo (prs nM) x) ≤ ∑ p ∈ prs nM, x p^2 := by
  let X (a b : ℕ) : ℝ := (if a<b then x (a,b) else 0)-(if b<a then x (b,a) else 0)
  have hX (i j) : X j i = -X i j := by simp only [X]; /-> ⊢ ((if j < i then x (j, i) else 0) - if i < j then x (i, j) else 0) = -((if i < j then x (i, j) else 0) - if j < i then x (j, i) else 0) -/ ring
  have hx (p) (hp : p ∈ prs nM) : X p.1 p.2 = x p := by
    have := (mem_prs.1 hp).1
    --> this : p.1 < p.2
    simp [X, this, this.not_gt]
  have e : PG fo (prs nM) x = AG nM X := funext fun y => sum_congr rfl fun p hp => by simp only [hx p hp]
  have P : PSD (range nM) fun p q => (if p=q then 1 else 0)-FM 6 (orb p) (orb q) := fun z => by
    --> z : ℕ → ℝ
    have := (orb_ok h).gram fun i => if i<nM then z i else 0
    --> this : 0 ≤ ∑ i ∈ range nL, ∑ j ∈ range nL, (if i < nM then z i else 0) * (fun p q => (if p = q then 1 else 0) - ∫ (y : Space), fo p y * fo q y) i j * if j < nM then z j else 0
    rw [rcut h.1.2.1 fun i hi _ => by simp [hi.not_gt]] at this
    --> this : 0 ≤ ∑ i ∈ range nM, …
    refine this.trans_eq (rcongr fun i hi => ?_)
    --> i : ℕ;  hi : i < nM
    --> ⊢ (∑ j ∈ range nL, (if i < nM then z i else 0) * (fun p q => (if p = q then 1 else 0) - ∫ (y : Space), fo p y * fo q y) i j * if j < nM then z j else 0) = …
    rw [rcut h.1.2.1 fun i hi _ => by simp [hi.not_gt]]
    --> ⊢ (∑ i_1 ∈ range nM, (if i < nM then z i else 0) * … i i_1 * if i_1 < nM then z i_1 else 0) = …
    exact rcongr fun j hj => by simp only [if_pos hi, if_pos hj, FM_S, fo]
  have Q : PSD (range nM) fun p q => FM 6 (WO nM X p) (WO nM X q) := fun z => by
    --> z : ℕ → ℝ
    simp only [mul_assoc, ← mul_sum]
    --> ⊢ 0 ≤ ∑ x ∈ range nM, z x * ∑ i ∈ range nM, ((FM 6) (WO nM X x)) (WO nM X i) * z i
    rw [← BF_sums, FM_S]; /-> ⊢ 0 ≤ ∫ (x : Space), ev (∑ i ∈ range nM, z i • WO nM X i) x * ev (∑ j ∈ range nM, z j • WO nM X j) x -/ exact integral_nonneg fun _ => mul_self_nonneg _
  have k1 := P.pair Q fun _ _ => FM_symm _ _ _
  --> k1 : 0 ≤ ∑ i ∈ range nM, ∑ j ∈ range nM, ((if i = j then 1 else 0) - ((FM 6) (orb i)) (orb j)) * ((FM 6) (WO nM X i)) (WO nM X j)
  have k2 (b) : FM 6 (WO nM X b) (WO nM X b) ≤ ∑ a ∈ range nM, X a b^2 := by
    have := P (X · b)
    --> this : 0 ≤ ∑ i ∈ range nM, ∑ j ∈ range nM, X i b * (fun p q => (if p = q then 1 else 0) - ((FM 6) (orb p)) (orb q)) i j * X j b
    simp only [mul_sub, sub_mul, sum_sub_distrib, sub_nonneg] at this
    --> this : ∑ x ∈ range nM, ∑ x_1 ∈ range nM, X x b * ((FM 6) (orb x)) (orb x_1) * X x_1 b ≤ ∑ x ∈ range nM, ∑ x_1 ∈ range nM, (X x b * if x = x_1 then 1 else 0) * X x_1 b
    rw [WO, BF_sums]; simp only [mul_sum, ← mul_assoc]
    --> ⊢ ∑ x ∈ range nM, ∑ x_1 ∈ range nM, X x b * ((FM 6) (orb x)) (orb x_1) * X x_1 b ≤ ∑ a ∈ range nM, X a b ^ 2
    exact this.trans_eq (rcongr fun a ha => by simp [ha, sq])
  have k3 : ∑ b ∈ range nM, ∑ a ∈ range nM, X a b^2 = 2*∑ p ∈ prs nM, x p^2 := by
    rw [sum_prs2 _ _ fun i => by simp [X], mul_sum]
    --> ⊢ ∑ p ∈ prs nM, (X p.2 p.1 ^ 2 + X p.1 p.2 ^ 2) = ∑ i ∈ prs nM, 2 * x i ^ 2
    exact sum_congr rfl fun p hp => by rw [hX p.1, hx p hp]; /-> p : ℕ × ℕ;  hp : p ∈ prs nM  ⊢ (-x p) ^ 2 + x p ^ 2 = 2 * x p ^ 2 -/ ring
  simp only [sub_mul, sum_sub_distrib, sub_nonneg] at k1
  --> k1 : ∑ x ∈ range nM, ∑ x_1 ∈ range nM, ((FM 6) (orb x)) (orb x_1) * ((FM 6) (WO nM X x)) (WO nM X x_1) ≤ ∑ x ∈ range nM, ∑ x_1 ∈ range nM, (if x = x_1 then 1 else 0) * ((FM 6) (WO nM X x)) (WO nM X x_1)
  have k4 := k1.trans (rle fun b hb => le_trans (by simp [hb]) (k2 b))
  --> k4 : ∑ x ∈ range nM, ∑ x_1 ∈ range nM, ((FM 6) (orb x)) (orb x_1) * ((FM 6) (WO nM X x)) (WO nM X x_1) ≤ ∑ i ∈ range nM, ∑ a ∈ range nM, X a i ^ 2
  rw [e, AG_one nM hX, ip_sums (weight_wr 0) _ _ _ _ (fun _ => rapid_TP _ _) (fun _ => rapid_TP _ _)]
  --> ⊢ ∑ i ∈ range nM, ∑ j ∈ range nM, 1 * ip (wr 0) (TP (WO nM X i) (orb i)) (TP (WO nM X j) (orb j)) * 1 ≤ ∑ p ∈ prs nM, x p ^ 2
  simp only [ip_TP0, one_mul, mul_one, ← sum_div, mul_comm (FM 6 (WO _ _ _) _)]
  --> ⊢ (∑ i ∈ range nM, ∑ i_1 ∈ range nM, ((FM 6) (orb i)) (orb i_1) * ((FM 6) (WO nM X i)) (WO nM X i_1)) / 2 ≤ ∑ p ∈ prs nM, x p ^ 2
  linarith

variable (m : ℕ) (π : ℕ → ℕ×ℕ)
def Om (i j : ℕ) : ℝ := RM fo r2 (π i) (π j)-∑ p ∈ prs nM, RM fo rr (π i) p*RM fo rr (π j) p
def Xi (i j : ℕ) : ℝ := (if i=j then 3/100 else 0)+16*Om π i j
def DP (d : ℕ → ℝ) (y : Config 2) : ℝ := ∑ i ∈ range m, d i*PF fo (π i) y
def rho (d : ℕ → ℝ) (p : ℕ×ℕ) : ℝ := ∑ i ∈ range m, d i*RM fo rr (π i) p
def EP (d : ℕ → ℝ) := PG fo (prs nM) (rho m π d)
theorem rapid_DP (d) : Rapid (DP m π d) := by
  have := rapid_PF fo_rap
  --> this : ∀ (p : ℕ × ℕ), Rapid (PF fo p)
  unfold DP; /-> ⊢ Rapid fun y => ∑ i ∈ range m, d i * PF fo (π i) y -/ fun_prop
theorem rapid_EP (d) : Rapid (EP m π d) := rapid_PG fo_rap _ _
theorem DP_ip {w} (hw : Weight w) (d) {G} (hG : Rapid G) : ip w (DP m π d) G = ∑ i ∈ range m, d i*ip w (PF fo (π i)) G :=
  ip_sum hw _ _ (fun _ => rapid_PF fo_rap _) hG
theorem PG_ip {w} (hw : Weight w) (s x) {G} (hG : Rapid G) : ip w (PG fo s x) G = ∑ p ∈ s, x p*ip w (PF fo p) G :=
  ip_sum hw _ _ (fun _ => rapid_PF fo_rap _) hG
theorem EP_ip {w} (hw : Weight w) (d) {G} (hG : Rapid G) :
    ip w (EP m π d) G = ∑ i ∈ range m, d i*∑ p ∈ prs nM, RM fo rr (π i) p*ip w (PF fo p) G := by
  rw [EP, PG_ip hw _ _ hG]; simp only [rho, sum_mul, mul_sum, mul_assoc]; /-> ⊢ ∑ p ∈ prs nM, ∑ x ∈ range m, d x * (RM fo rr (π x) p * ip w (PF fo p) G) = ∑ x ∈ range m, ∑ i ∈ prs nM, d x * (RM fo rr (π x) i * ip w (PF fo i) G) -/ exact sum_comm
theorem Om_ge (h : Bas.Facts) (d) :
    ip r2 (DP m π d) (DP m π d)-2*ip rr (DP m π d) (EP m π d)+ip (wr 0) (EP m π d) (EP m π d) ≤ bil (range m) (Om π) d d := by
  have e1 : ip r2 (DP m π d) (DP m π d) = ∑ i ∈ range m, ∑ j ∈ range m, d i*RM fo r2 (π i) (π j)*d j :=
    ip_sums weight_r2 _ _ _ _ (fun _ => rapid_PF fo_rap _) (fun _ => rapid_PF fo_rap _)
  have e2 : ip rr (DP m π d) (EP m π d) = ∑ p ∈ prs nM, rho m π d p^2 := by
    rw [ip_comm, EP, PG_ip weight_rr _ _ (rapid_DP m π d)]
    --> ⊢ ∑ p ∈ prs nM, rho m π d p * ip rr (PF fo p) (DP m π d) = ∑ p ∈ prs nM, rho m π d p ^ 2
    exact sum_congr rfl fun p _ => by rw [ip_comm, DP_ip m π weight_rr d (rapid_PF fo_rap _), sq]; /-> p : ℕ × ℕ;  x✝ : p ∈ prs nM  ⊢ rho m π d p * ∑ i ∈ range m, d i * ip rr (PF fo (π i)) (PF fo p) = rho m π d p * rho m π d p -/ rfl
  have e3 : ∑ i ∈ range m, ∑ j ∈ range m, d i*(∑ p ∈ prs nM, RM fo rr (π i) p*RM fo rr (π j) p)*d j = ∑ p ∈ prs nM, rho m π d p^2 := by
    simp only [rho, sq, sum_mul_sum]
    --> ⊢ … = ∑ p ∈ prs nM, ∑ i ∈ range m, ∑ j ∈ range m, d i * RM fo rr (π i) p * (d j * RM fo rr (π j) p)
    rw [sum_comm (s := prs nM)]; refine rcongr fun i _ => ?_
    --> i : ℕ;  x✝ : i < m
    --> ⊢ … = ∑ x ∈ prs nM, ∑ j ∈ range m, d i * RM fo rr (π i) x * (d j * RM fo rr (π j) x)
    rw [sum_comm (s := prs nM)]; refine rcongr fun j _ => ?_
    --> j : ℕ;  x✝ : j < m  ⊢ … = ∑ x ∈ prs nM, …
    rw [mul_sum, sum_mul]; /-> ⊢ ∑ i_1 ∈ prs nM, d i * (RM fo rr (π i) i_1 * RM fo rr (π j) i_1) * d j = … -/ exact sum_congr rfl fun p _ => by ring
  have e4 : ip (wr 0) (EP m π d) (EP m π d) ≤ _ := pair_gram h (rho m π d)
  --> e4 : ip (wr 0) (EP m π d) (EP m π d) ≤ ∑ p ∈ prs nM, rho m π d p ^ 2
  simp only [bil, Om, mul_sub, sub_mul, sum_sub_distrib]
  --> ⊢ … ≤ ∑ x ∈ range m, ∑ x_1 ∈ range m, d x * RM fo r2 (π x) (π x_1) * d x_1 - ∑ x ∈ range m, ∑ x_1 ∈ range m, (d x * ∑ p ∈ prs nM, RM fo rr (π x) p * RM fo rr (π x_1) p) * d x_1
  linarith
theorem Om_nonneg (h : Bas.Facts) (d) : 0 ≤ bil (range m) (Om π) d d := by
  have hD := rapid_DP m π d
  --> hD : Rapid (DP m π d)
  have hE := rapid_EP m π d
  --> hE : Rapid (EP m π d)
  have := (((hip 1 weight_r2 hD hD).add (hip (-2) weight_rr hD hE)).add (hip 1 (weight_wr 0) hE hE)).nonneg fun y _ => by
    --> y : Config 2;  x✝ : 0 < rr y
    --> ⊢ 0 ≤ 1 * (r2 y * (DP m π d y * DP m π d y)) + -2 * (rr y * (DP m π d y * EP m π d y)) + 1 * (wr 0 y * (EP m π d y * EP m π d y))
    have e0 : wr 0 y = 1 := by simp [wr, wk]
    simp only [e0, r2]; /-> ⊢ 0 ≤ 1 * (rr y ^ 2 * (DP m π d y * DP m π d y)) + … + 1 * (1 * (EP m π d y * EP m π d y)) -/ linarith [sq_nonneg (rr y*DP m π d y-EP m π d y)]
  --> this : 0 ≤ 1 * ip r2 (DP m π d) (DP m π d) + -2 * ip rr (DP m π d) (EP m π d) + 1 * ip (wr 0) (EP m π d) (EP m π d)
  linarith [Om_ge m π h d]
theorem Xi_bil (d) : bil (range m) (Xi π) d d = ∑ i ∈ range m, 3/100*d i^2+16*bil (range m) (Om π) d d := by
  simp only [bil, Xi, mul_add, add_mul, sum_add_distrib, mul_sum]
  --> ⊢ ∑ x ∈ range m, ∑ x_1 ∈ range m, (d x * if x = x_1 then 3 / 100 else 0) * d x_1 + ∑ x ∈ range m, ∑ x_1 ∈ range m, d x * (16 * Om π x x_1) * d x_1 = ∑ i ∈ range m, 3 / 100 * d i ^ 2 + ∑ x ∈ range m, ∑ i ∈ range m, 16 * (d x * Om π x i * d i)
  congr 1
  --> ⊢ … = ∑ i ∈ range m, 3 / 100 * d i ^ 2
  · exact rcongr fun i hi => by simp [hi]; /-> i : ℕ;  hi : i < m  ⊢ d i * (3 / 100) * d i = 3 / 100 * d i ^ 2 -/ ring
  --> ⊢ ∑ x ∈ range m, ∑ x_1 ∈ range m, d x * (16 * Om π x x_1) * d x_1 = ∑ x ∈ range m, ∑ i ∈ range m, 16 * (d x * Om π x i * d i)
  · exact rcongr fun i _ => rcongr fun j _ => by ring
theorem Xi_psd (h : Bas.Facts) : PSD (range m) (Xi π) := fun d => by
  have := Om_nonneg m π h d
  --> this : 0 ≤ bil (range m) (Om π) d d
  show 0 ≤ bil (range m) (Xi π) d d
  rw [Xi_bil]; /-> ⊢ 0 ≤ ∑ i ∈ range m, 3 / 100 * d i ^ 2 + 16 * bil (range m) (Om π) d d -/ positivity

def OKp (g : ℕ×ℕ → ℝ) (ψ : ℕ → ℝ) (α : ℝ) : Prop := ∀ (t : ℝ) (d : ℕ → ℝ),
  t^2*bil (prs nL) (RM fo rr) g g+2*t*∑ i ∈ range m, d i*∑ q ∈ prs nL, RM fo rr (π i) q*g q ≤
    t^2*α+2*t*∑ i ∈ range m, d i*ψ i+bil (range m) (Xi π) d d
theorem young (t : ℝ) (d v ψ : ℕ → ℝ) : 2*t*∑ i ∈ range m, d i*v i ≤
    t^2*(100/3*∑ i ∈ range m, (v i-ψ i)^2)+2*t*∑ i ∈ range m, d i*ψ i+∑ i ∈ range m, 3/100*d i^2 := by
  simp only [mul_sum, ← sum_add_distrib]
  --> ⊢ ∑ i ∈ range m, 2 * t * (d i * v i) ≤ ∑ x ∈ range m, (t ^ 2 * (100 / 3 * (v x - ψ x) ^ 2) + 2 * t * (d x * ψ x) + 3 / 100 * d x ^ 2)
  exact rle fun i _ => by linarith [sq_nonneg (t*(v i-ψ i)-3/100*d i)]
theorem OK_M (h : Bas.Facts) {g ψ α} (H : bil (prs nL) (RM fo rr) g g+100/3*∑ i ∈ range m, (∑ q ∈ prs nL, RM fo rr (π i) q*g q-ψ i)^2 ≤ α) :
    OKp m π g ψ α := fun t d => by
  --> ⊢ t ^ 2 * bil (prs nL) (RM fo rr) g g + 2 * t * ∑ i ∈ range m, d i * ∑ q ∈ prs nL, RM fo rr (π i) q * g q ≤ t ^ 2 * α + 2 * t * ∑ i ∈ range m, d i * ψ i + bil (range m) (Xi π) d d
  have := young m t d (fun i => ∑ q ∈ prs nL, RM fo rr (π i) q*g q) ψ
  --> this : 2 * t * ∑ i ∈ range m, d i * ∑ q ∈ prs nL, RM fo rr (π i) q * g q ≤ t ^ 2 * (100 / 3 * ∑ i ∈ range m, (∑ q ∈ prs nL, RM fo rr (π i) q * g q - ψ i) ^ 2) + 2 * t * ∑ i ∈ range m, d i * ψ i + ∑ i ∈ range m, 3 / 100 * d i ^ 2
  linarith [mul_le_mul_of_nonneg_left H (sq_nonneg t), Xi_bil m π d, Om_nonneg m π h d]
theorem OK_L (h : Bas.Facts) {g ψ α G F} {a : ℝ} (ha : 0<a) (hF : Rapid F) (e : G = PG fo (prs nL) g)
    (H : (a/2+1/16)*(ip (wr 0) G G-2*ip (wr 1) G F+ip (wr 3) F F)
      +1/(2*a)*(ip r2 G G-2*ip (wr 2) G F+ip (wr 0) F F)+2*ip (wr 0) G F-ip (wr 1) F F+
      100/3*∑ i ∈ range m, (ip (wr 0) (PF fo (π i)) F+∑ p ∈ prs nM, RM fo rr (π i) p*(ip (wr 0) (PF fo p) G-ip (wr 1) (PF fo p) F)-ψ i)^2 ≤ α) :
    OKp m π g ψ α := fun t d => by
  --> ⊢ t ^ 2 * bil (prs nL) (RM fo rr) g g + 2 * t * ∑ i ∈ range m, d i * ∑ q ∈ prs nL, RM fo rr (π i) q * g q ≤ t ^ 2 * α + 2 * t * ∑ i ∈ range m, d i * ψ i + bil (range m) (Xi π) d d
  have hG : Rapid G := e ▸ rapid_PG fo_rap _ _
  have k1 := young m t d (fun i => ip (wr 0) (PF fo (π i)) F+∑ p ∈ prs nM, RM fo rr (π i) p*(ip (wr 0) (PF fo p) G-ip (wr 1) (PF fo p) F)) ψ
  --> k1 : 2 * t * ∑ i ∈ range m, d i * (ip (wr 0) (PF fo (π i)) F + ∑ p ∈ prs nM, RM fo rr (π i) p * (ip (wr 0) (PF fo p) G - ip (wr 1) (PF fo p) F)) ≤ t ^ 2 * (100 / 3 * ∑ i ∈ range m, (ip (wr 0) (PF fo (π i)) F + ∑ p ∈ prs nM, RM fo rr (π i) p * (ip (wr 0) (PF fo p) G - ip (wr 1) (PF fo p) F) - ψ i) ^ 2) + 2 * t * ∑ i ∈ range m, d i * ψ i + ∑ i ∈ range m, 3 / 100 * d i ^ 2
  have k2 := cusp_ineq hG hF (rapid_DP m π d) (rapid_EP m π d) ha t
  --> k2 : t ^ 2 * ip rr G G + 2 * t * ip rr (DP m π d) G ≤ t ^ 2 * ((a / 2 + 1 / 16) * (ip (wr 0) G G - 2 * ip (wr 1) G F + ip (wr 3) F F) + 1 / (2 * a) * (ip r2 G G - 2 * ip (wr 2) G F + ip (wr 0) F F) + 2 * ip (wr 0) G F - ip (wr 1) F F) + 2 * t * (ip (wr 0) (DP m π d) F + ip (wr 0) (EP m π d) G - ip (wr 1) (EP m π d) F) + 16 * (ip r2 (DP m π d) (DP m π d) - 2 * ip rr (DP m π d) (EP m π d) + ip (wr 0) (EP m π d) (EP m π d))
  have e1 : ip rr G G = bil (prs nL) (RM fo rr) g g := by rw [e, ip_PG fo_rap weight_rr]
  have e2 : ip rr (DP m π d) G = ∑ i ∈ range m, d i*∑ q ∈ prs nL, RM fo rr (π i) q*g q := by
    rw [DP_ip m π weight_rr d hG]; refine rcongr fun i _ => ?_
    --> i : ℕ;  x✝ : i < m  ⊢ d i * ip rr (PF fo (π i)) G = d i * ∑ q ∈ prs nL, RM fo rr (π i) q * g q
    rw [ip_comm, e, PG_ip weight_rr _ _ (rapid_PF fo_rap _)]
    --> ⊢ d i * ∑ p ∈ prs nL, g p * ip rr (PF fo p) (PF fo (π i)) = d i * ∑ q ∈ prs nL, RM fo rr (π i) q * g q
    congr 1; /-> ⊢ ∑ p ∈ prs nL, g p * ip rr (PF fo p) (PF fo (π i)) = ∑ q ∈ prs nL, RM fo rr (π i) q * g q -/ exact sum_congr rfl fun q _ => by rw [RM_comm, mul_comm]; /-> q : ℕ × ℕ;  x✝ : q ∈ prs nL  ⊢ ip rr (PF fo q) (PF fo (π i)) * g q = RM fo rr q (π i) * g q -/ rfl
  have e3 : ip (wr 0) (DP m π d) F+ip (wr 0) (EP m π d) G-ip (wr 1) (EP m π d) F =
      ∑ i ∈ range m, d i*(ip (wr 0) (PF fo (π i)) F+∑ p ∈ prs nM, RM fo rr (π i) p*(ip (wr 0) (PF fo p) G-ip (wr 1) (PF fo p) F)) := by
    rw [DP_ip m π (weight_wr 0) d hF, EP_ip m π (weight_wr 0) d hG, EP_ip m π (weight_wr 1) d hF]
    --> ⊢ ∑ i ∈ range m, d i * ip (wr 0) (PF fo (π i)) F + ∑ i ∈ range m, d i * ∑ p ∈ prs nM, RM fo rr (π i) p * ip (wr 0) (PF fo p) G - ∑ i ∈ range m, d i * ∑ p ∈ prs nM, RM fo rr (π i) p * ip (wr 1) (PF fo p) F = …
    simp only [mul_add, mul_sub, sum_add_distrib, sum_sub_distrib]; /-> ⊢ … = ∑ i ∈ range m, d i * ip (wr 0) (PF fo (π i)) F + (∑ x ∈ range m, d x * ∑ x_1 ∈ prs nM, RM fo rr (π x) x_1 * ip (wr 0) (PF fo x_1) G - ∑ x ∈ range m, d x * ∑ x_1 ∈ prs nM, RM fo rr (π x) x_1 * ip (wr 1) (PF fo x_1) F) -/ ring
  rw [e1, e2, e3] at k2
  --> k2 : t ^ 2 * bil (prs nL) (RM fo rr) g g + 2 * t * ∑ i ∈ range m, d i * ∑ q ∈ prs nL, RM fo rr (π i) q * g q ≤ … + 2 * t * ∑ i ∈ range m, d i * (ip (wr 0) (PF fo (π i)) F + ∑ p ∈ prs nM, RM fo rr (π i) p * (ip (wr 0) (PF fo p) G - ip (wr 1) (PF fo p) F)) + …
  linarith [mul_le_mul_of_nonneg_left H (sq_nonneg t), Xi_bil m π d, Om_ge m π h d]
end
end LB
end

-- Module LG
section
namespace LB
set_option maxHeartbeats 200000
open Finset QM Numerics Real
noncomputable section

def gX (s a b : ℕ) : ℝ := lt_g s b a

theorem gX_anti (s i j) : gX s j i = -gX s i j := by
  unfold gX lt_g
  --> ⊢ (if ba_par j = ba_par i then if j < i then lt_gu s j i else if i < j then -lt_gu s i j else 0 else 0) = -if ba_par i = ba_par j then if i < j then lt_gu s i j else if j < i then -lt_gu s j i else 0 else 0
  by_cases h : ba_par i = ba_par j
  --> h : ba_par i = ba_par j
  · rw [if_pos h, if_pos h.symm]
    --> ⊢ (if j < i then lt_gu s j i else if i < j then -lt_gu s i j else 0) = -…
    rcases lt_trichotomy i j with c|c|c
    --> c : i < j
    · simp only [if_pos c, if_neg c.asymm]
    --> c : i = j
    · simp only [c, lt_irrefl, if_false, neg_zero]
    --> c : j < i
    · simp only [if_pos c, if_neg c.asymm, neg_neg]
  --> h : ¬ba_par i = ba_par j
  · rw [if_neg h, if_neg (Ne.symm h), neg_zero]

theorem gX_par {s a b} (h : ba_par a ≠ ba_par b) : lt_g s b a = 0 := by
  rw [lt_g, if_neg h]

theorem o_inv (t) {s s'} (hs : s<2) (h : s' = ba_o t s) : ba_o t s' = s := by
  subst h; unfold ba_o; /-> ⊢ (if t = 9 then 1 - if t = 9 then 1 - s else s else if t = 9 then 1 - s else s) = s -/ split_ifs <;> omega

theorem O0_eq (t) {a c} (h : a ≤ c) : FM (t+7) (orb a) (orb c) = lt_O0 t c a := by
  rw [lt_O0, if_pos h]
  --> ⊢ ((FM (t + 7)) (orb a)) (orb c) = if ba_par c = ba_o (t + 7) (ba_par a) then ∑ i ∈ range (ba_len a), ba_C a i * lt_BC t c i else 0
  simp only [orb, vec, BF_sums, FM_chi (t+7) (par_lt a) (par_lt c)]
  --> ⊢ ∑ x ∈ range (ba_len a), ba_C a x * ∑ x_1 ∈ range (ba_len c), (if ba_par c = ba_o (t + 7) (ba_par a) then ba_B (t + 7) (ba_par a) x x_1 else 0) * ba_C c x_1 = …
  split_ifs with e
  --> e : ba_par c = ba_o (t + 7) (ba_par a)
  --> ⊢ ∑ x ∈ range (ba_len a), ba_C a x * ∑ x_1 ∈ range (ba_len c), ba_B (t + 7) (ba_par a) x x_1 * ba_C c x_1 = …
  · simp only [lt_BC, o_inv _ (par_lt a) e]
  --> e : ¬ba_par c = ba_o (t + 7) (ba_par a)
  --> ⊢ ∑ x ∈ range (ba_len a), ba_C a x * ∑ x ∈ range (ba_len c), 0 * ba_C c x = 0
  · simp

theorem O_eq (t a c) : FM (t+6) (orb a) (orb c) = lt_O t c a := by
  rw [lt_O]
  --> ⊢ ((FM (t + 6)) (orb a)) (orb c) = if t = 0 then ba_G a c else if a ≤ c then lt_O0 (t - 1) c a else lt_O0 (t - 1) a c
  rcases t with _|t
  --> ⊢ ((FM (0 + 6)) (orb a)) (orb c) = if 0 = 0 then ba_G a c else if a ≤ c then lt_O0 (0 - 1) c a else lt_O0 (0 - 1) a c
  · rw [if_pos rfl]; /-> ⊢ ((FM (0 + 6)) (orb a)) (orb c) = ba_G a c -/ exact orb_gram a c
  --> ⊢ ((FM (t + 1 + 6)) (orb a)) (orb c) = if t + 1 = 0 then ba_G a c else if a ≤ c then lt_O0 (t + 1 - 1) c a else lt_O0 (t + 1 - 1) a c
  rw [if_neg (by omega)]
  --> ⊢ ((FM (t + 1 + 6)) (orb a)) (orb c) = if a ≤ c then lt_O0 (t + 1 - 1) c a else lt_O0 (t + 1 - 1) a c
  split_ifs with h
  --> h : a ≤ c  ⊢ ((FM (t + 1 + 6)) (orb a)) (orb c) = lt_O0 (t + 1 - 1) c a
  · exact O0_eq t h
  --> h : ¬a ≤ c  ⊢ ((FM (t + 1 + 6)) (orb a)) (orb c) = lt_O0 (t + 1 - 1) a c
  · rw [FM_symm]; /-> ⊢ ((FM (t + 1 + 6)) (orb c)) (orb a) = lt_O0 (t + 1 - 1) a c -/ exact O0_eq t (by omega)

theorem O_par {t a c} (h : ba_par c ≠ ba_o t (ba_par a)) : FM t (orb a) (orb c) = 0 := by
  simp only [orb, vec, BF_sums, FM_chi t (par_lt a) (par_lt c), if_neg h]; /-> ⊢ ∑ x ∈ range (ba_len a), ba_C a x * ∑ x ∈ range (ba_len c), 0 * ba_C c x = 0 -/ simp

theorem H_eq (t s b c) : FM (t+6) (WO nL (gX s) b) (orb c) = lt_H t b c s := by
  simp only [WO, map_sum, map_smul, LinearMap.sum_apply, LinearMap.smul_apply, smul_eq_mul, gX]
  --> ⊢ ∑ x ∈ range nL, lt_g s b x * ((FM (t + 6)) (orb x)) (orb c) = lt_H t b c s
  rw [lt_H]
  --> ⊢ … = if ba_par c = ba_o (t + 6) (ba_par b) then ∑ a ∈ range nL, if ba_par a = ba_par b then lt_g s b a * lt_O t c a else 0 else 0
  by_cases h : ba_par c = ba_o (t+6) (ba_par b)
  --> h : ba_par c = ba_o (t + 6) (ba_par b)
  · rw [if_pos h]
    --> ⊢ ∑ x ∈ range nL, lt_g s b x * ((FM (t + 6)) (orb x)) (orb c) = ∑ a ∈ range nL, if ba_par a = ba_par b then lt_g s b a * lt_O t c a else 0
    refine sum_congr rfl fun a _ => ?_
    --> a : ℕ;  x✝ : a ∈ range nL
    --> ⊢ lt_g s b a * ((FM (t + 6)) (orb a)) (orb c) = if ba_par a = ba_par b then lt_g s b a * lt_O t c a else 0
    split_ifs with e
    --> e : ba_par a = ba_par b  ⊢ lt_g s b a * ((FM (t + 6)) (orb a)) (orb c) = lt_g s b a * lt_O t c a
    · rw [O_eq]
    --> e : ¬ba_par a = ba_par b  ⊢ lt_g s b a * ((FM (t + 6)) (orb a)) (orb c) = 0
    · rw [gX_par e, zero_mul]
  --> h : ¬ba_par c = ba_o (t + 6) (ba_par b)
  · rw [if_neg h]
    --> ⊢ ∑ x ∈ range nL, lt_g s b x * ((FM (t + 6)) (orb x)) (orb c) = 0
    refine sum_eq_zero fun a _ => ?_
    --> a : ℕ;  x✝ : a ∈ range nL  ⊢ lt_g s b a * ((FM (t + 6)) (orb a)) (orb c) = 0
    by_cases e : ba_par a = ba_par b
    --> e : ba_par a = ba_par b
    · rw [O_par (by rwa [e]), mul_zero]
    --> e : ¬ba_par a = ba_par b
    · rw [gX_par e, zero_mul]

theorem H_eq' (t s b c) : FM (t+6) (orb c) (WO nL (gX s) b) = lt_H t b c s := by
  rw [FM_symm, H_eq]

theorem G0_eq (s) : ip (wr 0) (AG nL (gX s)) (AG nL (gX s)) = lt_G0 s := by
  rw [AG_ip nL (gX_anti s) (weight_wr 0), lt_G0]
  --> ⊢ -∑ b ∈ range nL, ∑ c ∈ range nL, ip (wr 0) (TP (WO nL (gX s) b) (orb b)) (TP (orb c) (WO nL (gX s) c)) = -∑ b ∈ range nL, ∑ c ∈ range nL, lt_H 0 b c s * lt_H 0 c b s / 2
  congr 1
  --> ⊢ ∑ b ∈ range nL, ∑ c ∈ range nL, ip (wr 0) (TP (WO nL (gX s) b) (orb b)) (TP (orb c) (WO nL (gX s) c)) = ∑ b ∈ range nL, ∑ c ∈ range nL, lt_H 0 b c s * lt_H 0 c b s / 2
  refine sum_congr rfl fun b _ => sum_congr rfl fun c _ => ?_
  --> b : ℕ;  x✝¹ : b ∈ range nL;  c : ℕ;  x✝ : c ∈ range nL
  --> ⊢ ip (wr 0) (TP (WO nL (gX s) b) (orb b)) (TP (orb c) (WO nL (gX s) c)) = lt_H 0 b c s * lt_H 0 c b s / 2
  rw [ip_TP0, ← H_eq 0 s b c, ← H_eq' 0 s c b]

theorem G2_eq (s) : ip r2 (AG nL (gX s)) (AG nL (gX s)) = lt_G2 s := by
  rw [AG_ip nL (gX_anti s) weight_r2, lt_G2]
  --> ⊢ -∑ b ∈ range nL, ∑ c ∈ range nL, ip r2 (TP (WO nL (gX s) b) (orb b)) (TP (orb c) (WO nL (gX s) c)) = -∑ b ∈ range nL, ∑ c ∈ range nL, (lt_H 4 b c s * lt_H 0 c b s + lt_H 0 b c s * lt_H 4 c b s - 2 * (lt_H 1 b c s * lt_H 1 c b s + lt_H 2 b c s * lt_H 2 c b s + lt_H 3 b c s * lt_H 3 c b s)) / 2
  congr 1
  --> ⊢ ∑ b ∈ range nL, ∑ c ∈ range nL, ip r2 (TP (WO nL (gX s) b) (orb b)) (TP (orb c) (WO nL (gX s) c)) = ∑ b ∈ range nL, ∑ c ∈ range nL, (lt_H 4 b c s * lt_H 0 c b s + lt_H 0 b c s * lt_H 4 c b s - 2 * (lt_H 1 b c s * lt_H 1 c b s + lt_H 2 b c s * lt_H 2 c b s + lt_H 3 b c s * lt_H 3 c b s)) / 2
  refine sum_congr rfl fun b _ => sum_congr rfl fun c _ => ?_
  --> b : ℕ;  x✝¹ : b ∈ range nL;  c : ℕ;  x✝ : c ∈ range nL
  --> ⊢ ip r2 (TP (WO nL (gX s) b) (orb b)) (TP (orb c) (WO nL (gX s) c)) = (lt_H 4 b c s * lt_H 0 c b s + lt_H 0 b c s * lt_H 4 c b s - 2 * (lt_H 1 b c s * lt_H 1 c b s + lt_H 2 b c s * lt_H 2 c b s + lt_H 3 b c s * lt_H 3 c b s)) / 2
  rw [ip_TP2, R2F]
  --> ⊢ (((FM 10) (WO nL (gX s) b)) (orb c) * ((FM 6) (orb b)) (WO nL (gX s) c) + ((FM 6) (WO nL (gX s) b)) (orb c) * ((FM 10) (orb b)) (WO nL (gX s) c) - 2 * (((FM 7) (WO nL (gX s) b)) (orb c) * ((FM 7) (orb b)) (WO nL (gX s) c) + ((FM 8) (WO nL (gX s) b)) (orb c) * ((FM 8) (orb b)) (WO nL (gX s) c) + ((FM 9) (WO nL (gX s) b)) (orb c) * ((FM 9) (orb b)) (WO nL (gX s) c))) / 2 = …
  simp only [← H_eq _ s b c, ← H_eq' _ s c b]

theorem PG_eq (s) (p : ℕ × ℕ) : ip (wr 0) (PF fo p) (AG nL (gX s)) = lt_PG s p.1 p.2-lt_PG s p.2 p.1 := by
  rw [ip_PF (weight_wr 0) p (show Rapid (AG nL (gX s)) from rapid_PG fo_rap _ _), AG_TP nL (gX_anti s), AG_TP nL (gX_anti s)]
  --> ⊢ (∑ b ∈ range nL, ((FM 6) (WO nL (gX s) b)) (orb p.1) * ((FM 6) (orb b)) (orb p.2)) / 2 - (∑ b ∈ range nL, ((FM 6) (WO nL (gX s) b)) (orb p.2) * ((FM 6) (orb b)) (orb p.1)) / 2 = lt_PG s p.1 p.2 - lt_PG s p.2 p.1
  simp only [lt_PG, lt_H0, ← H_eq, ← O_eq]

theorem lh_err (t b c s) (hg : ∀ a, a < nL → |lt_g s b a-lh_g s b a| ≤ lh_dg)
    (ho : ∀ a, a < nL → |lt_O t c a-lh_o t c a| ≤ lh_do) : |lt_H t b c s-lh_H t b c s| ≤ lh_e t b c s := by
  have key : |∑ a ∈ range nL, (lt_g s b a*lt_O t c a-lh_g s b a*lh_o t c a)| ≤ lh_e t b c s := by
    rw [lh_e, lh_ga, lh_oa, ← sum_add_distrib]
    --> ⊢ … ≤ ∑ x ∈ range nL, (|lt_g s b x| * lh_do + lh_dg * |lh_o t c x|)
    refine (abs_sum_le_sum_abs _ _).trans (sum_le_sum fun a ha => ?_)
    --> a : ℕ;  ha : a ∈ range nL
    --> ⊢ |lt_g s b a * lt_O t c a - lh_g s b a * lh_o t c a| ≤ |lt_g s b a| * lh_do + lh_dg * |lh_o t c a|
    have ha := mem_range.1 ha
    --> ha : a < nL
    rw [show lt_g s b a*lt_O t c a-lh_g s b a*lh_o t c a =
      lt_g s b a*(lt_O t c a-lh_o t c a)+(lt_g s b a-lh_g s b a)*lh_o t c a by ring]
    --> ⊢ |lt_g s b a * (lt_O t c a - lh_o t c a) + (lt_g s b a - lh_g s b a) * lh_o t c a| ≤ …
    refine (abs_add_le _ _).trans ?_
    --> ⊢ |…| + |…| ≤ …
    rw [abs_mul, abs_mul]
    --> ⊢ |lt_g s b a| * |lt_O t c a - lh_o t c a| + |lt_g s b a - lh_g s b a| * |lh_o t c a| ≤ …
    exact add_le_add (mul_le_mul_of_nonneg_left (ho a ha) (abs_nonneg _))
      (mul_le_mul_of_nonneg_right (hg a ha) (abs_nonneg _))
  rw [lt_H, lh_H]
  --> ⊢ |(if ba_par c = ba_o (t + 6) (ba_par b) then ∑ a ∈ range nL, if ba_par a = ba_par b then lt_g s b a * lt_O t c a else 0 else 0) - if ba_par c = ba_o (t + 6) (ba_par b) then (↑(lh_n0 t b c s) + (↑(lh_n1 t b c s) + ↑(lh_n2 t b c s) / 33554432) / 33554432) / 8589934592 - lh_gs s b - lh_os t c else 0| ≤ lh_e t b c s
  by_cases h : ba_par c = ba_o (t+6) (ba_par b)
  --> h : ba_par c = ba_o (t + 6) (ba_par b)
  · rw [if_pos h, if_pos h]
    --> ⊢ |(∑ a ∈ range nL, …) - (… - lh_os t c)| ≤ lh_e t b c s
    refine le_trans (le_of_eq (congrArg abs ?_)) key
    --> ⊢ … = ∑ a ∈ range nL, (lt_g s b a * lt_O t c a - lh_g s b a * lh_o t c a)
    simp only [lh_n0, lh_n1, lh_n2, lh_gs, lh_os, Nat.cast_sum, sum_div, ← sum_add_distrib, ← sum_sub_distrib]
    --> ⊢ ∑ x ∈ range nL, ((if ba_par x = ba_par b then lt_g s b x * lt_O t c x else 0) - ((↑(lh_gh s b x * lh_oh t c x) + (↑(lh_gh s b x * lh_ol t c x + lh_gl s b x * lh_oh t c x) + ↑(lh_gl s b x * lh_ol t c x) / 33554432) / 33554432) / 8589934592 - (lh_g s b x * 32768 + 131072) - lh_o t c x * 4)) = …
    refine sum_congr rfl fun a _ => ?_
    --> a : ℕ;  x✝ : a ∈ range nL
    --> ⊢ (if ba_par a = ba_par b then lt_g s b a * lt_O t c a else 0) - ((↑(lh_gh s b a * lh_oh t c a) + (↑(lh_gh s b a * lh_ol t c a + lh_gl s b a * lh_oh t c a) + ↑(lh_gl s b a * lh_ol t c a) / 33554432) / 33554432) / 8589934592 - (lh_g s b a * 32768 + 131072) - lh_o t c a * 4) = lt_g s b a * lt_O t c a - lh_g s b a * lh_o t c a
    have : (if ba_par a = ba_par b then lt_g s b a*lt_O t c a else 0) = lt_g s b a*lt_O t c a := by
      by_cases h : ba_par a = ba_par b
      --> h : ba_par a = ba_par b
      · rw [if_pos h]
      --> h : ¬ba_par a = ba_par b
      · rw [lt_g, if_neg h, if_neg h, zero_mul]
    rw [this]
    --> ⊢ lt_g s b a * lt_O t c a - … = …
    simp only [lh_g, lh_o, lh_v, Nat.cast_mul, Nat.cast_add]
    ring
  --> h : ¬ba_par c = ba_o (t + 6) (ba_par b)
  · rw [if_neg h, if_neg h, sub_self, abs_zero]
    --> ⊢ 0 ≤ lh_e t b c s
    exact (abs_nonneg _).trans key

theorem lh_up_le {X Y x y e f : ℝ} (h : |X-x| ≤ e) (k : |Y-y| ≤ f) : X*Y ≤ lh_up x y e f := by
  have a : x*(Y-y) ≤ |x| * f := (le_abs_self _).trans (by rw [abs_mul]; /-> ⊢ |x| * |Y - y| ≤ |x| * f -/ gcongr)
  have b : |Y| ≤ |y|+f := by linarith [abs_sub_abs_le_abs_sub Y y]
  have c : (X-x)*Y ≤ e*(|y|+f) := (le_abs_self _).trans (by
    --> ⊢ |(X - x) * Y| ≤ e * (|y| + f)
    rw [abs_mul]; /-> ⊢ |X - x| * |Y| ≤ e * (|y| + f) -/ exact mul_le_mul h b (abs_nonneg _) ((abs_nonneg _).trans h))
  rw [lh_up]; /-> ⊢ X * Y ≤ x * y + |x| * f + e * (|y| + f) -/ linarith

theorem lh_le (s) (hg : ∀ b, b < nL → ∀ a, a < nL → |lt_g s b a-lh_g s b a| ≤ lh_dg)
    (ho : ∀ t, t < 5 → ∀ c, c < nL → ∀ a, a < nL → |lt_O t c a-lh_o t c a| ≤ lh_do) :
    lt_G0 s ≤ lh_G0 s ∧ lt_G2 s ≤ lh_G2 s := by
  have E (t) (ht : t < 5) {b c} (hb : b ∈ range nL) (hc : c ∈ range nL) :=
    lh_err t b c s (hg b (mem_range.1 hb)) (ho t ht c (mem_range.1 hc))
  --> E : ∀ t < 5, ∀ {b c : ℕ}, b ∈ range nL → c ∈ range nL → |lt_H t b c s - lh_H t b c s| ≤ lh_e t b c s
  have M (t u) (ht : t < 5) (hu : u < 5) {b c} (hb : b ∈ range nL) (hc : c ∈ range nL) :
      -lt_H t b c s*lt_H u c b s ≤ lh_m t u b c s := by
    rw [lh_m]
    --> ⊢ -lt_H t b c s * lt_H u c b s ≤ lh_up (-lh_H t b c s) (lh_H u c b s) (lh_e t b c s) (lh_e u c b s)
    exact lh_up_le (by rw [neg_sub_neg, abs_sub_comm]; exact E t ht hb hc) (E u hu hc hb)
  have P (t) (ht : t < 5) {b c} (hb : b ∈ range nL) (hc : c ∈ range nL) :
      lt_H t b c s*lt_H t c b s ≤ lh_p t b c s := by
    rw [lh_p]
    --> ⊢ lt_H t b c s * lt_H t c b s ≤ lh_up (lh_H t b c s) (lh_H t c b s) (lh_e t b c s) (lh_e t c b s)
    exact lh_up_le (E t ht hb hc) (E t ht hc hb)
  simp only [lt_G0, lh_G0, lt_G2, lh_G2, ← sum_neg_distrib]
  refine ⟨sum_le_sum fun b hb => sum_le_sum fun c hc => ?_, sum_le_sum fun b hb => sum_le_sum fun c hc => ?_⟩
  --> b : ℕ;  hb : b ∈ range nL;  c : ℕ;  hc : c ∈ range nL
  --> ⊢ -(lt_H 0 b c s * lt_H 0 c b s / 2) ≤ lh_m 0 0 b c s / 2
  · linarith [M 0 0 (by omega) (by omega) hb hc]
  --> b : ℕ;  hb : b ∈ range nL;  c : ℕ;  hc : c ∈ range nL
  --> ⊢ -((lt_H 4 b c s * lt_H 0 c b s + lt_H 0 b c s * lt_H 4 c b s - 2 * (lt_H 1 b c s * lt_H 1 c b s + lt_H 2 b c s * lt_H 2 c b s + lt_H 3 b c s * lt_H 3 c b s)) / 2) ≤ (lh_m 4 0 b c s + lh_m 0 4 b c s) / 2 + lh_p 1 b c s + lh_p 2 b c s + lh_p 3 b c s
  · linarith [M 4 0 (by omega) (by omega) hb hc, M 0 4 (by omega) (by omega) hb hc,
      P 1 (by omega) hb hc, P 2 (by omega) hb hc, P 3 (by omega) hb hc]

theorem R2_eq (p q : ℕ × ℕ) : RM fo r2 p q = lt_R2 p.1 p.2 q.1 q.2-lt_R2 p.1 p.2 q.2 q.1 := by
  simp only [RM_r2, R2F, lt_R2, ← O_eq]

theorem Tf_eq (s l) {p} (h : p < nL) : ∑ k ∈ range nL, ob_ka k*lt_f s l k*TT k p = lt_Tf s l p := by
  rw [sum_TT h]; /-> ⊢ (ob_ka p * lt_f s l p - if p < nM then ∑ k ∈ range nL, ob_ka k * lt_f s l k * ob_J k p else 0) = lt_Tf s l p -/ rfl

end
end LB
end

-- Module FockA
section
namespace LB
set_option maxHeartbeats 200000
open Finset
open scoped RealInnerProductSpace
noncomputable section
structure FS (V : Type) [SeminormedAddCommGroup V] [InnerProductSpace ℝ V] where
  Ω : V
  a : ℕ → Module.End ℝ V
  c : ℕ → Module.End ℝ V
  N : Module.End ℝ V
  nΩ : ⟪Ω, Ω⟫ = 1
  aΩ : ∀ p, a p Ω = 0
  NΩ : N Ω = 0
  adj : ∀ p u w, ⟪c p u, w⟫ = ⟪u, a p w⟫
  aa : ∀ p q u, a p (a q u) = -a q (a p u)
  ac : ∀ p q u, a p (c q u) = (if p = q then u else 0) - c q (a p u)
  Na : ∀ p u, N (a p u) = a p (N u) - a p u
  Nc : ∀ p u, N (c p u) = c p (N u) + c p u
  le : ∀ n u, ∑ p ∈ range n, ⟪a p u, a p u⟫ ≤ ⟪u, N u⟫
  zero : ∀ u, N u = 0 → ∃ t : ℝ, u = t • Ω

namespace FS
variable {V : Type} [SeminormedAddCommGroup V] [InnerProductSpace ℝ V] (F : FS V)
def V1 (n : ℕ) (T : ℕ → ℝ) : V := ∑ i ∈ range n, F.c i (T i • F.Ω)
def V2 (n : ℕ) (T : ℕ → ℕ → ℝ) : V := ∑ j ∈ range n, F.c j (F.V1 j fun i => T i j)
def V3 (n : ℕ) (T : ℕ → ℕ → ℕ → ℝ) : V := ∑ k ∈ range n, F.c k (F.V2 k fun i j => T i j k)
def V4 (n : ℕ) (T : ℕ → ℕ → ℕ → ℕ → ℝ) : V := ∑ l ∈ range n, F.c l (F.V3 l fun i j k => T i j k l)
def co (w : V) (i j k l : ℕ) : ℝ := ⟪F.Ω, F.a i (F.a j (F.a k (F.a l w)))⟫

theorem step (X : ℕ → ℕ → V) (Y : ℕ → ℕ → ℕ → V) (h1 : ∀ n q, X n q = ∑ j ∈ range n, F.c j (Y j j q))
    (h2 : ∀ n p q, F.a p (X n q) = if p < n then Y n p q else 0) (h3 : ∀ n p q, Y n p q = -Y n q p) (n p : ℕ) :
    F.a p (∑ j ∈ range n, F.c j (X j j)) = if p < n then X n p else 0 := by
  induction n with
  --> ⊢ (F.a p) (∑ j ∈ range 0, (F.c j) (X j j)) = if p < 0 then X 0 p else 0
  | zero => simp
  | succ n ih =>
    --> ih : (F.a p) (∑ j ∈ range n, (F.c j) (X j j)) = if p < n then X n p else 0
    --> ⊢ (F.a p) (∑ j ∈ range (n + 1), (F.c j) (X j j)) = if p < n + 1 then X (n + 1) p else 0
    rw [sum_range_succ, map_add, ih, F.ac, h2, h1 (n + 1), sum_range_succ, ← h1]
    --> ⊢ (if p < n then X n p else 0) + ((if p = n then X n n else 0) - (F.c n) (if p < n then Y n p n else 0)) = if p < n + 1 then X n p + (F.c n) (Y n n p) else 0
    rcases lt_trichotomy p n with h | rfl | h
    --> h : p < n
    · simp [h, h.ne, h.le, h3 n p n]
    --> ih : (F.a p) (∑ j ∈ range p, (F.c j) (X j j)) = if p < p then X p p else 0
    --> ⊢ (if p < p then X p p else 0) + ((if p = p then X p p else 0) - (F.c p) (if p < p then Y p p p else 0)) = if p < p + 1 then X p p + (F.c p) (Y p p p) else 0
    · have : Y p p p = 0 := by
        have : (2 : ℝ) • Y p p p = 0 := by rw [two_smul]; /-> ⊢ Y p p p + Y p p p = 0 -/ exact eq_neg_iff_add_eq_zero.1 (h3 p p p)
        simpa using this
      simp [this]
    --> h : n < p
    · simp [h.not_gt, h.ne', h.not_ge]
theorem a1 (n p T) : F.a p (F.V1 n T) = if p < n then T p • F.Ω else 0 := by
  simp [V1, F.ac, F.aΩ]
theorem a2 (n p) {T : ℕ → ℕ → ℝ} (h : ∀ i j, T i j = -T j i) :
    F.a p (F.V2 n T) = if p < n then F.V1 n fun i => T i p else 0 :=
  F.step (fun n q => F.V1 n fun i => T i q) (fun _ p q => T p q • F.Ω) (fun _ _ => rfl)
    (fun _ _ _ => F.a1 ..) (fun _ p q => by simp [h p q]) n p
theorem a3 (n p) {T : ℕ → ℕ → ℕ → ℝ} (h : ∀ i j k, T i j k = -T j i k) (h' : ∀ i j k, T i j k = -T i k j) :
    F.a p (F.V3 n T) = if p < n then F.V2 n fun i j => T i j p else 0 :=
  F.step (fun n q => F.V2 n fun i j => T i j q) (fun n p q => F.V1 n fun i => T i p q) (fun _ _ => rfl)
    (fun _ _ _ => F.a2 _ _ fun _ _ => h ..) (fun _ p q => by simp [V1, h' _ p q]) n p
theorem a4 (n p) {T} (h : Anti4 T) :
    F.a p (F.V4 n T) = if p < n then F.V3 n fun i j k => T i j k p else 0 :=
  F.step (fun n q => F.V3 n fun i j k => T i j k q) (fun n p q => F.V2 n fun i j => T i j p q) (fun _ _ => rfl)
    (fun _ _ _ => F.a3 _ _ (fun _ _ _ => h.s1 ..) fun _ _ _ => h.s2 ..)
    (fun _ p q => by simp [V2, V1, h.s3 _ _ p q]) n p
theorem i2 (n T w) : ⟪F.V2 n T, w⟫ = S2 n fun i j => T i j * ⟪F.Ω, F.a i (F.a j w)⟫ := by
  simp only [V2, V1, S2, sum_inner, F.adj, real_inner_smul_left]
theorem i3 (n T w) : ⟪F.V3 n T, w⟫ = S3 n fun i j k => T i j k * ⟪F.Ω, F.a i (F.a j (F.a k w))⟫ := by
  simp only [V3, S3, S2, sum_inner, F.adj, i2]
theorem i4 (n T w) : ⟪F.V4 n T, w⟫ = S4 n fun i j k l => T i j k l * F.co w i j k l := by
  simp only [V4, S4, S3, sum_inner, F.adj, i3, co]
theorem co_anti (w : V) : Anti4 (F.co w) :=
  ⟨fun i j k l => by simp only [co, F.aa i j, inner_neg_right],
   fun i j k l => by simp only [co, F.aa j k, inner_neg_right, map_neg],
   fun i j k l => by simp only [co, F.aa k l, inner_neg_right, map_neg]⟩
theorem co2 {n i j} {T : ℕ → ℕ → ℝ} (h : ∀ i j, T i j = -T j i) (hi : i < n) (hj : j < n) :
    ⟪F.Ω, F.a i (F.a j (F.V2 n T))⟫ = T i j := by
  rw [F.a2 _ _ h, if_pos hj, a1, if_pos hi, real_inner_smul_right, F.nΩ, mul_one]
theorem co3 {n i j k} {T : ℕ → ℕ → ℕ → ℝ} (h : ∀ i j k, T i j k = -T j i k) (h' : ∀ i j k, T i j k = -T i k j)
    (hi : i < n) (hj : j < n) (hk : k < n) : ⟪F.Ω, F.a i (F.a j (F.a k (F.V3 n T)))⟫ = T i j k := by
  rw [F.a3 _ _ h h', if_pos hk, F.co2 (fun _ _ => h ..) hi hj]
theorem co4 {n i j k l T} (h : Anti4 T) (a : i < j) (b : j < k) (c : k < l) :
    F.co (F.V4 n T) i j k l = if l < n then T i j k l else 0 := by
  rw [co, F.a4 _ _ h]; split_ifs
  --> h✝ : l < n  ⊢ ⟪F.Ω, (F.a i) ((F.a j) ((F.a k) (F.V3 n fun i j k => T i j k l)))⟫ = T i j k l
  · rw [F.co3 (T := fun i j k => T i j k l) (fun _ _ _ => h.s1 ..) (fun _ _ _ => h.s2 ..)] <;> omega
  --> h✝ : ¬l < n  ⊢ ⟪F.Ω, (F.a i) ((F.a j) ((F.a k) 0))⟫ = 0
  · simp
theorem two_le (u w : V) : 2 * ⟪u, w⟫ - ⟪u, u⟫ ≤ ⟪w, w⟫ := by
  have := real_inner_self_nonneg (x := u - w); rw [real_inner_sub_sub_self] at this; /-> this : 0 ≤ ⟪u, u⟫ - 2 * ⟪u, w⟫ + ⟪w, w⟫ -/ linarith
theorem bessel3 (n : ℕ) (w : V) : S3 n (fun i j k => ⟪F.Ω, F.a i (F.a j (F.a k w))⟫ ^ 2) ≤ ⟪w, w⟫ := by
  refine le_trans (le_of_eq ?_) (two_le (F.V3 n fun i j k => ⟪F.Ω, F.a i (F.a j (F.a k w))⟫) w)
  --> ⊢ … = 2 * ⟪F.V3 n fun i j k => ⟪F.Ω, (F.a i) ((F.a j) ((F.a k) w))⟫, w⟫ - ⟪F.V3 n fun i j k => ⟪F.Ω, (F.a i) ((F.a j) ((F.a k) w))⟫, F.V3 n fun i j k => ⟪F.Ω, (F.a i) ((F.a j) ((F.a k) w))⟫⟫
  simp only [i3, S3, mul_sum, ← sum_sub_distrib]
  --> ⊢ ∑ x ∈ range n, ∑ x_1 ∈ range x, ∑ x_2 ∈ range x_1, ⟪F.Ω, (F.a x_2) ((F.a x_1) ((F.a x) w))⟫ ^ 2 = ∑ x ∈ range n, ∑ x_1 ∈ range x, ∑ x_2 ∈ range x_1, (2 * (⟪F.Ω, (F.a x_2) ((F.a x_1) ((F.a x) w))⟫ * ⟪F.Ω, (F.a x_2) ((F.a x_1) ((F.a x) w))⟫) - ⟪F.Ω, (F.a x_2) ((F.a x_1) ((F.a x) w))⟫ * ⟪F.Ω, (F.a x_2) ((F.a x_1) ((F.a x) (F.V3 n …)))⟫)
  refine rcongr fun k _ => rcongr fun j _ => rcongr fun i _ => ?_
  --> k : ℕ;  x✝² : k < n;  j : ℕ;  x✝¹ : j < k;  i : ℕ;  x✝ : i < j
  --> ⊢ … ^ 2 = 2 * (⟪F.Ω, (F.a i) ((F.a j) ((F.a k) w))⟫ * ⟪F.Ω, (F.a i) ((F.a j) ((F.a k) w))⟫) - ⟪F.Ω, (F.a i) ((F.a j) ((F.a k) w))⟫ * ⟪F.Ω, (F.a i) ((F.a j) ((F.a k) (F.V3 n fun i j k => ⟪F.Ω, (F.a i) ((F.a j) ((F.a k) w))⟫)))⟫
  rw [F.co3 (fun i j k => by simp only [F.aa i j, inner_neg_right])
    (fun i j k => by simp only [F.aa j k, inner_neg_right, map_neg]) (by omega) (by omega) (by omega)]
  --> ⊢ ⟪F.Ω, (F.a i) ((F.a j) ((F.a k) w))⟫ ^ 2 = 2 * (⟪F.Ω, (F.a i) ((F.a j) ((F.a k) w))⟫ * ⟪F.Ω, (F.a i) ((F.a j) ((F.a k) w))⟫) - ⟪F.Ω, (F.a i) ((F.a j) ((F.a k) w))⟫ * ⟪F.Ω, (F.a i) ((F.a j) ((F.a k) w))⟫
  ring
theorem bessel2 {ι : Type} {s : Finset ι} {X : ι → ι → ℝ} (hX : PSD s X) (n : ℕ) (w : ι → V) :
    ∑ e ∈ prs n, ∑ p ∈ s, ∑ q ∈ s, ⟪F.Ω, F.a e.1 (F.a e.2 (w p))⟫ * X p q * ⟪F.Ω, F.a e.1 (F.a e.2 (w q))⟫ ≤
      ∑ p ∈ s, ∑ q ∈ s, X p q * ⟪w p, w q⟫ := by
  refine sub_nonneg.1 ((hX.vec fun p => w p - F.V2 n fun i j => ⟪F.Ω, F.a i (F.a j (w p))⟫).trans_eq ?_)
  --> ⊢ ∑ i ∈ s, ∑ j ∈ s, X i j * ⟪w i - F.V2 n fun i_1 j => ⟪F.Ω, (F.a i_1) ((F.a j) (w i))⟫, w j - F.V2 n fun i j_1 => ⟪F.Ω, (F.a i) ((F.a j_1) (w j))⟫⟫ = … - ∑ e ∈ prs n, ∑ p ∈ s, ∑ q ∈ s, ⟪F.Ω, (F.a e.1) ((F.a e.2) (w p))⟫ * X p q * ⟪F.Ω, (F.a e.1) ((F.a e.2) (w q))⟫
  rw [sum_comm (s := prs n), ← sum_sub_distrib]; refine sum_congr rfl fun p _ => ?_
  --> p : ι;  x✝ : p ∈ s
  --> ⊢ ∑ j ∈ s, X p j * ⟪w p - F.V2 n fun i j => ⟪F.Ω, (F.a i) ((F.a j) (w p))⟫, …⟫ = ∑ q ∈ s, X p q * ⟪w p, w q⟫ - ∑ x ∈ prs n, ∑ q ∈ s, ⟪F.Ω, (F.a x.1) ((F.a x.2) (w p))⟫ * X p q * ⟪F.Ω, (F.a x.1) ((F.a x.2) (w q))⟫
  rw [sum_comm (s := prs n), ← sum_sub_distrib]; refine sum_congr rfl fun q _ => ?_
  --> q : ι;  x✝ : q ∈ s
  --> ⊢ X p q * ⟪…, w q - F.V2 n fun i j => ⟪F.Ω, (F.a i) ((F.a j) (w q))⟫⟫ = X p q * ⟪w p, w q⟫ - ∑ x ∈ prs n, …
  rw [inner_sub_left, inner_sub_right, real_inner_comm (F.V2 _ _), i2, i2, sum_prs, sub_sub, mul_sub]
  --> ⊢ X p q * ⟪w p, w q⟫ - X p q * ((S2 n fun i j => ⟪F.Ω, (F.a i) ((F.a j) (w q))⟫ * ⟪F.Ω, (F.a i) ((F.a j) (w p))⟫) + S2 n fun i j => ⟪F.Ω, (F.a i) ((F.a j) (w p))⟫ * ⟪F.Ω, (F.a i) ((F.a j) (w q - …))⟫) = X p q * ⟪w p, w q⟫ - S2 n fun i j => ⟪F.Ω, (F.a (i, j).1) ((F.a (i, j).2) (w p))⟫ * X p q * ⟪F.Ω, (F.a (i, j).1) ((F.a (i, j).2) (w q))⟫
  congr 1
  --> ⊢ X p q * ((S2 n fun i j => ⟪F.Ω, (F.a i) ((F.a j) (w q))⟫ * ⟪F.Ω, (F.a i) ((F.a j) (w p))⟫) + S2 n fun i j => ⟪F.Ω, (F.a i) ((F.a j) (w p))⟫ * ⟪F.Ω, (F.a i) ((F.a j) (w q - F.V2 n fun i j => ⟪F.Ω, (F.a i) ((F.a j) (w q))⟫))⟫) = S2 n fun i j => ⟪F.Ω, (F.a (i, j).1) ((F.a (i, j).2) (w p))⟫ * X p q * ⟪F.Ω, (F.a (i, j).1) ((F.a (i, j).2) (w q))⟫
  simp only [S2, ← sum_add_distrib, mul_sum]
  --> ⊢ ∑ x ∈ range n, ∑ i ∈ range x, X p q * (⟪F.Ω, (F.a i) ((F.a x) (w q))⟫ * ⟪F.Ω, (F.a i) ((F.a x) (w p))⟫ + ⟪F.Ω, (F.a i) ((F.a x) (w p))⟫ * ⟪F.Ω, (F.a i) ((F.a x) …)⟫) = ∑ x ∈ range n, ∑ x_1 ∈ range x, ⟪F.Ω, (F.a x_1) ((F.a x) (w p))⟫ * X p q * ⟪F.Ω, (F.a x_1) ((F.a x) (w q))⟫
  refine rcongr fun j _ => rcongr fun i _ => ?_
  --> j : ℕ;  x✝¹ : j < n;  i : ℕ;  x✝ : i < j
  --> ⊢ X p q * (⟪F.Ω, (F.a i) ((F.a j) (w q))⟫ * ⟪F.Ω, (F.a i) ((F.a j) (w p))⟫ + ⟪F.Ω, (F.a i) ((F.a j) (w p))⟫ * ⟪F.Ω, (F.a i) ((F.a j) …)⟫) = ⟪F.Ω, (F.a i) ((F.a j) (w p))⟫ * X p q * ⟪F.Ω, (F.a i) ((F.a j) (w q))⟫
  rw [map_sub, map_sub, inner_sub_right, F.co2 (fun i j => by simp only [F.aa i j, inner_neg_right]) (by omega) (by omega)]
  --> ⊢ X p q * (… + ⟪F.Ω, (F.a i) ((F.a j) (w p))⟫ * (⟪F.Ω, (F.a i) ((F.a j) (w q))⟫ - ⟪F.Ω, (F.a i) ((F.a j) (w q))⟫)) = …
  ring

theorem Nsum {k : ℝ} (n : ℕ) {X : ℕ → V} (h : ∀ j, F.N (X j) = k • X j) :
    F.N (∑ j ∈ range n, F.c j (X j)) = (k + 1) • ∑ j ∈ range n, F.c j (X j) := by
  simp only [map_sum, smul_sum, F.Nc, h, map_smul, add_smul, one_smul, sum_add_distrib]
theorem N4 (n T) : F.N (F.V4 n T) = (4 : ℝ) • F.V4 n T := by
  rw [show (4 : ℝ) = 0 + 1 + 1 + 1 + 1 by norm_num]
  --> ⊢ F.N (F.V4 n T) = (0 + 1 + 1 + 1 + 1) • F.V4 n T
  exact F.Nsum _ fun _ => F.Nsum _ fun _ => F.Nsum _ fun _ => F.Nsum _ fun _ => by simp [F.NΩ]
theorem Ndown {k : ℝ} {u : V} (h : F.N u = k • u) (p : ℕ) : F.N (F.a p u) = (k - 1) • F.a p u := by
  rw [F.Na, h, map_smul, sub_smul, one_smul]

def Hf (e : ℝ) (K : ℕ → ℕ → ℝ) (n : ℕ) (u w : V) : ℝ :=
  e * ⟪u, w⟫ + ∑ p ∈ range n, ∑ q ∈ range n, K p q * ⟪F.a p u, F.a q w⟫
theorem Hf_add (e K n) (hK : ∀ p q, K p q = K q p) (t : ℝ) (u w : V) :
    F.Hf e K n (t • u + w) (t • u + w) = t ^ 2 * F.Hf e K n u u + 2 * t * F.Hf e K n u w + F.Hf e K n w w := by
  have h : F.Hf e K n u w = F.Hf e K n w u := by
    unfold Hf; rw [real_inner_comm, sum_comm]; congr 1
    --> ⊢ ∑ y ∈ range n, ∑ x ∈ range n, K x y * ⟪(F.a x) u, (F.a y) w⟫ = ∑ p ∈ range n, ∑ q ∈ range n, K p q * ⟪(F.a p) w, (F.a q) u⟫
    exact rcongr fun p _ => rcongr fun q _ => by rw [hK, real_inner_comm]
  have l : ∀ z, F.Hf e K n (t • u + w) z = t * F.Hf e K n u z + F.Hf e K n w z := fun z => by
    --> z : V  ⊢ F.Hf e K n (t • u + w) z = t * F.Hf e K n u z + F.Hf e K n w z
    simp only [Hf, map_add, map_smul, inner_add_left, real_inner_smul_left, mul_add, sum_add_distrib,
      mul_left_comm _ t, ← mul_sum]; /-> ⊢ t * (e * ⟪u, z⟫) + e * ⟪w, z⟫ + (t * ∑ i ∈ range n, ∑ i_1 ∈ range n, K i i_1 * ⟪(F.a i) u, (F.a i_1) z⟫ + ∑ x ∈ range n, ∑ x_1 ∈ range n, K x x_1 * ⟪(F.a x) w, (F.a x_1) z⟫) = t * (e * ⟪u, z⟫) + t * ∑ p ∈ range n, ∑ q ∈ range n, K p q * ⟪(F.a p) u, (F.a q) z⟫ + (e * ⟪w, z⟫ + ∑ x ∈ range n, ∑ x_1 ∈ range n, K x x_1 * ⟪(F.a x) w, (F.a x_1) z⟫) -/ ring
  have r : ∀ z, F.Hf e K n z (t • u + w) = t * F.Hf e K n z u + F.Hf e K n z w := fun z => by
    --> z : V  ⊢ F.Hf e K n z (t • u + w) = t * F.Hf e K n z u + F.Hf e K n z w
    simp only [Hf, map_add, map_smul, inner_add_right, real_inner_smul_right, mul_add, sum_add_distrib,
      mul_left_comm _ t, ← mul_sum]; /-> ⊢ t * (e * ⟪z, u⟫) + e * ⟪z, w⟫ + (t * ∑ i ∈ range n, ∑ i_1 ∈ range n, K i i_1 * ⟪(F.a i) z, (F.a i_1) u⟫ + ∑ x ∈ range n, ∑ x_1 ∈ range n, K x x_1 * ⟪(F.a x) z, (F.a x_1) w⟫) = t * (e * ⟪z, u⟫) + t * ∑ p ∈ range n, ∑ q ∈ range n, K p q * ⟪(F.a p) z, (F.a q) u⟫ + (e * ⟪z, w⟫ + ∑ x ∈ range n, ∑ x_1 ∈ range n, K x x_1 * ⟪(F.a x) z, (F.a x_1) w⟫) -/ ring
  rw [l, r, r, ← h]; /-> ⊢ t * (t * F.Hf e K n u u + F.Hf e K n u w) + (t * F.Hf e K n u w + F.Hf e K n w w) = … -/ ring
def Hv (e : ℝ) (K : ℕ → ℕ → ℝ) (n : ℕ) (T : ℕ → ℕ → ℕ → ℕ → ℝ) (i j k l : ℕ) : ℝ :=
  e * T i j k l + ∑ p ∈ range n, (K p l * T i j k p - K p k * T i j l p + K p j * T i k l p - K p i * T j k l p)
theorem Hf_V4 (e K n w) {T} (h : Anti4 T) :
    F.Hf e K n (F.V4 n T) w = S4 n fun i j k l => Hv e K n T i j k l * F.co w i j k l := by
  have z := (F.co_anti w).z
  --> z : ∀ (i j k : ℕ), F.co w i i j k = 0 ∧ F.co w i j i k = 0 ∧ F.co w i j k i = 0 ∧ F.co w j i i k = 0 ∧ F.co w j i k i = 0 ∧ F.co w j k i i = 0
  have : ∑ p ∈ range n, ∑ q ∈ range n, K p q * ⟪F.a p (F.V4 n T), F.a q w⟫ =
      ∑ q ∈ range n, S3 n fun i j k => (∑ p ∈ range n, K p q * T i j k p) * F.co w i j k q := by
    rw [sum_comm]; refine rcongr fun q _ => ?_
    --> q : ℕ;  x✝ : q < n  ⊢ ∑ x ∈ range n, K x q * ⟪(F.a x) (F.V4 n T), (F.a q) w⟫ = …
    rw [rcongr fun p hp => by rw [F.a4 _ _ h, if_pos hp, i3]]
    --> ⊢ (∑ i ∈ range n, K i q * S3 n fun i_1 j k => T i_1 j k i * ⟪F.Ω, (F.a i_1) ((F.a j) ((F.a k) ((F.a q) w)))⟫) = …
    simp only [S3, mul_sum, sum_mul, co, mul_assoc]
    --> ⊢ ∑ x ∈ range n, ∑ x_1 ∈ range n, ∑ x_2 ∈ range x_1, ∑ i ∈ range x_2, K x q * (T i x_2 x_1 x * ⟪F.Ω, (F.a i) ((F.a x_2) ((F.a x_1) ((F.a q) w)))⟫) = ∑ x ∈ range n, ∑ x_1 ∈ range x, ∑ i ∈ range x_1, ∑ x_2 ∈ range n, K x_2 q * (T i x_1 x x_2 * ⟪F.Ω, (F.a i) ((F.a x_1) ((F.a x) ((F.a q) w)))⟫)
    rw [sum_comm]; refine rcongr fun _ _ => ?_
    --> x✝ : x✝¹ < n
    --> ⊢ ∑ x ∈ range n, ∑ x_1 ∈ range x✝¹, ∑ i ∈ range x_1, K x q * (T i x_1 x✝¹ x * ⟪F.Ω, (F.a i) ((F.a x_1) ((F.a x✝¹) ((F.a q) w)))⟫) = ∑ x ∈ range x✝¹, ∑ i ∈ range x, ∑ x_1 ∈ range n, K x_1 q * (T i x x✝¹ x_1 * ⟪F.Ω, (F.a i) ((F.a x) ((F.a x✝¹) ((F.a q) w)))⟫)
    rw [sum_comm]; /-> ⊢ ∑ y ∈ range x✝¹, ∑ x ∈ range n, ∑ i ∈ range y, K x q * (T i y x✝¹ x * ⟪F.Ω, (F.a i) ((F.a y) ((F.a x✝¹) ((F.a q) w)))⟫) = … -/ exact rcongr fun _ _ => sum_comm
  rw [Hf, this, i4, ins4 n (fun q i j k => (∑ p ∈ range n, K p q * T i j k p) * F.co w i j k q)
    (fun i j k => by simp [z i j k]) (fun i j k => by simp [z j i k]) (fun i j k => by simp [z k i j])]
  --> ⊢ ((e * S4 n fun i j k l => T i j k l * F.co w i j k l) + S4 n fun i j k l => (∑ p ∈ range n, K p i * T j k l p) * F.co w j k l i + (∑ p ∈ range n, K p j * T i k l p) * F.co w i k l j + (∑ p ∈ range n, K p k * T i j l p) * F.co w i j l k + (∑ p ∈ range n, K p l * T i j k p) * F.co w i j k l) = …
  simp only [S4, mul_sum _ _ e, ← sum_add_distrib]
  refine S4_congr fun i j k l _ _ _ _ => ?_
  --> i j k l : ℕ;  x✝³ : i < j;  x✝² : j < k;  x✝¹ : k < l;  x✝ : l < n
  --> ⊢ e * (T i j k l * F.co w i j k l) + (… + …) = Hv e K n T i j k l * F.co w i j k l
  obtain ⟨a, b, c⟩ := (F.co_anti w).q i j k l
  --> a : F.co w j k l i = -F.co w i j k l;  b : F.co w i k l j = F.co w i j k l
  --> c : F.co w i j l k = -F.co w i j k l
  rw [a, b, c, Hv]; simp only [sum_add_distrib, sum_sub_distrib]; /-> ⊢ e * (T i j k l * F.co w i j k l) + ((∑ p ∈ range n, K p i * T j k l p) * -F.co w i j k l + (∑ p ∈ range n, K p j * T i k l p) * F.co w i j k l + (∑ p ∈ range n, K p k * T i j l p) * -F.co w i j k l + …) = (e * T i j k l + (∑ p ∈ range n, K p l * T i j k p - ∑ p ∈ range n, K p k * T i j l p + ∑ p ∈ range n, K p j * T i k l p - ∑ p ∈ range n, K p i * T j k l p)) * F.co w i j k l -/ ring

theorem cc (p : ℕ) (u : V) : ⟪F.c p u, F.c p u⟫ = ⟪u, u⟫ - ⟪F.a p u, F.a p u⟫ := by
  rw [F.adj, F.ac, if_pos rfl, inner_sub_right, real_inner_comm (F.c p _), F.adj]
theorem a_le (p : ℕ) (u : V) : ⟪F.a p u, F.a p u⟫ ≤ ⟪u, u⟫ := by
  linarith [F.cc p u, real_inner_self_nonneg (x := F.c p u)]
theorem diag_le (d0 : ℝ) (kp : ℕ → ℝ) (n : ℕ) (h : 0 ≤ d0 + ∑ p ∈ range n, min (kp p) 0) (y : V) :
    S4 n (fun i j k l => (d0 + kp i + kp j + kp k + kp l) * F.co y i j k l ^ 2) ≤
      d0 * ⟪y, y⟫ + ∑ p ∈ range n, kp p * ⟪F.a p y, F.a p y⟫ := by
  set K : ℕ → ℕ → ℝ := fun p q => if p = q then kp p else 0 with hK
  have e : ∀ y, F.Hf d0 K n y y = d0 * ⟪y, y⟫ + ∑ p ∈ range n, kp p * ⟪F.a p y, F.a p y⟫ := fun y => by
    --> ⊢ F.Hf d0 K n y y = d0 * ⟪y, y⟫ + ∑ p ∈ range n, kp p * ⟪(F.a p) y, (F.a p) y⟫
    unfold Hf; congr 1; /-> ⊢ ∑ p ∈ range n, ∑ q ∈ range n, K p q * ⟪(F.a p) y, (F.a q) y⟫ = ∑ p ∈ range n, kp p * ⟪(F.a p) y, (F.a p) y⟫ -/ exact rcongr fun p hp => by simp [hK, hp]
  have pos : ∀ y, 0 ≤ F.Hf d0 K n y y := fun y => by
    --> ⊢ 0 ≤ F.Hf d0 K n y y
    refine (mul_nonneg h (real_inner_self_nonneg (x := y))).trans ?_
    --> ⊢ (d0 + ∑ p ∈ range n, min (kp p) 0) * ⟪y, y⟫ ≤ F.Hf d0 K n y y
    rw [e, add_mul, sum_mul]; refine add_le_add le_rfl (rle fun p _ => ?_)
    --> p : ℕ;  x✝ : p < n  ⊢ min (kp p) 0 * ⟪y, y⟫ ≤ kp p * ⟪(F.a p) y, (F.a p) y⟫
    exact (mul_le_mul_of_nonpos_left (F.a_le p y) (min_le_right _ _)).trans
      (mul_le_mul_of_nonneg_right (min_le_left _ _) real_inner_self_nonneg)
  have := pos ((-1 : ℝ) • F.V4 n (F.co y) + y)
  --> this : 0 ≤ F.Hf d0 K n (-1 • F.V4 n (F.co y) + y) (-1 • F.V4 n (F.co y) + y)
  rw [F.Hf_add _ _ _ (fun p q => by by_cases h : p = q <;> simp [hK, h, eq_comm]), e y,
    F.Hf_V4 _ _ _ _ (F.co_anti y), F.Hf_V4 _ _ _ _ (F.co_anti y)] at this
  --> this : 0 ≤ (((-1) ^ 2 * S4 n fun i j k l => Hv d0 K n (F.co y) i j k l * F.co (F.V4 n (F.co y)) i j k l) + 2 * -1 * S4 n fun i j k l => Hv d0 K n (F.co y) i j k l * F.co y i j k l) + (d0 * ⟪y, y⟫ + ∑ p ∈ range n, kp p * ⟪(F.a p) y, (F.a p) y⟫)
  have hv : ∀ i j k l, i < j → j < k → k < l → l < n → Hv d0 K n (F.co y) i j k l * F.co y i j k l =
      (d0 + kp i + kp j + kp k + kp l) * F.co y i j k l ^ 2 := fun i j k l _ _ _ hl => by
    --> i j k l : ℕ;  x✝² : i < j;  x✝¹ : j < k;  x✝ : k < l;  hl : l < n
    --> ⊢ Hv d0 K n (F.co y) i j k l * F.co y i j k l = (d0 + kp i + kp j + kp k + kp l) * F.co y i j k l ^ 2
    obtain ⟨a, b, c⟩ := (F.co_anti y).q i j k l
    --> a : F.co y j k l i = -F.co y i j k l;  b : F.co y i k l j = F.co y i j k l
    --> c : F.co y i j l k = -F.co y i j k l
    simp only [Hv, hK, sum_add_distrib, sum_sub_distrib, ite_mul, zero_mul, sum_ite_eq', mem_range, hl,
      show i < n by omega, show j < n by omega, show k < n by omega, if_true]
    --> ⊢ (d0 * F.co y i j k l + (kp l * F.co y i j k l - kp k * F.co y i j l k + kp j * F.co y i k l j - kp i * F.co y j k l i)) * F.co y i j k l = …
    rw [a, b, c]; /-> ⊢ (d0 * F.co y i j k l + (kp l * F.co y i j k l - kp k * -F.co y i j k l + kp j * F.co y i j k l - kp i * -F.co y i j k l)) * F.co y i j k l = … -/ ring
  rw [S4_congr (F := fun i j k l => Hv d0 K n (F.co y) i j k l * F.co (F.V4 n (F.co y)) i j k l)
    (fun i j k l a b c d => by rw [F.co4 (F.co_anti y) a b c, if_pos d]), S4_congr hv] at this
  --> this : 0 ≤ (((-1) ^ 2 * S4 n fun i j k l => (d0 + kp i + kp j + kp k + kp l) * F.co y i j k l ^ 2) + 2 * -1 * S4 n fun i j k l => (d0 + kp i + kp j + kp k + kp l) * F.co y i j k l ^ 2) + …
  linarith
end FS
end
end LB
end

-- Module FockB
section
namespace LB
set_option maxHeartbeats 200000
open Finset
open scoped RealInnerProductSpace
noncomputable section
def GG (M : ℕ) (g Tf : ℕ → ℕ → ℕ → ℕ → ℝ) (c d a b : ℕ) : ℝ :=
  (if d < M then g c d a b else 0) + ((if d < a then Tf c d a b else 0) - (if d < b then Tf c d b a else 0))
theorem GG_sum {M L : ℕ} (hML : M ≤ L) (g Tf) {X} (hX : Anti4 X) :
    ∑ s ∈ prs M, ∑ p ∈ prs L, g s.1 s.2 p.1 p.2 * X s.1 s.2 p.1 p.2 +
      S3 L (fun i j l => ∑ p ∈ range L, Tf i j l p * X i j l p) = S4 L fun i j k l => Amap (GG M g Tf) i j k l * X i j k l := by
  rw [← sum_Amap L _ hX]; simp only [GG, add_mul, sum_add_distrib]; congr 1
  --> ⊢ … = ∑ x ∈ prs L, ∑ x_1 ∈ prs L, (if x.2 < M then g x.1 x.2 x_1.1 x_1.2 else 0) * X x.1 x.2 x_1.1 x_1.2
  · rw [← sum_subset (prs_mono hML) fun s h1 h2 => by
      --> s : ℕ × ℕ;  h1 : s ∈ prs L;  h2 : s ∉ prs M
      --> ⊢ ∑ x ∈ prs L, (if s.2 < M then g s.1 s.2 x.1 x.2 else 0) * X s.1 s.2 x.1 x.2 = 0
      rw [mem_prs] at h1 h2; /-> h1 : s.1 < s.2 ∧ s.2 < L;  h2 : ¬(s.1 < s.2 ∧ s.2 < M) -/ simp only [if_neg (show ¬ s.2 < M by omega), zero_mul, sum_const_zero]]
    --> ⊢ … = ∑ x ∈ prs M, …
    exact sum_congr rfl fun s hs => by simp only [if_pos (mem_prs.1 hs).2]
  --> ⊢ (S3 L …) = ∑ x ∈ prs L, ∑ x_1 ∈ prs L, ((if x.2 < x_1.1 then Tf x.1 x.2 x_1.1 x_1.2 else 0) - if x.2 < x_1.2 then Tf x.1 x.2 x_1.2 x_1.1 else 0) * X x.1 x.2 x_1.1 x_1.2
  · have e (s : ℕ × ℕ) := sum_anti L (fun a b => if s.2 < a then Tf s.1 s.2 a b else 0) (X s.1 s.2) fun _ _ => hX.s3 ..
    --> e : ∀ (s : ℕ × ℕ), ∑ q ∈ range L, ∑ j ∈ range L, (if s.2 < q then Tf s.1 s.2 q j else 0) * X s.1 s.2 q j = ∑ p ∈ prs L, ((if s.2 < p.1 then Tf s.1 s.2 p.1 p.2 else 0) - if s.2 < p.2 then Tf s.1 s.2 p.2 p.1 else 0) * X s.1 s.2 p.1 p.2
    simp only [← e]; rw [sum_comm]; refine rcongr fun l hl => ?_
    --> l : ℕ;  hl : l < L
    --> ⊢ ∑ j ∈ range l, ∑ i ∈ range j, (fun i j l => …) i j l = ∑ x ∈ prs L, ∑ j ∈ range L, (if x.2 < l then Tf x.1 x.2 l j else 0) * X x.1 x.2 l j
    rw [sum_prs, S2, ← rif hl.le]; refine rcongr fun j _ => ?_
    --> j : ℕ;  x✝ : j < L
    --> ⊢ (if j < l then … else 0) = ∑ i ∈ range j, ∑ j_1 ∈ range L, (if (i, j).2 < l then Tf (i, j).1 (i, j).2 l j_1 else 0) * X (i, j).1 (i, j).2 l j_1
    by_cases h : j < l <;> simp only [h, if_true, if_false, zero_mul, sum_const_zero]
def DD (d0 : ℝ) (kp : ℕ → ℝ) (i j k l : ℕ) : ℝ := d0 + kp i + kp j + kp k + kp l + if k = 2 ∧ l ≤ 4 then 100 else 0
theorem DD_pos {d0 kp L i j k l} (h : 0 < d0 + ∑ p ∈ range L, min (kp p) 0) (a : i < j) (b : j < k) (c : k < l)
    (d : l < L) : 0 < DD d0 kp i j k l := by
  have := sum_le_sum_of_subset_of_nonneg (s := {i, j, k, l}) (t := range L) (f := fun p => -min (kp p) 0)
    (fun p hp => by simp only [mem_insert, mem_singleton] at hp; rw [mem_range]; omega) fun p _ _ => neg_nonneg.2 (min_le_right _ _)
  --> this : ∑ i ∈ {i, j, k, l}, -min (kp i) 0 ≤ ∑ i ∈ range L, -min (kp i) 0
  rw [sum_insert (by simp; omega), sum_insert (by simp; omega), sum_pair (by omega), sum_neg_distrib] at this
  --> this : -min (kp i) 0 + (-min (kp j) 0 + (-min (kp k) 0 + -min (kp l) 0)) ≤ -∑ x ∈ range L, min (kp x) 0
  have m (p) := min_le_left (kp p) 0
  --> m : ∀ (p : ℕ), min (kp p) 0 ≤ kp p
  unfold DD; /-> ⊢ 0 < d0 + kp i + kp j + kp k + kp l + if k = 2 ∧ l ≤ 4 then 100 else 0 -/ split_ifs <;> linarith [m i, m j, m k, m l]
def Term (h p A D : ℝ) : ℝ := (h + 2 * A) * p - (h + A) ^ 2 / D
namespace FS
variable {V : Type} [SeminormedAddCommGroup V] [InnerProductSpace ℝ V] (F : FS V)
def P (u : V) (p : ℕ × ℕ) : V := F.a p.1 (F.a p.2 u)
def e (s : ℕ × ℕ) : V := F.c s.2 (F.c s.1 F.Ω)
theorem e_in (s w) : ⟪F.e s, w⟫ = ⟪F.Ω, F.a s.1 (F.a s.2 w)⟫ := by rw [e, F.adj, F.adj]
theorem e_e {n s t} (hs : s ∈ prs n) (ht : t ∈ prs n) : ⟪F.e s, F.e t⟫ = if s = t then 1 else 0 := by
  rw [e_in, e]; obtain ⟨a, b⟩ := s; obtain ⟨c, d⟩ := t
  --> a b : ℕ;  hs : (a, b) ∈ prs n;  c d : ℕ;  ht : (c, d) ∈ prs n
  --> ⊢ ⟪F.Ω, (F.a (a, b).1) ((F.a (a, b).2) ((F.c (c, d).2) ((F.c (c, d).1) F.Ω)))⟫ = if (a, b) = (c, d) then 1 else 0
  simp only [mem_prs] at hs ht
  --> hs : a < b ∧ b < n;  ht : c < d ∧ d < n
  simp only [F.ac, F.aΩ, map_zero, sub_zero, map_sub, Prod.mk.injEq, apply_ite (F.a a), ite_self]
  --> ⊢ ⟪F.Ω, (if b = d then if a = c then F.Ω else 0 else 0) - if a = d then if b = c then F.Ω else 0 else 0⟫ = if a = c ∧ b = d then 1 else 0
  split_ifs <;> first | omega | simp only [sub_zero, F.nΩ, inner_zero_right]
theorem lemB (L nk : ℕ) (κ : ℕ → ℝ) (T : ℕ → ℕ → ℝ) (hκ : ∀ k < nk, 0 ≤ κ k) (f : ℕ → ℕ → ℕ → ℕ → ℝ) (t : ℝ) (Ψ : V) :
    2 * t * S3 L (fun i j l => ∑ p ∈ range L, (∑ k ∈ range nk, κ k * f i j l k * T k p) * F.co Ψ i j l p) -
      t ^ 2 * S3 L (fun i j l => ∑ k ∈ range nk, κ k * f i j l k ^ 2) ≤
      ∑ k ∈ range nk, κ k * ⟪∑ p ∈ range L, T k p • F.a p Ψ, ∑ p ∈ range L, T k p • F.a p Ψ⟫ := by
  refine le_trans ?_ (rle fun k hk => mul_le_mul_of_nonneg_left (F.bessel3 L _) (hκ k hk))
  --> ⊢ … ≤ ∑ i ∈ range nk, κ i * S3 L fun i_1 j k => ⟪F.Ω, (F.a i_1) ((F.a j) ((F.a k) (∑ p ∈ range L, T i p • (F.a p) Ψ)))⟫ ^ 2
  have e (k i j l) : ⟪F.Ω, F.a i (F.a j (F.a l (∑ p ∈ range L, T k p • F.a p Ψ)))⟫ = ∑ p ∈ range L, T k p * F.co Ψ i j l p := by
    simp only [map_sum, map_smul, inner_sum, real_inner_smul_right, co]
  have e2 (i j l) : ∑ p ∈ range L, (∑ k ∈ range nk, κ k * f i j l k * T k p) * F.co Ψ i j l p =
      ∑ k ∈ range nk, κ k * f i j l k * ∑ p ∈ range L, T k p * F.co Ψ i j l p := by
    simp only [sum_mul, mul_sum, mul_assoc]; /-> ⊢ ∑ x ∈ range L, ∑ x_1 ∈ range nk, κ x_1 * (f i j l x_1 * (T x_1 x * F.co Ψ i j l x)) = ∑ x ∈ range nk, ∑ x_1 ∈ range L, κ x * (f i j l x * (T x x_1 * F.co Ψ i j l x_1)) -/ exact sum_comm
  simp only [e, e2]
  --> ⊢ ((2 * t * S3 L fun i j l => ∑ k ∈ range nk, κ k * f i j l k * ∑ p ∈ range L, T k p * F.co Ψ i j l p) - …) ≤ ∑ x ∈ range nk, κ x * S3 L fun i j k => (∑ p ∈ range L, T x p * F.co Ψ i j k p) ^ 2
  obtain ⟨z, hz⟩ : ∃ z : ℕ → ℕ → ℕ → ℕ → ℝ, ∀ k i j l, ∑ p ∈ range L, T k p * F.co Ψ i j l p = z k i j l := ⟨_, fun _ _ _ _ => rfl⟩
  simp only [hz]; simp only [S3, mul_sum, ← sum_sub_distrib]
  --> ⊢ ∑ x ∈ range L, ∑ x_1 ∈ range x, ∑ x_2 ∈ range x_1, ∑ x_3 ∈ range nk, (2 * t * (κ x_3 * f x_2 x_1 x x_3 * z x_3 x_2 x_1 x) - t ^ 2 * (κ x_3 * f x_2 x_1 x x_3 ^ 2)) ≤ ∑ x ∈ range nk, ∑ x_1 ∈ range L, ∑ x_2 ∈ range x_1, ∑ i ∈ range x_2, κ x * z x i x_2 x_1 ^ 2
  rw [sum_comm (s := range nk)]; refine rle fun l _ => ?_
  --> l : ℕ;  x✝ : l < L
  --> ⊢ ∑ x ∈ range l, ∑ x_1 ∈ range x, ∑ x_2 ∈ range nk, (2 * t * (κ x_2 * f x_1 x l x_2 * z x_2 x_1 x l) - t ^ 2 * (κ x_2 * f x_1 x l x_2 ^ 2)) ≤ ∑ x ∈ range nk, ∑ x_1 ∈ range l, ∑ i ∈ range x_1, κ x * z x i x_1 l ^ 2
  rw [sum_comm (s := range nk)]; refine rle fun j _ => ?_
  --> j : ℕ;  x✝ : j < l
  --> ⊢ ∑ x ∈ range j, ∑ x_1 ∈ range nk, (2 * t * (κ x_1 * f x j l x_1 * z x_1 x j l) - t ^ 2 * (κ x_1 * f x j l x_1 ^ 2)) ≤ ∑ x ∈ range nk, ∑ i ∈ range j, κ x * z x i j l ^ 2
  rw [sum_comm (s := range nk)]; refine rle fun i _ => rle fun k hk => ?_
  --> i : ℕ;  x✝ : i < j;  k : ℕ;  hk : k < nk
  --> ⊢ 2 * t * (κ k * f i j l k * z k i j l) - t ^ 2 * (κ k * f i j l k ^ 2) ≤ κ k * z k i j l ^ 2
  nlinarith [mul_nonneg (hκ k hk) (sq_nonneg (z k i j l - t * f i j l k))]
theorem lemA {M L m : ℕ} {π : ℕ → ℕ × ℕ} (hπ : ∀ i < m, π i ∈ prs M) {Ψ : V} {g ψ : ℕ → ℕ → ℕ → ℕ → ℝ} (hψ : Anti4 ψ)
    {Rgg : ℕ × ℕ → ℕ × ℕ → ℝ} {Reg : ℕ → ℕ × ℕ → ℝ} {r Ξ : ℕ → ℕ → ℝ} {α : ℕ × ℕ → ℝ} {W : ℝ} (hΞ : PSD (range m) Ξ)
    (baz : ∀ (v : ℕ × ℕ → V) (δ : ℕ → V), 2 * ∑ s ∈ prs M, ⟪v s, ∑ p ∈ prs L, g s.1 s.2 p.1 p.2 • F.P Ψ p⟫ +
      2 * ∑ i ∈ range m, ⟪δ i, F.P Ψ (π i)⟫ - ∑ s ∈ prs M, ∑ s' ∈ prs M, Rgg s s' * ⟪v s, v s'⟫ -
      2 * ∑ s ∈ prs M, ∑ i ∈ range m, Reg i s * ⟪v s, δ i⟫ - ∑ i ∈ range m, ∑ j ∈ range m, r i j * ⟪δ i, δ j⟫ ≤ W)
    (ok : ∀ s ∈ prs M, ∀ (t : ℝ) (d : ℕ → ℝ), t ^ 2 * Rgg s s + 2 * t * ∑ i ∈ range m, d i * Reg i s ≤
      t ^ 2 * α s + 2 * t * ∑ i ∈ range m, d i * ψ s.1 s.2 (π i).1 (π i).2 + ∑ i ∈ range m, ∑ j ∈ range m, d i * Ξ i j * d j)
    (t : ℝ) (δ : ℕ → V) :
    2 * t * ∑ s ∈ prs M, ∑ p ∈ prs L, g s.1 s.2 p.1 p.2 * F.co Ψ s.1 s.2 p.1 p.2 - t ^ 2 * ∑ s ∈ prs M, α s +
      (2 * ∑ i ∈ range m, ⟪δ i, F.P (Ψ - t • F.V4 M ψ) (π i)⟫ - ∑ i ∈ range m, ∑ j ∈ range m, (r i j + Ξ i j) * ⟪δ i, δ j⟫) ≤ W := by
  have h1 := baz (fun s => t • F.e s) δ
  --> h1 : 2 * ∑ s ∈ prs M, ⟪t • F.e s, ∑ p ∈ prs L, g s.1 s.2 p.1 p.2 • F.P Ψ p⟫ + 2 * ∑ i ∈ range m, ⟪δ i, F.P Ψ (π i)⟫ - ∑ s ∈ prs M, ∑ s' ∈ prs M, Rgg s s' * ⟪t • F.e s, t • F.e s'⟫ - 2 * ∑ s ∈ prs M, ∑ i ∈ range m, Reg i s * ⟪t • F.e s, δ i⟫ - ∑ i ∈ range m, ∑ j ∈ range m, r i j * ⟪δ i, δ j⟫ ≤ W
  have h2 := sum_le_sum fun s hs => ok s hs t fun i => ⟪F.Ω, F.a s.1 (F.a s.2 (δ i))⟫
  --> h2 : ∑ i ∈ prs M, (t ^ 2 * Rgg i i + 2 * t * ∑ i_1 ∈ range m, ⟪F.Ω, (F.a i.1) ((F.a i.2) (δ i_1))⟫ * Reg i_1 i) ≤ ∑ i ∈ prs M, (t ^ 2 * α i + 2 * t * ∑ i_1 ∈ range m, ⟪F.Ω, (F.a i.1) ((F.a i.2) (δ i_1))⟫ * ψ i.1 i.2 (π i_1).1 (π i_1).2 + ∑ i_1 ∈ range m, ∑ j ∈ range m, ⟪F.Ω, (F.a i.1) ((F.a i.2) (δ i_1))⟫ * Ξ i_1 j * ⟪F.Ω, (F.a i.1) ((F.a i.2) (δ j))⟫)
  have h3 := F.bessel2 hΞ M δ
  --> h3 : ∑ e ∈ prs M, ∑ p ∈ range m, ∑ q ∈ range m, ⟪F.Ω, (F.a e.1) ((F.a e.2) (δ p))⟫ * Ξ p q * ⟪F.Ω, (F.a e.1) ((F.a e.2) (δ q))⟫ ≤ ∑ p ∈ range m, ∑ q ∈ range m, Ξ p q * ⟪δ p, δ q⟫
  have e1 : ∑ s ∈ prs M, ⟪t • F.e s, ∑ p ∈ prs L, g s.1 s.2 p.1 p.2 • F.P Ψ p⟫ =
      t * ∑ s ∈ prs M, ∑ p ∈ prs L, g s.1 s.2 p.1 p.2 * F.co Ψ s.1 s.2 p.1 p.2 := by
    simp only [real_inner_smul_left, ← mul_sum]; simp only [inner_sum, real_inner_smul_right]; /-> ⊢ t * ∑ x ∈ prs M, ∑ x_1 ∈ prs L, g x.1 x.2 x_1.1 x_1.2 * ⟪F.e x, F.P Ψ x_1⟫ = … -/ simp only [e_in, P, co]
  have e2 : ∑ s ∈ prs M, ∑ s' ∈ prs M, Rgg s s' * ⟪t • F.e s, t • F.e s'⟫ = t ^ 2 * ∑ s ∈ prs M, Rgg s s := by
    rw [mul_sum]; refine sum_congr rfl fun s hs => ?_
    --> s : ℕ × ℕ;  hs : s ∈ prs M  ⊢ ∑ s' ∈ prs M, Rgg s s' * ⟪t • F.e s, t • F.e s'⟫ = t ^ 2 * Rgg s s
    simp only [real_inner_smul_left, real_inner_smul_right]
    --> ⊢ ∑ x ∈ prs M, Rgg s x * (t * (t * ⟪F.e s, F.e x⟫)) = t ^ 2 * Rgg s s
    rw [sum_eq_single_of_mem s hs fun b hb h => by rw [F.e_e hs hb, if_neg h.symm]; ring, F.e_e hs hs, if_pos rfl]; /-> ⊢ Rgg s s * (t * (t * 1)) = t ^ 2 * Rgg s s -/ ring
  have e3 : ∑ s ∈ prs M, ∑ i ∈ range m, Reg i s * ⟪t • F.e s, δ i⟫ =
      t * ∑ s ∈ prs M, ∑ i ∈ range m, ⟪F.Ω, F.a s.1 (F.a s.2 (δ i))⟫ * Reg i s := by
    simp only [mul_sum, real_inner_smul_left, e_in]; /-> ⊢ ∑ x ∈ prs M, ∑ x_1 ∈ range m, Reg x_1 x * (t * ⟪F.Ω, (F.a x.1) ((F.a x.2) (δ x_1))⟫) = ∑ x ∈ prs M, ∑ i ∈ range m, t * (⟪F.Ω, (F.a x.1) ((F.a x.2) (δ i))⟫ * Reg i x) -/ exact sum_congr rfl fun _ _ => rcongr fun _ _ => by ring
  have e4 : ∑ i ∈ range m, ⟪δ i, F.P (Ψ - t • F.V4 M ψ) (π i)⟫ = ∑ i ∈ range m, ⟪δ i, F.P Ψ (π i)⟫ -
      t * ∑ s ∈ prs M, ∑ i ∈ range m, ⟪F.Ω, F.a s.1 (F.a s.2 (δ i))⟫ * ψ s.1 s.2 (π i).1 (π i).2 := by
    rw [sum_comm, mul_sum, ← sum_sub_distrib]; refine rcongr fun i hi => ?_
    --> i : ℕ;  hi : i < m
    --> ⊢ ⟪δ i, F.P (Ψ - t • F.V4 M ψ) (π i)⟫ = ⟪δ i, F.P Ψ (π i)⟫ - t * ∑ x ∈ prs M, ⟪F.Ω, (F.a x.1) ((F.a x.2) (δ i))⟫ * ψ x.1 x.2 (π i).1 (π i).2
    have := mem_prs.1 (hπ i hi)
    --> this : (π i).1 < (π i).2 ∧ (π i).2 < M
    simp only [P, map_sub, map_smul, inner_sub_right, real_inner_smul_right]
    --> ⊢ ⟪δ i, (F.a (π i).1) ((F.a (π i).2) Ψ)⟫ - t * ⟪δ i, (F.a (π i).1) ((F.a (π i).2) (F.V4 M ψ))⟫ = ⟪δ i, (F.a (π i).1) ((F.a (π i).2) Ψ)⟫ - …
    rw [F.a4 _ _ hψ, if_pos this.2, F.a3 (T := fun a b c => ψ a b c (π i).2) _ _ (fun _ _ _ => hψ.s1 ..) (fun _ _ _ => hψ.s2 ..),
      if_pos (by omega), real_inner_comm (F.V2 _ _), i2, sum_prs]
    --> ⊢ (… - t * S2 M fun i_1 j => ψ i_1 j (π i).1 (π i).2 * ⟪F.Ω, (F.a i_1) ((F.a j) (δ i))⟫) = … - t * S2 M fun i_1 j => ⟪F.Ω, (F.a (i_1, j).1) ((F.a (i_1, j).2) (δ i))⟫ * ψ (i_1, j).1 (i_1, j).2 (π i).1 (π i).2
    simp only [mul_comm]
  simp only [sum_add_distrib, ← mul_sum] at h2
  --> h2 : t ^ 2 * ∑ i ∈ prs M, Rgg i i + 2 * t * ∑ i ∈ prs M, … ≤ t ^ 2 * ∑ i ∈ prs M, α i + 2 * t * ∑ i ∈ prs M, … + ∑ x ∈ prs M, ∑ i ∈ range m, ∑ j ∈ range m, ⟪F.Ω, (F.a x.1) ((F.a x.2) (δ i))⟫ * Ξ i j * ⟪F.Ω, (F.a x.1) ((F.a x.2) (δ j))⟫
  rw [e1, e2, e3] at h1; rw [e4]; simp only [add_mul, sum_add_distrib]; linarith
def Gap (e : ℝ) (K : ℕ → ℕ → ℝ) (M m : ℕ) (π : ℕ → ℕ × ℕ) (X : ℕ → ℕ → ℝ) (d0 : ℝ) (kp : ℕ → ℝ) : Prop :=
  ∀ y, F.N y = (4 : ℝ) • y → F.co y 0 1 2 3 = 0 → F.co y 0 1 2 4 = 0 → ∃ δ : ℕ → V,
    d0 * ⟪y, y⟫ + ∑ p ∈ range M, kp p * ⟪F.a p y, F.a p y⟫ ≤ F.Hf e K M y y +
      (2 * ∑ i ∈ range m, ⟪δ i, F.P y (π i)⟫ - ∑ i ∈ range m, ∑ j ∈ range m, X i j * ⟪δ i, δ j⟫)
theorem master {M L m nk : ℕ} (hML : M ≤ L) (h5 : 5 ≤ M) {π : ℕ → ℕ × ℕ} {Ψ : V} (hN : F.N Ψ = (4 : ℝ) • Ψ)
    {g ψ f : ℕ → ℕ → ℕ → ℕ → ℝ} (hψ : Anti4 ψ) {X K T : ℕ → ℕ → ℝ} {α W e d0 t : ℝ} {κ kp : ℕ → ℝ}
    (hK : ∀ p q, K p q = K q p) (hκ : ∀ k < nk, 0 ≤ κ k) (hkp : ∀ p, M ≤ p → kp p = 0)
    (hd : 0 < d0 + ∑ p ∈ range L, min (kp p) 0) (gap : F.Gap e K M m π X d0 kp)
    (t3 : F.co Ψ 0 1 2 3 = t * ψ 0 1 2 3) (t4 : F.co Ψ 0 1 2 4 = t * ψ 0 1 2 4)
    (hA : ∀ δ : ℕ → V, 2 * t * ∑ s ∈ prs M, ∑ p ∈ prs L, g s.1 s.2 p.1 p.2 * F.co Ψ s.1 s.2 p.1 p.2 - t ^ 2 * α +
      (2 * ∑ i ∈ range m, ⟪δ i, F.P (Ψ - t • F.V4 M ψ) (π i)⟫ - ∑ i ∈ range m, ∑ j ∈ range m, X i j * ⟪δ i, δ j⟫) ≤ W)
    (chk : α + S3 L (fun i j l => ∑ k ∈ range nk, κ k * f i j l k ^ 2) ≤ S4 L fun i j k l =>
      Term (if l < M then Hv e K M ψ i j k l else 0) (if l < M then ψ i j k l else 0)
        (Amap (GG M g fun i j l p => ∑ k ∈ range nk, κ k * f i j l k * T k p) i j k l) (DD d0 kp i j k l)) :
    0 ≤ F.Hf e K M Ψ Ψ + ∑ k ∈ range nk, κ k * ⟪∑ p ∈ range L, T k p • F.a p Ψ, ∑ p ∈ range L, T k p • F.a p Ψ⟫ + W := by
  have hB := F.lemB L nk κ T hκ f t Ψ
  --> hB : ((2 * t * S3 L fun i j l => ∑ p ∈ range L, (∑ k ∈ range nk, κ k * f i j l k * T k p) * F.co Ψ i j l p) - t ^ 2 * S3 L fun i j l => ∑ k ∈ range nk, κ k * f i j l k ^ 2) ≤ ∑ k ∈ range nk, κ k * ⟪∑ p ∈ range L, T k p • (F.a p) Ψ, ∑ p ∈ range L, T k p • (F.a p) Ψ⟫
  have hG := GG_sum hML g (fun i j l p => ∑ k ∈ range nk, κ k * f i j l k * T k p) (F.co_anti Ψ)
  --> hG : (∑ s ∈ prs M, ∑ p ∈ prs L, g s.1 s.2 p.1 p.2 * F.co Ψ s.1 s.2 p.1 p.2 + S3 L fun i j l => ∑ p ∈ range L, (∑ k ∈ range nk, κ k * f i j l k * T k p) * F.co Ψ i j l p) = S4 L fun i j k l => Amap (GG M g fun i j l p => ∑ k ∈ range nk, κ k * f i j l k * T k p) i j k l * F.co Ψ i j k l
  generalize Amap (GG M g fun i j l p => ∑ k ∈ range nk, κ k * f i j l k * T k p) = A at hG chk
  --> A : ℕ → ℕ → ℕ → ℕ → ℝ;  hG : … = S4 L fun i j k l => A i j k l * F.co Ψ i j k l
  --> chk : … ≤ S4 L fun i j k l => Term … (if l < M then ψ i j k l else 0) (A i j k l) (DD d0 kp i j k l)
  obtain ⟨y, hy⟩ : ∃ y, y = Ψ - t • F.V4 M ψ := ⟨_, rfl⟩
  have cy {i j k l} (a : i < j) (b : j < k) (c : k < l) : F.co Ψ i j k l = t * (if l < M then ψ i j k l else 0) + F.co y i j k l := by
    rw [← F.co4 hψ a b c, hy]; simp only [co, map_sub, map_smul, inner_sub_right, real_inner_smul_right]; /-> ⊢ ⟪F.Ω, (F.a i) ((F.a j) ((F.a k) ((F.a l) Ψ)))⟫ = t * ⟪F.Ω, (F.a i) ((F.a j) ((F.a k) ((F.a l) (F.V4 M ψ))))⟫ + (⟪F.Ω, (F.a i) ((F.a j) ((F.a k) ((F.a l) Ψ)))⟫ - t * ⟪F.Ω, (F.a i) ((F.a j) ((F.a k) ((F.a l) (F.V4 M ψ))))⟫) -/ ring
  have y3 : F.co y 0 1 2 3 = 0 := by
    have := @cy 0 1 2 3 (by omega) (by omega) (by omega); rw [if_pos (by omega)] at this; /-> this : F.co Ψ 0 1 2 3 = t * ψ 0 1 2 3 + F.co y 0 1 2 3 -/ linarith
  have y4 : F.co y 0 1 2 4 = 0 := by
    have := @cy 0 1 2 4 (by omega) (by omega) (by omega); rw [if_pos (by omega)] at this; /-> this : F.co Ψ 0 1 2 4 = t * ψ 0 1 2 4 + F.co y 0 1 2 4 -/ linarith
  obtain ⟨δ, hδ⟩ := gap y (by rw [hy, map_sub, map_smul, hN, N4]; module) y3 y4
  --> δ : ℕ → V
  --> hδ : d0 * ⟪y, y⟫ + ∑ p ∈ range M, kp p * ⟪(F.a p) y, (F.a p) y⟫ ≤ F.Hf e K M y y + (2 * ∑ i ∈ range m, ⟪δ i, F.P y (π i)⟫ - ∑ i ∈ range m, ∑ j ∈ range m, X i j * ⟪δ i, δ j⟫)
  have hA := hA δ; rw [← hy] at hA
  --> hA : … + (2 * ∑ i ∈ range m, ⟪δ i, F.P y (π i)⟫ - …) ≤ W
  have hH := F.Hf_add e K M hK t (F.V4 M ψ) y
  --> hH : F.Hf e K M (t • F.V4 M ψ + y) (t • F.V4 M ψ + y) = t ^ 2 * F.Hf e K M (F.V4 M ψ) (F.V4 M ψ) + 2 * t * F.Hf e K M (F.V4 M ψ) y + F.Hf e K M y y
  rw [show t • F.V4 M ψ + y = Ψ by rw [hy]; abel, F.Hf_V4 _ _ _ _ hψ, F.Hf_V4 _ _ _ _ hψ, S4_if hML, S4_if hML] at hH
  --> hH : F.Hf e K M Ψ Ψ = ((t ^ 2 * S4 L fun i j k l => if l < M then Hv e K M ψ i j k l * F.co (F.V4 M ψ) i j k l else 0) + 2 * t * S4 L fun i j k l => if l < M then Hv e K M ψ i j k l * F.co y i j k l else 0) + F.Hf e K M y y
  have hD := F.diag_le d0 kp L hd.le y
  --> hD : (S4 L fun i j k l => (d0 + kp i + kp j + kp k + kp l) * F.co y i j k l ^ 2) ≤ d0 * ⟪y, y⟫ + ∑ p ∈ range L, kp p * ⟪(F.a p) y, (F.a p) y⟫
  rw [rcut hML fun p h _ => by rw [hkp p h, zero_mul]] at hD
  --> hD : … ≤ d0 * ⟪y, y⟫ + ∑ i ∈ range M, kp i * ⟪(F.a i) y, (F.a i) y⟫
  have hc := mul_le_mul_of_nonneg_left chk (sq_nonneg t)
  --> hc : t ^ 2 * (α + S3 L fun i j l => ∑ k ∈ range nk, κ k * f i j l k ^ 2) ≤ t ^ 2 * S4 L fun i j k l => Term (if l < M then Hv e K M ψ i j k l else 0) (if l < M then ψ i j k l else 0) (A i j k l) (DD d0 kp i j k l)
  suffices t ^ 2 * (S4 L fun i j k l => Term (if l < M then Hv e K M ψ i j k l else 0) (if l < M then ψ i j k l else 0)
        (A i j k l) (DD d0 kp i j k l)) ≤
      t ^ 2 * (S4 L fun i j k l => if l < M then Hv e K M ψ i j k l * F.co (F.V4 M ψ) i j k l else 0) +
      2 * t * (S4 L fun i j k l => if l < M then Hv e K M ψ i j k l * F.co y i j k l else 0) +
      2 * t * (S4 L fun i j k l => A i j k l * F.co Ψ i j k l) +
      S4 L (fun i j k l => (d0 + kp i + kp j + kp k + kp l) * F.co y i j k l ^ 2) by
    rw [← hG] at this; linarith only [this, hc, hD, hH, hA, hδ, hB]
  have s1 (c : ℝ) (X) : c * S4 L X = S4 L fun i j k l => c * X i j k l := by simp only [S4, mul_sum]
  have s2 (Y X) : S4 L Y + S4 L X = S4 L fun i j k l => Y i j k l + X i j k l := by simp only [S4, sum_add_distrib]
  simp only [s1, s2]; refine S4_le fun i j k l a b c d => ?_
  --> i j k l : ℕ;  a : i < j;  b : j < k;  c : k < l;  d : l < L
  --> ⊢ t ^ 2 * … ≤ ((t ^ 2 * …) + 2 * t * …) + 2 * t * (A i j k l * F.co Ψ i j k l) + …
  have hp := DD_pos hd a b c d
  --> hp : 0 < DD d0 kp i j k l
  have e1 : (d0 + kp i + kp j + kp k + kp l) * F.co y i j k l ^ 2 = DD d0 kp i j k l * F.co y i j k l ^ 2 := by
    unfold DD; split_ifs with h
    --> h : k = 2 ∧ l ≤ 4  ⊢ … = (d0 + kp i + kp j + kp k + kp l + 100) * F.co y i j k l ^ 2
    · obtain ⟨rfl, rfl, rfl, rfl | rfl⟩ : i = 0 ∧ j = 1 ∧ k = 2 ∧ (l = 3 ∨ l = 4) := by omega
      --> ⊢ (d0 + kp 0 + kp 1 + kp 2 + kp 3) * F.co y 0 1 2 3 ^ 2 = (d0 + kp 0 + kp 1 + kp 2 + kp 3 + 100) * F.co y 0 1 2 3 ^ 2
      · rw [y3]; /-> ⊢ (d0 + kp 0 + kp 1 + kp 2 + kp 3) * 0 ^ 2 = (d0 + kp 0 + kp 1 + kp 2 + kp 3 + 100) * 0 ^ 2 -/ ring
      --> ⊢ (d0 + kp 0 + kp 1 + kp 2 + kp 4) * F.co y 0 1 2 4 ^ 2 = (d0 + kp 0 + kp 1 + kp 2 + kp 4 + 100) * F.co y 0 1 2 4 ^ 2
      · rw [y4]; /-> ⊢ (d0 + kp 0 + kp 1 + kp 2 + kp 4) * 0 ^ 2 = (d0 + kp 0 + kp 1 + kp 2 + kp 4 + 100) * 0 ^ 2 -/ ring
    --> h : ¬(k = 2 ∧ l ≤ 4)  ⊢ … = (d0 + kp i + kp j + kp k + kp l + 0) * F.co y i j k l ^ 2
    · ring
  have key (h p A D y : ℝ) (hD : 0 < D) : t ^ 2 * Term h p A D ≤ t ^ 2 * (h * p) + 2 * t * (h * y) + 2 * t * (A * (t * p + y)) + D * y ^ 2 := by
    have : t ^ 2 * (h * p) + 2 * t * (h * y) + 2 * t * (A * (t * p + y)) + D * y ^ 2 - t ^ 2 * Term h p A D = (D * y + t * (h + A)) ^ 2 / D := by
      unfold Term; field_simp; /-> ⊢ D * (t * (h * (t * p + 2 * y) + 2 * A * (t * p + y)) + y ^ 2 * D) - t ^ 2 * (p * D * (h + 2 * A) - (h + A) ^ 2) = (y * D + t * (h + A)) ^ 2 -/ ring
    rw [← sub_nonneg, this]; /-> ⊢ 0 ≤ (D * y + t * (h + A)) ^ 2 / D -/ positivity
  rw [e1, cy a b c, F.co4 hψ a b c]
  --> ⊢ … ≤ ((t ^ 2 * if l < M then Hv e K M ψ i j k l * if l < M then ψ i j k l else 0 else 0) + …) + 2 * t * (A i j k l * ((t * if l < M then ψ i j k l else 0) + F.co y i j k l)) + DD d0 kp i j k l * F.co y i j k l ^ 2
  refine (key _ _ _ _ (F.co y i j k l) hp).trans_eq ?_
  --> ⊢ t ^ 2 * (… * if l < M then ψ i j k l else 0) + 2 * t * ((if l < M then Hv e K M ψ i j k l else 0) * F.co y i j k l) + … + … = ((t ^ 2 * if l < M then Hv e K M ψ i j k l * if l < M then ψ i j k l else 0 else 0) + 2 * t * if l < M then Hv e K M ψ i j k l * F.co y i j k l else 0) + 2 * t * (A i j k l * ((t * if l < M then ψ i j k l else 0) + F.co y i j k l)) + DD d0 kp i j k l * F.co y i j k l ^ 2
  by_cases h : l < M <;> simp only [h, if_true, if_false, zero_mul]
end FS
end
end LB
end

-- Module FockC
section
namespace LB
set_option maxHeartbeats 200000
open Finset
open scoped RealInnerProductSpace
noncomputable section
theorem exists_rinv {ι : Type} [DecidableEq ι] (s : Finset ι) (X : ι → ι → ℝ)
    (h : ∀ x : ι → ℝ, (∀ i ∈ s, ∑ j ∈ s, X i j * x j = 0) → ∀ i ∈ s, x i = 0) :
    ∃ B : ι → ι → ℝ, ∀ i ∈ s, ∀ j ∈ s, ∑ k ∈ s, X i k * B k j = if i = j then 1 else 0 := by
  let A : Matrix s s ℝ := Matrix.of fun i j => X i j
  have : A.det ≠ 0 := fun h0 => by
    --> h0 : A.det = 0  ⊢ False
    obtain ⟨v, hv, e⟩ := Matrix.exists_mulVec_eq_zero_iff.2 h0
    --> v : ↥s → ℝ;  hv : v ≠ 0;  e : A.mulVec v = 0
    refine hv (funext fun i => ?_)
    --> i : ↥s  ⊢ v i = 0 i
    have := h (fun i => if h : i ∈ s then v ⟨i, h⟩ else 0) (fun i hi => by
      --> i : ι;  hi : i ∈ s  ⊢ (∑ j ∈ s, X i j * if h : j ∈ s then v ⟨j, h⟩ else 0) = 0
      rw [← sum_coe_sort]; simpa [A, Matrix.mulVec, dotProduct] using congrFun e ⟨i, hi⟩) i i.2
    --> this : (if h : ↑i ∈ s then v ⟨↑i, h⟩ else 0) = 0
    simpa using this
  refine ⟨fun i j => if h : i ∈ s ∧ j ∈ s then A⁻¹ ⟨i, h.1⟩ ⟨j, h.2⟩ else 0, fun i hi j hj => ?_⟩
  --> i : ι;  hi : i ∈ s;  j : ι;  hj : j ∈ s
  --> ⊢ ∑ k ∈ s, X i k * (fun i j => if h : i ∈ s ∧ j ∈ s then A⁻¹ ⟨i, ⋯⟩ ⟨j, ⋯⟩ else 0) k j = if i = j then 1 else 0
  have e := congrFun (congrFun (Matrix.mul_nonsing_inv A this.isUnit) ⟨i, hi⟩) ⟨j, hj⟩
  --> e : (A * A⁻¹) ⟨i, hi⟩ ⟨j, hj⟩ = 1 ⟨i, hi⟩ ⟨j, hj⟩
  rw [Matrix.mul_apply, Matrix.one_apply] at e; simp only [Subtype.mk.injEq] at e
  --> e : ∑ j_1, A ⟨i, hi⟩ j_1 * A⁻¹ j_1 ⟨j, hj⟩ = if i = j then 1 else 0
  rw [← e, ← sum_coe_sort]; /-> ⊢ ∑ i_1, X i ↑i_1 * … (↑i_1) j = ∑ j_1, A ⟨i, hi⟩ j_1 * A⁻¹ j_1 ⟨j, hj⟩ -/ exact sum_congr rfl fun k _ => by simp only [k.2, hj, and_self, dite_true]; /-> k : ↥s;  x✝ : k ∈ univ  ⊢ X i ↑k * A⁻¹ ⟨↑k, ⋯⟩ ⟨j, ⋯⟩ = A ⟨i, hi⟩ k * A⁻¹ k ⟨j, hj⟩ -/ rfl
theorem exists_inv {ι : Type} [DecidableEq ι] {s : Finset ι} {X : ι → ι → ℝ} {ε : ℝ} (hε : 0 < ε)
    (h : ∀ x : ι → ℝ, ε * ∑ i ∈ s, x i ^ 2 ≤ ∑ i ∈ s, ∑ j ∈ s, x i * X i j * x j) :
    ∃ B : ι → ι → ℝ, ∀ i ∈ s, ∀ j ∈ s, ∑ k ∈ s, X i k * B k j = if i = j then 1 else 0 := by
  refine exists_rinv s X fun x hx i hi => ?_
  --> x : ι → ℝ;  hx : ∀ i ∈ s, ∑ j ∈ s, X i j * x j = 0;  i : ι;  hi : i ∈ s  ⊢ x i = 0
  have h := h x
  --> h : ε * ∑ i ∈ s, x i ^ 2 ≤ ∑ i ∈ s, ∑ j ∈ s, x i * X i j * x j
  rw [sum_eq_zero (f := fun i => ∑ j ∈ s, x i * X i j * x j) fun i hi => by simp only [mul_assoc, ← mul_sum, hx i hi, mul_zero]] at h
  --> h : ε * ∑ i ∈ s, x i ^ 2 ≤ 0
  have := single_le_sum (f := fun i => x i ^ 2) (fun i _ => sq_nonneg _) hi
  --> this : x i ^ 2 ≤ ∑ x_1 ∈ s, x x_1 ^ 2
  exact pow_eq_zero_iff two_ne_zero |>.1 (le_antisymm (by nlinarith) (sq_nonneg _))
theorem rprod (a b : ℕ) (f : ℕ → ℝ) : ∑ i ∈ range (a * b), f i = ∑ p ∈ range a, ∑ q ∈ range b, f (p * b + q) := by
  induction a with
  | zero => simp
  | succ a ih => rw [Nat.succ_mul, sum_range_add, ih, sum_range_succ]
def T2 (n : ℕ) (XG XC : ℕ → ℕ → ℝ) (l0 : ℝ) (p q r s : ℕ) : ℝ :=
  (if q = s then (if p = r then l0 else 0) - XC p r else 0) - XG (p * n + s) (r * n + q)
def Z2 (T : ℕ → ℕ → ℕ → ℕ → ℝ) (a b : ℕ × ℕ) : ℝ := T a.1 a.2 b.1 b.2 - T a.1 a.2 b.2 b.1 - (T a.2 a.1 b.1 b.2 - T a.2 a.1 b.2 b.1)
def O1 (n : ℕ) (XG XC : ℕ → ℕ → ℝ) (l0 : ℝ) (p q : ℕ) : ℝ :=
  ∑ s ∈ range n, XG (p * n + s) (q * n + s) + XG (p * n + q) (n * n) + XG (n * n) (p * n + q) + 3 * XC p q - (if p = q then 6 * l0 else 0)
section
variable {V : Type} [SeminormedAddCommGroup V] [InnerProductSpace ℝ V]
theorem solve_vec {ι : Type} [DecidableEq ι] {s : Finset ι} {X B : ι → ι → ℝ}
    (h : ∀ i ∈ s, ∀ j ∈ s, ∑ k ∈ s, X i k * B k j = if i = j then 1 else 0) (y : ι → V) {i} (hi : i ∈ s) :
    y i = ∑ k ∈ s, X i k • ∑ j ∈ s, B k j • y j := by
  simp only [smul_sum, smul_smul]; rw [sum_comm]; simp only [← sum_smul]
  --> ⊢ y i = ∑ x ∈ s, (∑ i_1 ∈ s, X i i_1 * B i_1 x) • y x
  rw [sum_congr rfl fun j hj => by rw [h i hi j hj]]; /-> ⊢ y i = ∑ j ∈ s, (if i = j then 1 else 0) • y j -/ simp only [ite_smul, one_smul, zero_smul, sum_ite_eq, hi, if_true]
namespace FS
variable (F : FS V)
def γ (y : V) (p q : ℕ) : ℝ := ⟪F.a p y, F.a q y⟫
def Γ (y : V) (p q r s : ℕ) : ℝ := ⟪F.a p (F.a q y), F.a r (F.a s y)⟫
theorem aa0 (p : ℕ) (u : V) : F.a p (F.a p u) = 0 := by
  have := F.aa p p u; /-> this : (F.a p) ((F.a p) u) = -(F.a p) ((F.a p) u) -/ linear_combination (norm := module) (1 / 2 : ℝ) • this
theorem C0 (n : ℕ) : ∀ (k : ℤ) (u : V), 0 ≤ (k : ℝ) * (k + 1) * ⟪u, u⟫ - 2 * k * ∑ p ∈ range n, F.γ u p p +
    ∑ p ∈ range n, ∑ q ∈ range n, F.Γ u p q p q := by
  induction n with
  | zero =>
    --> ⊢ ∀ (k : ℤ) (u : V), 0 ≤ ↑k * (↑k + 1) * ⟪u, u⟫ - 2 * ↑k * ∑ p ∈ range 0, F.γ u p p + ∑ p ∈ range 0, ∑ q ∈ range 0, F.Γ u p q p q
    intro k u; simp only [sum_range_zero, mul_zero, sub_zero, add_zero]
    --> k : ℤ;  u : V  ⊢ 0 ≤ ↑k * (↑k + 1) * ⟪u, u⟫
    exact mul_nonneg (by exact_mod_cast (show 0 ≤ k * (k + 1) by rcases le_or_gt 0 k with h | h <;> nlinarith)) real_inner_self_nonneg
  | succ n ih =>
    --> ih : ∀ (k : ℤ) (u : V), 0 ≤ ↑k * (↑k + 1) * ⟪u, u⟫ - 2 * ↑k * ∑ p ∈ range n, F.γ u p p + ∑ p ∈ range n, ∑ q ∈ range n, F.Γ u p q p q
    --> ⊢ ∀ (k : ℤ) (u : V), 0 ≤ ↑k * (↑k + 1) * ⟪u, u⟫ - 2 * ↑k * ∑ p ∈ range (n + 1), F.γ u p p + ∑ p ∈ range (n + 1), ∑ q ∈ range (n + 1), F.Γ u p q p q
    intro k u
    --> k : ℤ;  u : V
    have h1 := ih (k - 1) (F.a n u); have h2 := ih k (F.c n u)
    --> h1 : 0 ≤ ↑(k - 1) * (↑(k - 1) + 1) * ⟪(F.a n) u, (F.a n) u⟫ - 2 * ↑(k - 1) * ∑ p ∈ range n, F.γ ((F.a n) u) p p + ∑ p ∈ range n, ∑ q ∈ range n, F.Γ ((F.a n) u) p q p q
    --> h2 : 0 ≤ ↑k * (↑k + 1) * ⟪(F.c n) u, (F.c n) u⟫ - 2 * ↑k * ∑ p ∈ range n, F.γ ((F.c n) u) p p + ∑ p ∈ range n, ∑ q ∈ range n, F.Γ ((F.c n) u) p q p q
    have ac {p} (hp : p < n) (u) : F.a p (F.c n u) = -F.c n (F.a p u) := by rw [F.ac, if_neg hp.ne, zero_sub]
    have e1 : ∑ p ∈ range n, F.γ (F.c n u) p p = ∑ p ∈ range n, F.γ u p p - ∑ p ∈ range n, F.γ (F.a n u) p p := by
      rw [← sum_sub_distrib]; refine rcongr fun p hp => ?_
      --> p : ℕ;  hp : p < n  ⊢ F.γ ((F.c n) u) p p = F.γ u p p - F.γ ((F.a n) u) p p
      simp only [γ]; /-> ⊢ ⟪(F.a p) ((F.c n) u), (F.a p) ((F.c n) u)⟫ = ⟪(F.a p) u, (F.a p) u⟫ - ⟪(F.a p) ((F.a n) u), (F.a p) ((F.a n) u)⟫ -/ rw [ac hp, inner_neg_neg, cc, F.aa n p, inner_neg_neg]
    have e2 : ∑ p ∈ range n, ∑ q ∈ range n, F.Γ (F.c n u) p q p q = ∑ p ∈ range n, ∑ q ∈ range n, F.Γ u p q p q -
        ∑ p ∈ range n, ∑ q ∈ range n, F.Γ (F.a n u) p q p q := by
      simp only [← sum_sub_distrib]; refine rcongr fun p hp => rcongr fun q hq => ?_
      --> p : ℕ;  hp : p < n;  q : ℕ;  hq : q < n
      --> ⊢ F.Γ ((F.c n) u) p q p q = F.Γ u p q p q - F.Γ ((F.a n) u) p q p q
      simp only [Γ]; /-> ⊢ ⟪(F.a p) ((F.a q) ((F.c n) u)), (F.a p) ((F.a q) ((F.c n) u))⟫ = ⟪(F.a p) ((F.a q) u), (F.a p) ((F.a q) u)⟫ - ⟪(F.a p) ((F.a q) ((F.a n) u)), (F.a p) ((F.a q) ((F.a n) u))⟫ -/ rw [ac hq, map_neg, ac hp, neg_neg, cc, F.aa n p, F.aa n q, map_neg, neg_neg]
    have e3 (p) : F.Γ u p n p n = F.γ (F.a n u) p p := rfl
    have e4 (p) : F.Γ u n p n p = F.γ (F.a n u) p p := by rw [Γ, F.aa, inner_neg_neg]; /-> ⊢ ⟪(F.a p) ((F.a n) u), (F.a p) ((F.a n) u)⟫ = F.γ ((F.a n) u) p p -/ rfl
    have e5 : F.γ (F.a n u) n n = 0 := by rw [γ, aa0, inner_zero_left]
    rw [e1, e2, cc] at h2; push_cast at h1
    --> h2 : 0 ≤ ↑k * (↑k + 1) * (⟪u, u⟫ - ⟪(F.a n) u, (F.a n) u⟫) - 2 * ↑k * (∑ p ∈ range n, F.γ u p p - ∑ p ∈ range n, F.γ ((F.a n) u) p p) + (∑ p ∈ range n, ∑ q ∈ range n, F.Γ u p q p q - ∑ p ∈ range n, ∑ q ∈ range n, F.Γ ((F.a n) u) p q p q)
    --> h1 : 0 ≤ (↑k - 1) * (↑k - 1 + 1) * ⟪(F.a n) u, (F.a n) u⟫ - 2 * (↑k - 1) * ∑ p ∈ range n, F.γ ((F.a n) u) p p + …
    simp only [sum_range_succ, sum_add_distrib, e3, e4, e5]; rw [γ]; /-> ⊢ 0 ≤ ↑k * (↑k + 1) * ⟪u, u⟫ - 2 * ↑k * (∑ p ∈ range n, F.γ u p p + ⟪(F.a n) u, (F.a n) u⟫) + (∑ x ∈ range n, ∑ q ∈ range n, F.Γ u x q x q + ∑ x ∈ range n, F.γ ((F.a n) u) x x + (∑ x ∈ range n, F.γ ((F.a n) u) x x + 0)) -/ linarith
theorem C1 {y : V} (hy : F.N y = (4 : ℝ) • y) (n : ℕ) : PSD (range n) fun p r => 3 * F.γ y p r - ∑ q ∈ range n, F.Γ y p q r q := by
  intro x
  --> x : ℕ → ℝ
  have h := F.le n (∑ p ∈ range n, x p • F.a p y)
  --> h : ∑ p ∈ range n, ⟪(F.a p) (∑ p ∈ range n, x p • (F.a p) y), (F.a p) (∑ p ∈ range n, x p • (F.a p) y)⟫ ≤ ⟪∑ p ∈ range n, x p • (F.a p) y, F.N (∑ p ∈ range n, x p • (F.a p) y)⟫
  have e : F.N (∑ p ∈ range n, x p • F.a p y) = (3 : ℝ) • ∑ p ∈ range n, x p • F.a p y := by
    rw [map_sum, smul_sum]; refine sum_congr rfl fun p _ => ?_
    --> p : ℕ;  x✝ : p ∈ range n  ⊢ F.N (x p • (F.a p) y) = 3 • x p • (F.a p) y
    rw [map_smul, F.Ndown hy]; /-> ⊢ x p • (4 - 1) • (F.a p) y = 3 • x p • (F.a p) y -/ module
  have e2 (p q r) : ⟪F.a q (F.a p y), F.a q (F.a r y)⟫ = F.Γ y p q r q := by rw [Γ, F.aa p q, F.aa r q, inner_neg_neg]
  rw [e, real_inner_smul_right] at h; simp only [map_sum, map_smul, inner_sums, e2] at h
  --> h : ∑ x_1 ∈ range n, ∑ x_2 ∈ range n, ∑ x_3 ∈ range n, x x_2 * F.Γ y x_2 x_1 x_3 x_1 * x x_3 ≤ 3 * ∑ i ∈ range n, ∑ j ∈ range n, x i * ⟪(F.a i) y, (F.a j) y⟫ * x j
  rw [sum_comm, ← sub_nonneg, mul_sum, ← sum_sub_distrib] at h
  --> h : 0 ≤ ∑ x_1 ∈ range n, (3 * ∑ j ∈ range n, x x_1 * ⟪(F.a x_1) y, (F.a j) y⟫ * x j - ∑ x_2 ∈ range n, ∑ x_3 ∈ range n, x x_1 * F.Γ y x_1 x_2 x_3 x_2 * x x_3)
  refine h.trans_eq (rcongr fun p _ => ?_)
  --> p : ℕ;  x✝ : p < n
  --> ⊢ 3 * ∑ j ∈ range n, x p * ⟪(F.a p) y, (F.a j) y⟫ * x j - ∑ x_1 ∈ range n, ∑ x_2 ∈ range n, x p * F.Γ y p x_1 x_2 x_1 * x x_2 = ∑ j ∈ range n, x p * … p j * x j
  rw [sum_comm, mul_sum, ← sum_sub_distrib]; refine rcongr fun r _ => ?_
  --> r : ℕ;  x✝ : r < n
  --> ⊢ 3 * (x p * ⟪(F.a p) y, (F.a r) y⟫ * x r) - ∑ x_1 ∈ range n, x p * F.Γ y p x_1 r x_1 * x r = x p * … p r * x r
  rw [← sum_mul, ← mul_sum]; simp only [γ]; /-> ⊢ … - (x p * ∑ i ∈ range n, F.Γ y p i r i) * x r = x p * (3 * ⟪(F.a p) y, (F.a r) y⟫ - ∑ i ∈ range n, F.Γ y p i r i) * x r -/ ring
theorem C4 {y : V} (hy : F.N y = (4 : ℝ) • y) {i j k l} (a : i < j) (b : j < k) (c : k < l) (h : F.co y i j k l = 0) :
    F.γ y i i + F.γ y j j + F.γ y k k + F.γ y l l ≤ 3 * ⟪y, y⟫ := by
  have m {p q} (h : p < q) (u : V) : ⟪F.a q u, F.a q u⟫ - ⟪F.a p (F.a q u), F.a p (F.a q u)⟫ ≤ ⟪u, u⟫ - ⟪F.a p u, F.a p u⟫ := by
    have := F.a_le q (F.c p u); /-> this : ⟪(F.a q) ((F.c p) u), (F.a q) ((F.c p) u)⟫ ≤ ⟪(F.c p) u, (F.c p) u⟫ -/ rwa [F.ac, if_neg h.ne', zero_sub, inner_neg_neg, cc, cc] at this
  obtain ⟨t, ht⟩ := F.zero (F.a i (F.a j (F.a k (F.a l y)))) (by
    --> ⊢ F.N ((F.a i) ((F.a j) ((F.a k) ((F.a l) y)))) = 0
    rw [F.Ndown (F.Ndown (F.Ndown (F.Ndown hy l) k) j) i]; /-> ⊢ (4 - 1 - 1 - 1 - 1) • (F.a i) ((F.a j) ((F.a k) ((F.a l) y))) = 0 -/ norm_num)
  --> t : ℝ;  ht : (F.a i) ((F.a j) ((F.a k) ((F.a l) y))) = t • F.Ω
  rw [co, ht, real_inner_smul_right, F.nΩ, mul_one] at h; rw [h, zero_smul] at ht
  --> h : t = 0;  ht : (F.a i) ((F.a j) ((F.a k) ((F.a l) y))) = 0
  have m1 := m a (F.a k (F.a l y)); rw [ht, inner_zero_left] at m1
  --> m1 : ⟪(F.a j) ((F.a k) ((F.a l) y)), (F.a j) ((F.a k) ((F.a l) y))⟫ - 0 ≤ ⟪(F.a k) ((F.a l) y), (F.a k) ((F.a l) y)⟫ - ⟪(F.a i) ((F.a k) ((F.a l) y)), (F.a i) ((F.a k) ((F.a l) y))⟫
  simp only [γ]
  --> ⊢ ⟪(F.a i) y, (F.a i) y⟫ + ⟪(F.a j) y, (F.a j) y⟫ + ⟪(F.a k) y, (F.a k) y⟫ + ⟪(F.a l) y, (F.a l) y⟫ ≤ 3 * ⟪y, y⟫
  linarith [m (a.trans b) (F.a l y), m ((a.trans b).trans c) y, m b (F.a l y), m (b.trans c) y, m c y]
theorem CG (y : V) {n : ℕ} {XG : ℕ → ℕ → ℝ} (h : PSD (range (n * n + 1)) XG) :
    ∑ p ∈ range n, ∑ q ∈ range n, ∑ r ∈ range n, ∑ s ∈ range n, XG (p * n + s) (r * n + q) * F.Γ y p q r s ≤
      XG (n * n) (n * n) * ⟪y, y⟫ + ∑ p ∈ range n, ∑ q ∈ range n,
        (∑ s ∈ range n, XG (p * n + s) (q * n + s) + XG (p * n + q) (n * n) + XG (n * n) (p * n + q)) * F.γ y p q := by
  obtain ⟨w, w0, w1⟩ : ∃ w : ℕ → V, w (n * n) = y ∧ ∀ p < n, ∀ q < n, w (p * n + q) = F.c q (F.a p y) := by
    refine ⟨fun i => if i < n * n then F.c (i % n) (F.a (i / n) y) else y, if_neg (lt_irrefl _), fun p hp q hq => ?_⟩
    --> p : ℕ;  hp : p < n;  q : ℕ;  hq : q < n
    --> ⊢ (fun i => if i < n * n then (F.c (i % n)) ((F.a (i / n)) y) else y) (p * n + q) = (F.c q) ((F.a p) y)
    beta_reduce
    --> ⊢ (if p * n + q < n * n then (F.c ((p * n + q) % n)) ((F.a ((p * n + q) / n)) y) else y) = (F.c q) ((F.a p) y)
    rw [if_pos (by nlinarith), mul_comm, Nat.mul_add_mod, Nat.mod_eq_of_lt hq, Nat.mul_add_div (by omega), Nat.div_eq_of_lt hq, add_zero]
  have e (f : ℕ → V → ℝ) : ∑ i ∈ range (n * n + 1), f i (w i) = ∑ p ∈ range n, ∑ q ∈ range n, f (p * n + q) (F.c q (F.a p y)) + f (n * n) y := by
    rw [sum_range_succ, w0, rprod]; congr 1; /-> ⊢ ∑ p ∈ range n, ∑ q ∈ range n, f (p * n + q) (w (p * n + q)) = … -/ exact rcongr fun p hp => rcongr fun q hq => by rw [w1 p hp q hq]
  have h := h.vec w
  --> h : 0 ≤ ∑ i ∈ range (n * n + 1), ∑ j ∈ range (n * n + 1), XG i j * ⟪w i, w j⟫
  rw [e fun i u => ∑ j ∈ range (n * n + 1), XG i j * ⟪u, w j⟫] at h
  --> h : 0 ≤ ∑ p ∈ range n, ∑ q ∈ range n, ∑ j ∈ range (n * n + 1), XG (p * n + q) j * ⟪(F.c q) ((F.a p) y), w j⟫ + ∑ j ∈ range (n * n + 1), XG (n * n) j * ⟪y, w j⟫
  have e' (i) (u : V) := e fun j v => XG i j * ⟪u, v⟫
  --> e' : ∀ (i : ℕ) (u : V), ∑ i_1 ∈ range (n * n + 1), XG i i_1 * ⟪u, w i_1⟫ = ∑ p ∈ range n, ∑ q ∈ range n, XG i (p * n + q) * ⟪u, (F.c q) ((F.a p) y)⟫ + XG i (n * n) * ⟪u, y⟫
  simp only [e'] at h
  --> h : 0 ≤ ∑ x ∈ range n, ∑ x_1 ∈ range n, (∑ p ∈ range n, ∑ q ∈ range n, XG (x * n + x_1) (p * n + q) * ⟪(F.c x_1) ((F.a x) y), (F.c q) ((F.a p) y)⟫ + XG (x * n + x_1) (n * n) * ⟪(F.c x_1) ((F.a x) y), y⟫) + (∑ p ∈ range n, ∑ q ∈ range n, XG (n * n) (p * n + q) * ⟪y, (F.c q) ((F.a p) y)⟫ + XG (n * n) (n * n) * ⟪y, y⟫)
  have i1 (p q r s) : ⟪F.c q (F.a p y), F.c s (F.a r y)⟫ = (if q = s then F.γ y p r else 0) - F.Γ y p s r q := by
    rw [F.adj, F.ac, inner_sub_right, real_inner_comm (F.c s _), F.adj, real_inner_comm (F.a s _), F.aa s p, F.aa q r, inner_neg_neg]
    --> ⊢ ⟪(F.a p) y, if q = s then (F.a r) y else 0⟫ - ⟪(F.a p) ((F.a s) y), (F.a r) ((F.a q) y)⟫ = …
    split_ifs; rfl; rw [inner_zero_right]; /-> h✝ : ¬q = s  ⊢ 0 - ⟪(F.a p) ((F.a s) y), (F.a r) ((F.a q) y)⟫ = 0 - F.Γ y p s r q -/ rfl
  have i2 (p q) : ⟪F.c q (F.a p y), y⟫ = F.γ y p q := F.adj ..
  have i3 (p q) : ⟪y, F.c q (F.a p y)⟫ = F.γ y p q := by rw [real_inner_comm, i2]
  simp only [i1, i2, i3, mul_sub, sum_sub_distrib, sum_add_distrib] at h
  have a1 : ∑ p ∈ range n, ∑ q ∈ range n, ∑ r ∈ range n, ∑ s ∈ range n, XG (p * n + q) (r * n + s) * (if q = s then F.γ y p r else 0) =
      ∑ p ∈ range n, ∑ q ∈ range n, (∑ s ∈ range n, XG (p * n + s) (q * n + s)) * F.γ y p q := by
    refine rcongr fun p _ => ?_
    --> p : ℕ;  x✝ : p < n  ⊢ (∑ q ∈ range n, …) = …
    rw [sum_comm]; refine rcongr fun r _ => ?_
    --> r : ℕ;  x✝ : r < n
    --> ⊢ (∑ x ∈ range n, ∑ s ∈ range n, XG (p * n + x) (r * n + s) * if x = s then F.γ y p r else 0) = (∑ s ∈ range n, XG (p * n + s) (r * n + s)) * F.γ y p r
    rw [sum_mul]; refine sum_congr rfl fun q hq => ?_
    --> q : ℕ;  hq : q ∈ range n
    --> ⊢ (∑ s ∈ range n, XG (p * n + q) (r * n + s) * if q = s then F.γ y p r else 0) = XG (p * n + q) (r * n + q) * F.γ y p r
    simp only [mul_ite, mul_zero, sum_ite_eq, hq, if_true]
  have a2 : ∑ p ∈ range n, ∑ q ∈ range n, ∑ r ∈ range n, ∑ s ∈ range n, XG (p * n + s) (r * n + q) * F.Γ y p q r s =
      ∑ p ∈ range n, ∑ q ∈ range n, ∑ r ∈ range n, ∑ s ∈ range n, XG (p * n + q) (r * n + s) * F.Γ y p s r q := by
    refine rcongr fun p _ => ?_
    --> p : ℕ;  x✝ : p < n
    --> ⊢ ∑ q ∈ range n, ∑ r ∈ range n, ∑ s ∈ range n, XG (p * n + s) (r * n + q) * F.Γ y p q r s = ∑ q ∈ range n, ∑ r ∈ range n, ∑ s ∈ range n, XG (p * n + q) (r * n + s) * F.Γ y p s r q
    rw [sum_comm]; conv_rhs => rw [sum_comm]
    --> ⊢ ∑ y_1 ∈ range n, ∑ x ∈ range n, ∑ s ∈ range n, XG (p * n + s) (y_1 * n + x) * F.Γ y p x y_1 s = ∑ y_1 ∈ range n, ∑ x ∈ range n, ∑ s ∈ range n, XG (p * n + x) (y_1 * n + s) * F.Γ y p s y_1 x
    exact rcongr fun r _ => sum_comm
  simp only [add_mul, sum_add_distrib]; /-> ⊢ … ≤ XG (n * n) (n * n) * ⟪y, y⟫ + (∑ x ∈ range n, ∑ x_1 ∈ range n, (∑ s ∈ range n, XG (x * n + s) (x_1 * n + s)) * F.γ y x x_1 + ∑ x ∈ range n, ∑ x_1 ∈ range n, XG (x * n + x_1) (n * n) * F.γ y x x_1 + ∑ x ∈ range n, ∑ x_1 ∈ range n, XG (n * n) (x * n + x_1) * F.γ y x x_1) -/ linarith only [h, a1, a2]
theorem sumZ (y : V) (n : ℕ) (T : ℕ → ℕ → ℕ → ℕ → ℝ) :
    ∑ p ∈ range n, ∑ q ∈ range n, ∑ r ∈ range n, ∑ s ∈ range n, T p q r s * F.Γ y p q r s =
      ∑ a ∈ prs n, ∑ b ∈ prs n, Z2 T a b * ⟪F.P y a, F.P y b⟫ := by
  have e (p q) := sum_anti n (T p q) (F.Γ y p q) fun r s => by rw [Γ, F.aa s r, inner_neg_right]; /-> p q r s : ℕ  ⊢ -⟪(F.a p) ((F.a q) y), (F.a r) ((F.a s) y)⟫ = -F.Γ y p q r s -/ rfl
  --> e : ∀ (p q : ℕ), ∑ q_1 ∈ range n, ∑ j ∈ range n, T p q q_1 j * F.Γ y p q q_1 j = ∑ p_1 ∈ prs n, (T p q p_1.1 p_1.2 - T p q p_1.2 p_1.1) * F.Γ y p q p_1.1 p_1.2
  simp only [e]
  --> ⊢ ∑ x ∈ range n, ∑ x_1 ∈ range n, ∑ p ∈ prs n, (T x x_1 p.1 p.2 - T x x_1 p.2 p.1) * F.Γ y x x_1 p.1 p.2 = …
  rw [sum_congr rfl fun _ _ => sum_comm, sum_comm]; conv_rhs => rw [sum_comm]
  --> ⊢ ∑ y_1 ∈ prs n, ∑ x ∈ range n, ∑ x_1 ∈ range n, (T x x_1 y_1.1 y_1.2 - T x x_1 y_1.2 y_1.1) * F.Γ y x x_1 y_1.1 y_1.2 = ∑ y_1 ∈ prs n, ∑ x ∈ prs n, Z2 T x y_1 * ⟪F.P y x, F.P y y_1⟫
  refine sum_congr rfl fun b _ => ?_
  --> b : ℕ × ℕ;  x✝ : b ∈ prs n
  --> ⊢ ∑ x ∈ range n, ∑ x_1 ∈ range n, (T x x_1 b.1 b.2 - T x x_1 b.2 b.1) * F.Γ y x x_1 b.1 b.2 = ∑ x ∈ prs n, Z2 T x b * ⟪F.P y x, F.P y b⟫
  exact sum_anti n (fun p q => T p q b.1 b.2 - T p q b.2 b.1) (fun p q => F.Γ y p q b.1 b.2) fun r s => by
    --> r s : ℕ  ⊢ F.Γ y s r b.1 b.2 = -F.Γ y r s b.1 b.2
    rw [Γ, F.aa s r, inner_neg_left]; /-> ⊢ -⟪(F.a r) ((F.a s) y), (F.a b.1) ((F.a b.2) y)⟫ = -F.Γ y r s b.1 b.2 -/ rfl
theorem gap {n M m : ℕ} (hn : n ≤ M) (h5 : 5 ≤ M) {π : ℕ → ℕ × ℕ} (hπ : ∀ f : ℕ × ℕ → ℝ, ∑ p ∈ prs n, f p = ∑ i ∈ range m, f (π i))
    {e d0 l0 l3 l4 τ ε : ℝ} {K X XG XC : ℕ → ℕ → ℝ} {kp : ℕ → ℝ} (hε : 0 < ε)
    (hX : ∀ x : ℕ → ℝ, ε * ∑ i ∈ range m, x i ^ 2 ≤ ∑ i ∈ range m, ∑ j ∈ range m, x i * X i j * x j)
    (h0 : 0 ≤ l0) (h3 : 0 ≤ l3) (h4 : 0 ≤ l4) (hτ : 0 ≤ τ) (hG : PSD (range (n * n + 1)) XG) (hC : PSD (range n) XC)
    (R2 : PSD (range m) fun a b => X a b - ∑ p ∈ range m, X p a * ∑ q ∈ range m, Z2 (T2 n XG XC l0) (π p) (π q) * X q b)
    (R1 : PSD (range M) fun p q => K p q - (if p < n then if q < n then O1 n XG XC l0 p q else 0 else 0) +
      if p = q then τ - kp p + (if p < 4 then l3 else 0) + (if p < 5 then if p = 3 then 0 else l4 else 0) else 0)
    (R0 : d0 + XG (n * n) (n * n) + 12 * l0 + 3 * l3 + 3 * l4 + 4 * τ ≤ e) : F.Gap e K M m π X d0 kp := by
  intro y hy y3 y4
  --> y : V;  hy : F.N y = 4 • y;  y3 : F.co y 0 1 2 3 = 0;  y4 : F.co y 0 1 2 4 = 0
  --> ⊢ ∃ δ, d0 * ⟪y, y⟫ + ∑ p ∈ range M, kp p * ⟪(F.a p) y, (F.a p) y⟫ ≤ F.Hf e K M y y + (2 * ∑ i ∈ range m, ⟪δ i, F.P y (π i)⟫ - ∑ i ∈ range m, ∑ j ∈ range m, X i j * ⟪δ i, δ j⟫)
  obtain ⟨B, hB⟩ := exists_inv hε hX
  --> B : ℕ → ℕ → ℝ
  --> hB : ∀ i ∈ range m, ∀ j ∈ range m, ∑ k ∈ range m, X i k * B k j = if i = j then 1 else 0
  obtain ⟨δ, hδ⟩ : ∃ δ : ℕ → V, ∀ i < m, F.P y (π i) = ∑ k ∈ range m, X i k • δ k :=
    ⟨_, fun i hi => solve_vec hB (fun i => F.P y (π i)) (mem_range.2 hi)⟩
  refine ⟨δ, ?_⟩
  --> ⊢ d0 * ⟪y, y⟫ + ∑ p ∈ range M, kp p * ⟪(F.a p) y, (F.a p) y⟫ ≤ F.Hf e K M y y + (2 * ∑ i ∈ range m, ⟪δ i, F.P y (π i)⟫ - ∑ i ∈ range m, ∑ j ∈ range m, X i j * ⟪δ i, δ j⟫)
  have a1 : ∑ i ∈ range m, ⟪δ i, F.P y (π i)⟫ = ∑ i ∈ range m, ∑ j ∈ range m, X i j * ⟪δ i, δ j⟫ :=
    rcongr fun i hi => by rw [hδ i hi]; /-> i : ℕ;  hi : i < m  ⊢ ⟪δ i, ∑ k ∈ range m, X i k • δ k⟫ = ∑ j ∈ range m, X i j * ⟪δ i, δ j⟫ -/ simp only [inner_sum, real_inner_smul_right]
  have a2 : ∑ p ∈ range n, ∑ q ∈ range n, ∑ r ∈ range n, ∑ s ∈ range n, T2 n XG XC l0 p q r s * F.Γ y p q r s ≤
      ∑ i ∈ range m, ∑ j ∈ range m, X i j * ⟪δ i, δ j⟫ := by
    have := R2.vec δ; simp only [sub_mul, sum_sub_distrib, sub_nonneg] at this
    --> this : ∑ x ∈ range m, ∑ x_1 ∈ range m, (∑ p ∈ range m, X p x * ∑ q ∈ range m, Z2 (T2 n XG XC l0) (π p) (π q) * X q x_1) * ⟪δ x, δ x_1⟫ ≤ ∑ x ∈ range m, ∑ x_1 ∈ range m, X x x_1 * ⟪δ x, δ x_1⟫
    refine le_trans (le_of_eq ?_) this
    --> ⊢ … = ∑ x ∈ range m, ∑ x_1 ∈ range m, (∑ p ∈ range m, X p x * ∑ q ∈ range m, Z2 (T2 n XG XC l0) (π p) (π q) * X q x_1) * ⟪δ x, δ x_1⟫
    rw [sumZ]; simp only [hπ]
    --> ⊢ ∑ i ∈ range m, ∑ i_1 ∈ range m, Z2 (T2 n XG XC l0) (π i) (π i_1) * ⟪F.P y (π i), F.P y (π i_1)⟫ = …
    rw [rcongr fun i hi => rcongr fun j hj => by rw [hδ i hi, hδ j hj, inner_sums]]
    --> ⊢ ∑ i ∈ range m, ∑ i_1 ∈ range m, Z2 (T2 n XG XC l0) (π i) (π i_1) * ∑ i_2 ∈ range m, ∑ j ∈ range m, X i i_2 * ⟪δ i_2, δ j⟫ * X i_1 j = …
    simp only [mul_sum, sum_mul]; rw [comm22]
    --> ⊢ ∑ k ∈ range m, ∑ l ∈ range m, ∑ i ∈ range m, ∑ j ∈ range m, Z2 (T2 n XG XC l0) (π i) (π j) * (X i k * ⟪δ k, δ l⟫ * X j l) = ∑ x ∈ range m, ∑ x_1 ∈ range m, ∑ x_2 ∈ range m, ∑ i ∈ range m, X x_2 x * (Z2 (T2 n XG XC l0) (π x_2) (π i) * X i x_1) * ⟪δ x, δ x_1⟫
    exact rcongr fun _ _ => rcongr fun _ _ => rcongr fun _ _ => rcongr fun _ _ => by ring
  have a3 : ∑ p ∈ range n, ∑ q ∈ range n, ∑ r ∈ range n, ∑ s ∈ range n, T2 n XG XC l0 p q r s * F.Γ y p q r s =
      l0 * ∑ p ∈ range n, ∑ q ∈ range n, F.Γ y p q p q - ∑ p ∈ range n, ∑ r ∈ range n, XC p r * ∑ q ∈ range n, F.Γ y p q r q -
      ∑ p ∈ range n, ∑ q ∈ range n, ∑ r ∈ range n, ∑ s ∈ range n, XG (p * n + s) (r * n + q) * F.Γ y p q r s := by
    simp only [T2, sub_mul, sum_sub_distrib]; congr 1
    --> ⊢ ∑ x ∈ range n, ∑ x_1 ∈ range n, ∑ x_2 ∈ range n, ∑ x_3 ∈ range n, (if x_1 = x_3 then (if x = x_2 then l0 else 0) - XC x x_2 else 0) * F.Γ y x x_1 x_2 x_3 = …
    rw [mul_sum, ← sum_sub_distrib]; refine sum_congr rfl fun p hp => ?_
    --> p : ℕ;  hp : p ∈ range n
    --> ⊢ ∑ x ∈ range n, ∑ x_1 ∈ range n, ∑ x_2 ∈ range n, (if x = x_2 then (if p = x_1 then l0 else 0) - XC p x_1 else 0) * F.Γ y p x x_1 x_2 = l0 * ∑ q ∈ range n, F.Γ y p q p q - …
    simp only [mul_sum]; rw [sum_comm (f := fun r q => XC p r * F.Γ y p q r q), ← sum_sub_distrib]; refine sum_congr rfl fun q hq => ?_
    --> q : ℕ;  hq : q ∈ range n
    --> ⊢ ∑ x ∈ range n, ∑ x_1 ∈ range n, (if q = x_1 then (if p = x then l0 else 0) - XC p x else 0) * F.Γ y p q x x_1 = l0 * F.Γ y p q p q - ∑ x ∈ range n, XC p x * F.Γ y p q x q
    simp only [ite_mul, zero_mul, sum_ite_eq, hq, hp, if_true, sub_mul, sum_sub_distrib]
  have a4 := F.CG y hG
  --> a4 : ∑ p ∈ range n, ∑ q ∈ range n, ∑ r ∈ range n, ∑ s ∈ range n, XG (p * n + s) (r * n + q) * F.Γ y p q r s ≤ XG (n * n) (n * n) * ⟪y, y⟫ + ∑ p ∈ range n, ∑ q ∈ range n, (∑ s ∈ range n, XG (p * n + s) (q * n + s) + XG (p * n + q) (n * n) + XG (n * n) (p * n + q)) * F.γ y p q
  have a5 := hC.pair (F.C1 hy n) fun p r => by simp only [γ, Γ, real_inner_comm]
  --> a5 : 0 ≤ ∑ i ∈ range n, ∑ j ∈ range n, XC i j * (3 * F.γ y i j - ∑ q ∈ range n, F.Γ y i q j q)
  simp only [mul_sub, sum_sub_distrib] at a5
  --> a5 : 0 ≤ ∑ x ∈ range n, ∑ x_1 ∈ range n, XC x x_1 * (3 * F.γ y x x_1) - ∑ x ∈ range n, ∑ x_1 ∈ range n, XC x x_1 * ∑ q ∈ range n, F.Γ y x q x_1 q
  have a6 := mul_nonneg h0 (F.C0 n 3 y); push_cast at a6
  --> a6 : 0 ≤ l0 * (3 * (3 + 1) * ⟪y, y⟫ - 2 * 3 * ∑ p ∈ range n, F.γ y p p + ∑ p ∈ range n, ∑ q ∈ range n, F.Γ y p q p q)
  have a7 := mul_le_mul_of_nonneg_left (F.C4 hy (by omega) (by omega) (by omega) y3) h3
  --> a7 : l3 * (F.γ y 0 0 + F.γ y 1 1 + F.γ y 2 2 + F.γ y 3 3) ≤ l3 * (3 * ⟪y, y⟫)
  have a8 := mul_le_mul_of_nonneg_left (F.C4 hy (by omega) (by omega) (by omega) y4) h4
  --> a8 : l4 * (F.γ y 0 0 + F.γ y 1 1 + F.γ y 2 2 + F.γ y 4 4) ≤ l4 * (3 * ⟪y, y⟫)
  have a9 : τ * ∑ p ∈ range M, F.γ y p p ≤ τ * (4 * ⟪y, y⟫) := by
    refine mul_le_mul_of_nonneg_left ((F.le M y).trans_eq ?_) hτ; /-> ⊢ ⟪y, F.N y⟫ = 4 * ⟪y, y⟫ -/ rw [hy, real_inner_smul_right]
  have b0 := mul_le_mul_of_nonneg_right R0 (real_inner_self_nonneg (x := y))
  --> b0 : (d0 + XG (n * n) (n * n) + 12 * l0 + 3 * l3 + 3 * l4 + 4 * τ) * ⟪y, y⟫ ≤ e * ⟪y, y⟫
  have b1 := R1.vec fun p => F.a p y
  --> b1 : 0 ≤ ∑ i ∈ range M, ∑ j ∈ range M, ((K i j - if i < n then if j < n then O1 n XG XC l0 i j else 0 else 0) + if i = j then (τ - kp i + if i < 4 then l3 else 0) + if i < 5 then if i = 3 then 0 else l4 else 0 else 0) * ⟪(F.a i) y, (F.a j) y⟫
  have eγ (p q) : ⟪F.a p y, F.a q y⟫ = F.γ y p q := rfl
  simp only [eγ, add_mul, sub_mul, sum_add_distrib, sum_sub_distrib] at b1
  --> b1 : 0 ≤ ∑ x ∈ range M, ∑ x_1 ∈ range M, K x x_1 * F.γ y x x_1 - ∑ x ∈ range M, ∑ x_1 ∈ range M, (if x < n then if x_1 < n then O1 n XG XC l0 x x_1 else 0 else 0) * F.γ y x x_1 + ∑ x ∈ range M, ∑ x_1 ∈ range M, (if x = x_1 then (τ - kp x + if x < 4 then l3 else 0) + if x < 5 then if x = 3 then 0 else l4 else 0 else 0) * F.γ y x x_1
  have b2 : ∑ p ∈ range M, ∑ q ∈ range M, (if p < n then if q < n then O1 n XG XC l0 p q else 0 else 0) * F.γ y p q =
      ∑ p ∈ range n, ∑ q ∈ range n, (∑ s ∈ range n, XG (p * n + s) (q * n + s) + XG (p * n + q) (n * n) + XG (n * n) (p * n + q)) * F.γ y p q +
      ∑ p ∈ range n, ∑ q ∈ range n, XC p q * (3 * F.γ y p q) - 6 * l0 * ∑ p ∈ range n, F.γ y p p := by
    simp only [ite_mul, zero_mul, sum_ite_irrel, sum_const_zero, rif hn]
    --> ⊢ ∑ i ∈ range n, ∑ i_1 ∈ range n, O1 n XG XC l0 i i_1 * F.γ y i i_1 = …
    rw [mul_sum, ← sum_add_distrib, ← sum_sub_distrib]; refine sum_congr rfl fun p hp => ?_
    --> p : ℕ;  hp : p ∈ range n  ⊢ ∑ i ∈ range n, O1 n XG XC l0 p i * F.γ y p i = … + … - 6 * l0 * F.γ y p p
    simp only [O1, sub_mul, sum_sub_distrib, ite_mul, zero_mul, sum_ite_eq, hp, if_true, ← sum_add_distrib]
    --> ⊢ ∑ x ∈ range n, (∑ s ∈ range n, XG (p * n + s) (x * n + s) + XG (p * n + x) (n * n) + XG (n * n) (p * n + x) + 3 * XC p x) * F.γ y p x - 6 * l0 * F.γ y p p = ∑ x ∈ range n, ((∑ s ∈ range n, XG (p * n + s) (x * n + s) + XG (p * n + x) (n * n) + XG (n * n) (p * n + x)) * F.γ y p x + XC p x * (3 * F.γ y p x)) - 6 * l0 * F.γ y p p
    congr 1; /-> ⊢ ∑ x ∈ range n, (∑ s ∈ range n, XG (p * n + s) (x * n + s) + XG (p * n + x) (n * n) + XG (n * n) (p * n + x) + 3 * XC p x) * F.γ y p x = ∑ x ∈ range n, ((∑ s ∈ range n, XG (p * n + s) (x * n + s) + XG (p * n + x) (n * n) + XG (n * n) (p * n + x)) * F.γ y p x + XC p x * (3 * F.γ y p x)) -/ exact rcongr fun _ _ => by ring
  have b3 : ∑ p ∈ range M, ∑ q ∈ range M, (if p = q then τ - kp p + (if p < 4 then l3 else 0) + (if p < 5 then if p = 3 then 0 else l4 else 0) else 0) * F.γ y p q =
      τ * ∑ p ∈ range M, F.γ y p p - ∑ p ∈ range M, kp p * F.γ y p p + l3 * (F.γ y 0 0 + F.γ y 1 1 + F.γ y 2 2 + F.γ y 3 3) +
        l4 * (F.γ y 0 0 + F.γ y 1 1 + F.γ y 2 2 + F.γ y 4 4) := by
    rw [sum_congr rfl fun p hp => by rw [sum_eq_single_of_mem p hp fun q _ h => by rw [if_neg h.symm, zero_mul], if_pos rfl]]
    --> ⊢ ∑ p ∈ range M, (… + …) * F.γ y p p = …
    simp only [add_mul, sub_mul, sum_add_distrib, sum_sub_distrib, ite_mul, zero_mul, rif h5, rif (show 4 ≤ M by omega), ← mul_sum]
    --> ⊢ (τ * ∑ i ∈ range M, F.γ y i i - ∑ x ∈ range M, kp x * F.γ y x x + l3 * ∑ i ∈ range 4, F.γ y i i + ∑ i ∈ range 5, if i = 3 then 0 else l4 * F.γ y i i) = τ * ∑ i ∈ range M, F.γ y i i - ∑ p ∈ range M, kp p * F.γ y p p + … + …
    norm_num [sum_range_succ]; /-> ⊢ l4 * F.γ y 0 0 + l4 * F.γ y 1 1 + l4 * F.γ y 2 2 + l4 * F.γ y 4 4 = … -/ ring
  simp only [Hf, eγ]
  --> ⊢ d0 * ⟪y, y⟫ + ∑ x ∈ range M, kp x * F.γ y x x ≤ e * ⟪y, y⟫ + ∑ x ∈ range M, ∑ x_1 ∈ range M, K x x_1 * F.γ y x x_1 + …
  linarith only [a1, a2, a3, a4, a5, a6, a7, a8, a9, b0, b1, b2, b3]
end FS
end
end
end LB
end

-- Module Link
section
namespace LB
set_option maxHeartbeats 200000
open Finset QM QM.Fock QM.FockSpace
open scoped RealInnerProductSpace
noncomputable section

def vac : Fock := Vec.mk (fun n _ => if n = 0 then 1 else 0) (fun n => by
  --> ⊢ (Tame fun x => if n = 0 then 1 else 0) ∧ Anti fun x => if n = 0 then 1 else 0
  rcases n with _ | n
  --> ⊢ (Tame fun x => if 0 = 0 then 1 else 0) ∧ Anti fun x => if 0 = 0 then 1 else 0
  · refine ⟨⟨Bounded.const _, ?_⟩, fun σ z => ?_⟩
    --> ⊢ Integrable (fun x => if 0 = 0 then 1 else 0) volume
    · rw [Measure.volume_pi_eq_dirac]; /-> ⊢ Integrable (fun x => if 0 = 0 then 1 else 0) (Measure.dirac fun a => isEmptyElim a) -/ exact integrable_const _
    --> σ : Equiv.Perm (Fin 0);  z : Fin 0 → Label × Space
    --> ⊢ (fun x => if 0 = 0 then 1 else 0) (z ∘ ⇑σ) = parity σ * (fun x => if 0 = 0 then 1 else 0) z
    · rw [Subsingleton.elim σ 1]; /-> ⊢ (fun x => if 0 = 0 then 1 else 0) (z ∘ ⇑1) = parity 1 * (fun x => if 0 = 0 then 1 else 0) z -/ simp [parity]
  --> ⊢ (Tame fun x => if n + 1 = 0 then 1 else 0) ∧ Anti fun x => if n + 1 = 0 then 1 else 0
  · exact ⟨by simp only [Nat.succ_ne_zero, if_false]; exact Tame.zero, fun σ z => by simp⟩) ⟨1, fun n hn => by ext; simp; /-> x✝ : Fin n → Label × Space  ⊢ ¬n = 0 -/ omega⟩

theorem inner_vac (Φ : Fock) : ⟪vac, Φ⟫ = Φ.part 0 Fin.elim0 := by
  rw [inner_eq, tsum_eq_single 0 fun n hn => by simp [pairing, vac, hn]]
  --> ⊢ pairing vac Φ 0 = Vec.part Φ 0 Fin.elim0
  simp only [pairing, vac, part_mk]
  --> ⊢ (∫ (z : Fin 0 → Label × Space), (if True then 1 else 0) * Vec.part Φ 0 z) / ↑(Nat.factorial 0) = Vec.part Φ 0 Fin.elim0
  rw [Measure.volume_pi_eq_dirac Fin.elim0]; /-> ⊢ (∫ (z : Fin 0 → Label × Space), … ∂Measure.dirac Fin.elim0) / ↑(Nat.factorial 0) = Vec.part Φ 0 Fin.elim0 -/ simp

def mkFS (G : ℕ → Label × Space → ℝ) (hG : ∀ p, Tame (G p)) (ho : ∀ p q, ∫ z, G p z * G q z = if p = q then 1 else 0) : FS Fock where
  Ω := vac
  a p := remove (G p)
  c p := add (G p)
  N := total fun _ => 1
  nΩ := by rw [inner_vac]; /-> ⊢ Vec.part vac 0 Fin.elim0 = 1 -/ simp [vac]
  aΩ p := by ext n z; rw [part_remove _ (hG p)]; /-> n : ℕ;  z : Fin n → Label × Space  ⊢ lower (G p) (Vec.part vac (n + 1)) z = Vec.part 0 n z -/ simp [vac, lower]
  NΩ := by ext n z; rw [part_total _ (Bounded.const _)]; /-> n : ℕ;  z : Fin n → Label × Space  ⊢ (∑ j, 1) * Vec.part vac n z = Vec.part 0 n z -/ simp [vac]
  adj p u w := inner_add u w _
  aa p q u := remove_remove ..
  ac p q u := by rw [remove_add u (hG q) (hG p), ho]; /-> ⊢ (if p = q then 1 else 0) • u - (add (G q)) ((remove (G p)) u) = (if p = q then u else 0) - (add (G q)) ((remove (G p)) u) -/ simp
  Na p u := by rw [total_remove u (Bounded.const _) (hG p)]; /-> ⊢ (remove (G p)) ((total fun x => 1) u) - (remove fun y => 1 * G p y) u = (remove (G p)) ((total fun x => 1) u) - (remove (G p)) u -/ simp only [one_mul]
  Nc p u := by rw [total_add u (Bounded.const _) (hG p)]; /-> ⊢ (add (G p)) ((total fun x => 1) u) + (add fun y => 1 * G p y) u = (add (G p)) ((total fun x => 1) u) + (add (G p)) u -/ simp only [one_mul]
  le n u := sum_remove_le u (fun p _ => hG p) (Bounded.const _) fun w hw => by
    --> ⊢ ∑ i ∈ range n, (∫ (y : Label × Space), G i y * w y) ^ 2 ≤ ∫ (y : Label × Space), 1 * w y * w y
    simpa [sq] using bessel (range n) (fun p _ => (hG p).memLp) (fun p _ q _ => ho p q) hw.memLp
  zero u h := ⟨u.part 0 Fin.elim0, by
    --> ⊢ u = Vec.part u 0 Fin.elim0 • vac
    ext n z
    --> n : ℕ;  z : Fin n → Label × Space  ⊢ Vec.part u n z = Vec.part (Vec.part u 0 Fin.elim0 • vac) n z
    have := congrArg (fun Φ : Fock => Φ.part n z) h
    --> this : Vec.part ((total fun x => 1) u) n z = Vec.part 0 n z
    simp only [part_total _ (Bounded.const (1:ℝ))] at this
    --> this : (∑ j, 1) * Vec.part u n z = Vec.part 0 n z
    rcases n with _ | n
    --> z : Fin 0 → Label × Space;  this : (∑ j, 1) * Vec.part u 0 z = Vec.part 0 0 z
    --> ⊢ Vec.part u 0 z = Vec.part (Vec.part u 0 Fin.elim0 • vac) 0 z
    · rw [Subsingleton.elim z Fin.elim0]; /-> ⊢ Vec.part u 0 Fin.elim0 = Vec.part (Vec.part u 0 Fin.elim0 • vac) 0 Fin.elim0 -/ simp [vac]
    --> z : Fin (n + 1) → Label × Space;  this : (∑ j, 1) * Vec.part u (n + 1) z = Vec.part 0 (n + 1) z
    --> ⊢ Vec.part u (n + 1) z = Vec.part (Vec.part u 0 Fin.elim0 • vac) (n + 1) z
    · have h2 : (n : ℝ) + 1 ≠ 0 := by positivity
      simpa [vac, h2] using this⟩

def mz : Label × Space ≃ᵐ Label × Space := (MeasurableEquiv.refl _).prodCongr mir.toMeasurableEquiv
theorem mz_apply (z : Label × Space) : mz z = (z.1, mir z.2) := rfl
def Par (e : ℕ) (Φ : Fock) : Prop := ∀ n z, Φ.part n (mz ∘ z) = (-1) ^ e * Φ.part n z

theorem Par.destroy {e s : ℕ} {Φ : Fock} (h : Par e Φ) {f : Space → ℝ} (hf : Rapid f) (hs : ∀ x, f (mir x) = (-1) ^ s * f x) :
    Par (s + e) (destroy 0 f Φ) := by
  intro n z
  --> n : ℕ;  z : Fin n → Label × Space
  --> ⊢ Vec.part ((Fock.destroy 0 f) Φ) n (⇑mz ∘ z) = (-1) ^ (s + e) * Vec.part ((Fock.destroy 0 f) Φ) n z
  have mp : MeasurePreserving mz := (MeasurePreserving.id volume).prod mir.measurePreserving
  rw [Fock.destroy, part_remove _ (tame_orbital _ hf), lower, lower, ← mp.integral_comp', ← integral_const_mul]
  --> ⊢ ∫ (x : Label × Space), tag { spin := 0, copy := 0 } f (mz x) * Vec.part Φ (n + 1) (Fin.cons (mz x) (⇑mz ∘ z)) ∂volume = ∫ (a : Label × Space), (-1) ^ (s + e) * (tag { spin := 0, copy := 0 } f a * Vec.part Φ (n + 1) (Fin.cons a z))
  congr 1; ext y
  --> y : Label × Space
  --> ⊢ tag { spin := 0, copy := 0 } f (mz y) * Vec.part Φ (n + 1) (Fin.cons (mz y) (⇑mz ∘ z)) = (-1) ^ (s + e) * (tag { spin := 0, copy := 0 } f y * Vec.part Φ (n + 1) (Fin.cons y z))
  rw [← Fin.comp_cons, h]; simp only [tag, mz_apply, hs]
  --> ⊢ (if y.1 = { spin := 0, copy := 0 } then 1 else 0) * ((-1) ^ s * f y.2) * ((-1) ^ e * Vec.part Φ (n + 1) (Fin.cons y z)) = (-1) ^ (s + e) * ((if y.1 = { spin := 0, copy := 0 } then 1 else 0) * f y.2 * Vec.part Φ (n + 1) (Fin.cons y z))
  by_cases hy : y.1 = ⟨0, 0⟩
  --> hy : y.1 = { spin := 0, copy := 0 }
  · simp [hy]; /-> ⊢ (-1) ^ s * f y.2 * … = (-1) ^ (s + e) * (f y.2 * Vec.part Φ (n + 1) (Fin.cons y z)) -/ ring
  --> hy : ¬y.1 = { spin := 0, copy := 0 }
  · simp [hy]

theorem par_embed {e : ℕ} {φ : Config 4 → ℝ} (hφ : Rapid φ) (h : ∀ x : Config 4, φ (fun i => mir (x i)) = (-1) ^ e * φ x) : Par e (embed 4 φ) := by
  intro n z
  --> n : ℕ;  z : Fin n → Label × Space
  --> ⊢ Vec.part (embed 4 φ) n (⇑mz ∘ z) = (-1) ^ e * Vec.part (embed 4 φ) n z
  simp only [embed, part_smul, part_place (tame hφ), Pi.smul_apply, smul_eq_mul]
  --> ⊢ (√(symmetries 4 4))⁻¹ * Pi.single 4 (alt (withSpin 4 φ)) n (⇑mz ∘ z) = (-1) ^ e * ((√(symmetries 4 4))⁻¹ * Pi.single 4 (alt (withSpin 4 φ)) n z)
  by_cases hn : n = 4
  --> hn : n = 4
  · subst hn
    --> z : Fin 4 → Label × Space
    --> ⊢ (√(symmetries 4 4))⁻¹ * Pi.single 4 (alt (withSpin 4 φ)) 4 (⇑mz ∘ z) = (-1) ^ e * ((√(symmetries 4 4))⁻¹ * Pi.single 4 (alt (withSpin 4 φ)) 4 z)
    have : ∀ z : Fin 4 → Label × Space, withSpin 4 φ (mz ∘ z) = (-1) ^ e * withSpin 4 φ z := fun z => by
      --> ⊢ withSpin 4 φ (⇑mz ∘ z) = (-1) ^ e * withSpin 4 φ z
      have a : Prod.fst ∘ mz ∘ z = Prod.fst ∘ z := rfl
      have b : φ (Prod.snd ∘ mz ∘ z) = (-1) ^ e * φ (Prod.snd ∘ z) := h _
      simp only [withSpin, tag, a, b]; /-> ⊢ (if Prod.fst ∘ z = labels 4 then 1 else 0) * ((-1) ^ e * φ (Prod.snd ∘ z)) = (-1) ^ e * ((if Prod.fst ∘ z = labels 4 then 1 else 0) * φ (Prod.snd ∘ z)) -/ ring
    simp only [Pi.single_eq_same, alt, Function.comp_assoc, this, mul_sum]
    --> ⊢ ∑ i, (√(symmetries 4 4))⁻¹ * (parity i * ((-1) ^ e * withSpin 4 φ (z ∘ ⇑i))) = ∑ i, (-1) ^ e * ((√(symmetries 4 4))⁻¹ * (parity i * withSpin 4 φ (z ∘ ⇑i)))
    exact sum_congr rfl fun _ _ => by ring
  --> hn : ¬n = 4
  · simp [Pi.single_eq_of_ne hn]

theorem baz_two {f : ℕ → Space → ℝ} (hf : ∀ p, Rapid (f p)) (s x) {u : Config 2 → ℝ} (hu : Rapid u) (hP : Pauli 2 u) :
    2 * ∑ p ∈ s, x p * (∫ y : Config 2, f p.1 (y 0) * f p.2 (y 1) * u y) - bil s (RM f rr) x x ≤ ∫ y : Config 2, 1 / 2 * (1 / ‖y 0 - y 1‖) * u y ^ 2 := by
  have r := rapid_PG hf s x
  --> r : Rapid (PG f s x)
  have ii : ∀ a b, Integrable fun y : Config 2 => f a (y 0) * f b (y 1) * u y := fun a b => by
    --> a b : ℕ  ⊢ Integrable (fun y => f a (y 0) * f b (y 1) * u y) volume
    have := (hf a).pair (hf b); /-> this : Rapid fun x => f a (x 0) * f b (x 1) -/ exact this.memLp.integrable_mul (p := 2) (q := 2) hu.memLp
  have e : ∫ y, PG f s x y * u y = 2 * ∑ p ∈ s, x p * (∫ y : Config 2, f p.1 (y 0) * f p.2 (y 1) * u y) := by
    simp only [PG, sum_mul]
    --> ⊢ ∫ (y : Config 2), ∑ i ∈ s, x i * PF f i y * u y = …
    rw [integral_finset_sum _ fun p _ => by have := rapid_PF hf p; fun_prop, mul_sum]
    --> ⊢ ∑ i ∈ s, ∫ (a : Config 2), x i * PF f i a * u a = ∑ i ∈ s, 2 * (x i * ∫ (y : Config 2), f i.1 (y 0) * f i.2 (y 1) * u y)
    refine sum_congr rfl fun p _ => ?_
    --> p : ℕ × ℕ;  x✝ : p ∈ s
    --> ⊢ ∫ (a : Config 2), x p * PF f p a * u a = 2 * (x p * ∫ (y : Config 2), f p.1 (y 0) * f p.2 (y 1) * u y)
    simp only [mul_assoc (x p), integral_const_mul, PF, sub_mul]
    --> ⊢ x p * ∫ (a : Config 2), f p.1 (a 0) * f p.2 (a 1) * u a - f p.2 (a 0) * f p.1 (a 1) * u a = …
    rw [integral_sub (ii _ _) (ii _ _), ← integral_relabel (Equiv.swap 0 1) fun y : Config 2 => f p.2 (y 0) * f p.1 (y 1) * u y]
    --> ⊢ x p * (∫ (a : Config 2), f p.1 (a 0) * f p.2 (a 1) * u a ∂volume - ∫ (x : Config 2), f p.2 ((x ∘ ⇑(Equiv.swap 0 1)) 0) * f p.1 ((x ∘ ⇑(Equiv.swap 0 1)) 1) * u (x ∘ ⇑(Equiv.swap 0 1))) = …
    simp only [hP 0 1 (by decide) (by decide), Function.comp_apply, Equiv.swap_apply_left, Equiv.swap_apply_right, mul_neg, integral_neg, mul_comm (f p.2 _)]
    --> ⊢ x p * (… - -∫ (a : Config 2), f p.1 (a 0) * f p.2 (a 1) * u a) = 2 * (x p * ∫ (a : Config 2), f p.1 (a 0) * f p.2 (a 1) * u a)
    ring
  rw [← e, ← ip_PG hf weight_rr, ip, ← integral_div, ← integral_sub (by fun_prop) (by fun_prop)]
  --> ⊢ ∫ (a : Config 2), PG f s x a * u a - rr a * (PG f s x a * PG f s x a) / 2 ≤ …
  have h01 : (0 : Fin 2) ≠ 1 := by decide
  refine integral_mono_ae (by fun_prop) (by fun_prop (disch := assumption)) ?_
  --> ⊢ (fun a => …) ≤ᵐ[volume] fun y => 1 / 2 * (1 / ‖y 0 - y 1‖) * u y ^ 2
  have ae : ∀ᵐ y : Config 2, y 0 ≠ y 1 := by
    rw [ae_iff]
    --> ⊢ volume {a | ¬a 0 ≠ a 1} = 0
    have := Measure.addHaar_submodule (volume : Measure (Config 2)) (LinearMap.eqLocus (LinearMap.proj (R := ℝ) (φ := fun _ : Fin 2 => Space) 0) (LinearMap.proj 1)) (by
      --> ⊢ (LinearMap.proj 0).eqLocus (LinearMap.proj 1) ≠ ⊤
      intro h
      --> h : (LinearMap.proj 0).eqLocus (LinearMap.proj 1) = ⊤  ⊢ False
      have := Submodule.eq_top_iff'.1 h ![0, EuclideanSpace.single 0 1]
      --> this : ![0, EuclideanSpace.single 0 1] ∈ (LinearMap.proj 0).eqLocus (LinearMap.proj 1)
      have := congrArg (fun v : Space => v 0) (LinearMap.mem_eqLocus.1 this)
      --> this : ((LinearMap.proj 0) ![0, EuclideanSpace.single 0 1]).ofLp 0 = ((LinearMap.proj 1) ![0, EuclideanSpace.single 0 1]).ofLp 0
      simp at this)
    --> this : volume ↑((LinearMap.proj 0).eqLocus (LinearMap.proj 1)) = 0
    simp only [not_not]; /-> ⊢ volume {a | a 0 = a 1} = 0 -/ exact this
  filter_upwards [ae] with y hy
  --> y : Config 2;  hy : y 0 ≠ y 1
  --> ⊢ PG f s x y * u y - rr y * (PG f s x y * PG f s x y) / 2 ≤ 1 / 2 * (1 / ‖y 0 - y 1‖) * u y ^ 2
  have p : 0 < ‖y 0 - y 1‖ := norm_pos_iff.2 (sub_ne_zero.2 hy)
  simp only [rr]
  --> ⊢ PG f s x y * u y - ‖y 0 - y 1‖ * (PG f s x y * PG f s x y) / 2 ≤ 1 / 2 * (1 / ‖y 0 - y 1‖) * u y ^ 2
  generalize ‖y 0 - y 1‖ = d at p
  --> d : ℝ;  p : 0 < d  ⊢ PG f s x y * u y - d * (PG f s x y * PG f s x y) / 2 ≤ 1 / 2 * (1 / d) * u y ^ 2
  have : 0 ≤ (u y - d * PG f s x y) ^ 2 / (2 * d) := by positivity
  rw [← sub_nonneg]; refine this.trans (le_of_eq ?_); field_simp; /-> ⊢ (u y - d * PG f s x y) ^ 2 = u y ^ 2 - d * PG f s x y * (u y * 2 - d * PG f s x y) -/ ring

theorem comm4 {α β ι κ : Type} (s : Finset α) (s' : Finset β) (t : Finset ι) (t' : Finset κ) (F : α → β → ι → κ → ℝ) :
    ∑ i ∈ s, ∑ j ∈ s', ∑ k ∈ t, ∑ l ∈ t', F i j k l = ∑ k ∈ t, ∑ l ∈ t', ∑ i ∈ s, ∑ j ∈ s', F i j k l := by
  rw [← sum_product', ← sum_product' t]; simp only [← sum_product' t, ← sum_product' s]; exact sum_comm
variable {V : Type} [SeminormedAddCommGroup V] [InnerProductSpace ℝ V]
theorem bil_vec {α ι κ : Type} (s : Finset α) (t : Finset ι) (t' : Finset κ) (R : α → α → ℝ) (c : ι → α → ℝ) (d : κ → α → ℝ) (v : ι → V) (w : κ → V) :
    ∑ p ∈ s, ∑ q ∈ s, R p q * ⟪∑ i ∈ t, c i p • v i, ∑ j ∈ t', d j q • w j⟫ = ∑ i ∈ t, ∑ j ∈ t', bil s R (c i) (d j) * ⟪v i, w j⟫ := by
  simp only [inner_sums, bil, mul_sum, sum_mul]
  --> ⊢ ∑ x ∈ s, ∑ x_1 ∈ s, ∑ x_2 ∈ t, ∑ i ∈ t', R x x_1 * (c x_2 x * ⟪v x_2, w i⟫ * d i x_1) = ∑ x ∈ t, ∑ j ∈ t', ∑ x_1 ∈ s, ∑ i ∈ s, c x x_1 * R x_1 i * d j i * ⟪v x, w j⟫
  rw [comm4]
  --> ⊢ ∑ k ∈ t, ∑ l ∈ t', ∑ i ∈ s, ∑ j ∈ s, R i j * (c k i * ⟪v k, w l⟫ * d l j) = …
  exact sum_congr rfl fun _ _ => sum_congr rfl fun _ _ => sum_congr rfl fun _ _ => sum_congr rfl fun _ _ => by ring

def BZ {α : Type} (s : Finset α) (R : α → α → ℝ) (P x : α → V) : ℝ := 2 * ∑ p ∈ s, ⟪x p, P p⟫ - ∑ p ∈ s, ∑ q ∈ s, R p q * ⟪x p, x q⟫

theorem BZ_lin {α : Type} (s : Finset α) (R B : α → α → ℝ) (P : α → V) : BZ s R P (fun k => ∑ j ∈ s, B k j • P j) =
    ∑ a ∈ s, ∑ b ∈ s, (2 * B a b - bil s R (B · a) (B · b)) * ⟪P a, P b⟫ := by
  rw [BZ, bil_vec s s s R (fun j k => B k j) (fun j k => B k j)]
  --> ⊢ 2 * ∑ p ∈ s, ⟪∑ j ∈ s, B p j • P j, P p⟫ - ∑ i ∈ s, ∑ j ∈ s, (bil s R (fun k => B k i) fun k => B k j) * ⟪P i, P j⟫ = …
  simp only [sub_mul, sum_sub_distrib, sum_inner, real_inner_smul_left, mul_sum]
  --> ⊢ ∑ x ∈ s, ∑ i ∈ s, 2 * (B x i * ⟪P i, P x⟫) - … = ∑ x ∈ s, ∑ x_1 ∈ s, 2 * B x x_1 * ⟪P x, P x_1⟫ - ∑ x ∈ s, ∑ x_1 ∈ s, (bil s R (fun x_2 => B x_2 x) fun x => B x x_1) * ⟪P x, P x_1⟫
  congr 1; /-> ⊢ ∑ x ∈ s, ∑ i ∈ s, 2 * (B x i * ⟪P i, P x⟫) = ∑ x ∈ s, ∑ x_1 ∈ s, 2 * B x x_1 * ⟪P x, P x_1⟫ -/ exact sum_congr rfl fun _ _ => sum_congr rfl fun _ _ => by rw [real_inner_comm]; /-> x✝³ : α;  x✝² : x✝³ ∈ s;  x✝¹ : α;  x✝ : x✝¹ ∈ s  ⊢ 2 * (B x✝³ x✝¹ * ⟪P x✝³, P x✝¹⟫) = 2 * B x✝³ x✝¹ * ⟪P x✝³, P x✝¹⟫ -/ ring

theorem BZ_all {α : Type} [DecidableEq α] {s : Finset α} {R : α → α → ℝ} (hR : PSD s R) (sy : ∀ p q, R p q = R q p) {P : α → V} {W : ℝ}
    (h : ∀ B : α → α → ℝ, BZ s R P (fun k => ∑ j ∈ s, B k j • P j) ≤ W) (x : α → V) : BZ s R P x ≤ W := by
  have nn : ∀ x : α → V, 0 ≤ ∑ p ∈ s, ⟪x p, x p⟫ := fun x => sum_nonneg fun _ _ => real_inner_self_nonneg
  have key : ∀ ε > 0, BZ s R P x ≤ W + ε * ∑ p ∈ s, ⟪x p, x p⟫ := by
    intro ε hε
    --> ε : ℝ;  hε : ε > 0
    obtain ⟨B, hB⟩ := exists_inv (s := s) (X := fun p q => R p q + if p = q then ε else 0) hε fun x => by
      --> x : α → ℝ  ⊢ ε * ∑ i ∈ s, x i ^ 2 ≤ ∑ i ∈ s, ∑ j ∈ s, x i * (R i j + if i = j then ε else 0) * x j
      have := hR x
      --> this : 0 ≤ ∑ i ∈ s, ∑ j ∈ s, x i * R i j * x j
      simp only [mul_add, add_mul, sum_add_distrib, mul_ite, ite_mul, mul_zero, zero_mul, sum_ite_eq]
      --> ⊢ ε * ∑ i ∈ s, x i ^ 2 ≤ ∑ x_1 ∈ s, ∑ x_2 ∈ s, x x_1 * R x_1 x_2 * x x_2 + ∑ x_1 ∈ s, if x_1 ∈ s then x x_1 * ε * x x_1 else 0
      rw [mul_sum, sum_congr rfl fun i hi => show ε * x i ^ 2 = if i ∈ s then x i * ε * x i else 0 by rw [if_pos hi]; ring]; /-> ⊢ (∑ i ∈ s, if i ∈ s then x i * ε * x i else 0) ≤ … -/ linarith
    --> B : α → α → ℝ
    --> hB : ∀ i ∈ s, ∀ j ∈ s, ∑ k ∈ s, (R i k + if i = k then ε else 0) * B k j = if i = j then 1 else 0
    have h1 := h B
    --> h1 : (BZ s R P fun k => ∑ j ∈ s, B k j • P j) ≤ W
    have h2 := fun i (hi : i ∈ s) => solve_vec hB P hi
    --> h2 : ∀ i ∈ s, P i = ∑ k ∈ s, (R i k + if i = k then ε else 0) • ∑ j ∈ s, B k j • P j
    set y := fun k => ∑ j ∈ s, B k j • P j
    have e : ∀ w : α → V, ∑ p ∈ s, ⟪w p, P p⟫ = ∑ p ∈ s, ∑ q ∈ s, R p q * ⟪w p, y q⟫ + ε * ∑ p ∈ s, ⟪w p, y p⟫ := fun w => by
      --> w : α → V  ⊢ ∑ p ∈ s, ⟪w p, P p⟫ = ∑ p ∈ s, ∑ q ∈ s, R p q * ⟪w p, y q⟫ + ε * ∑ p ∈ s, ⟪w p, y p⟫
      rw [mul_sum, ← sum_add_distrib]; refine sum_congr rfl fun p hp => ?_
      --> p : α;  hp : p ∈ s  ⊢ ⟪w p, P p⟫ = ∑ q ∈ s, R p q * ⟪w p, y q⟫ + ε * ⟪w p, y p⟫
      have : P p = ∑ k ∈ s, (R p k + if p = k then ε else 0) • y k := h2 p hp
      rw [this]; /-> ⊢ ⟪w p, ∑ k ∈ s, (R p k + if p = k then ε else 0) • y k⟫ = ∑ q ∈ s, R p q * ⟪w p, y q⟫ + ε * ⟪w p, y p⟫ -/ simp only [inner_sum, real_inner_smul_right, add_mul, sum_add_distrib, ite_mul, zero_mul, sum_ite_eq, if_pos hp]
    clear_value y
    have a := hR.vec fun p => x p - y p
    --> a : 0 ≤ ∑ i ∈ s, ∑ j ∈ s, R i j * ⟪x i - y i, x j - y j⟫
    have b := nn fun p => x p - y p
    --> b : 0 ≤ ∑ p ∈ s, ⟪x p - y p, x p - y p⟫
    simp only [inner_sub_left, inner_sub_right, mul_sub, sum_sub_distrib] at a b
    --> a : 0 ≤ ∑ x_1 ∈ s, ∑ x_2 ∈ s, R x_1 x_2 * ⟪x x_1, x x_2⟫ - ∑ x_1 ∈ s, ∑ x_2 ∈ s, R x_1 x_2 * ⟪y x_1, x x_2⟫ - (∑ x_1 ∈ s, ∑ x_2 ∈ s, R x_1 x_2 * ⟪x x_1, y x_2⟫ - ∑ x ∈ s, ∑ x_1 ∈ s, R x x_1 * ⟪y x, y x_1⟫)
    --> b : 0 ≤ ∑ x_1 ∈ s, ⟪x x_1, x x_1⟫ - ∑ x_1 ∈ s, ⟪y x_1, x x_1⟫ - (∑ x_1 ∈ s, ⟪x x_1, y x_1⟫ - ∑ x ∈ s, ⟪y x, y x⟫)
    have c : ∑ p ∈ s, ∑ q ∈ s, R p q * ⟪y p, x q⟫ = ∑ p ∈ s, ∑ q ∈ s, R p q * ⟪x p, y q⟫ := by
      rw [sum_comm]; /-> ⊢ ∑ y_1 ∈ s, ∑ x_1 ∈ s, R x_1 y_1 * ⟪y x_1, x y_1⟫ = ∑ p ∈ s, ∑ q ∈ s, R p q * ⟪x p, y q⟫ -/ exact sum_congr rfl fun _ _ => sum_congr rfl fun _ _ => by rw [sy, real_inner_comm]
    have d : ∑ p ∈ s, ⟪y p, x p⟫ = ∑ p ∈ s, ⟪x p, y p⟫ := sum_congr rfl fun _ _ => real_inner_comm ..
    simp only [BZ, e] at h1 ⊢
    --> h1 : 2 * (∑ p ∈ s, ∑ q ∈ s, R p q * ⟪y p, y q⟫ + ε * ∑ p ∈ s, ⟪y p, y p⟫) - ∑ p ∈ s, ∑ q ∈ s, R p q * ⟪y p, y q⟫ ≤ W
    --> ⊢ 2 * (∑ p ∈ s, ∑ q ∈ s, R p q * ⟪x p, y q⟫ + ε * ∑ p ∈ s, ⟪x p, y p⟫) - ∑ p ∈ s, ∑ q ∈ s, R p q * ⟪x p, x q⟫ ≤ W + ε * ∑ p ∈ s, ⟪x p, x p⟫
    rw [d] at b
    --> b : 0 ≤ ∑ x_1 ∈ s, ⟪x x_1, x x_1⟫ - ∑ p ∈ s, ⟪x p, y p⟫ - (∑ x_1 ∈ s, ⟪x x_1, y x_1⟫ - ∑ x ∈ s, ⟪y x, y x⟫)
    linarith [mul_nonneg hε.le b, mul_nonneg hε.le (nn y)]
  refine le_of_forall_pos_le_add fun ε hε => (key (ε / (∑ p ∈ s, ⟪x p, x p⟫ + 1)) (div_pos hε (by linarith [nn x]))).trans ?_
  --> ε : ℝ;  hε : 0 < ε  ⊢ W + ε / (∑ p ∈ s, ⟪x p, x p⟫ + 1) * ∑ p ∈ s, ⟪x p, x p⟫ ≤ W + ε
  rw [add_le_add_iff_left, div_mul_eq_mul_div, div_le_iff₀ (by linarith [nn x])]; /-> ⊢ ε * ∑ p ∈ s, ⟪x p, x p⟫ ≤ ε * (∑ p ∈ s, ⟪x p, x p⟫ + 1) -/ linarith

theorem link {L : ℕ} {f par} (O : Orb L f par) {μ E : ℝ} {K : ℕ → ℕ → ℝ}
    (one : ∀ u, Test u → μ * (∫ y, u y ^ 2) + ∑ a ∈ range L, ∑ b ∈ range L, K a b * ((∫ y, f a y * u y) * ∫ y, f b y * u y) ≤ form₁ vn u u)
    (h : ∀ z < 2, ∀ (V : Type) [SeminormedAddCommGroup V] [InnerProductSpace ℝ V] (F : FS V) (Ψ : V) (W : ℝ), F.N Ψ = (4 : ℝ) • Ψ →
      (∀ i < L, ∀ j < L, ∀ k < L, ∀ l < L, (par i + (par j + (par k + (par l + z)))) % 2 = 1 → F.co Ψ i j k l = 0) →
      (∀ x, BZ (prs L) (RM f rr) (F.P Ψ) x ≤ W) →
      0 ≤ (4 * μ - E) * ⟪Ψ, Ψ⟫ + ∑ a ∈ range L, ∑ b ∈ range L, K a b * ⟪F.a a Ψ, F.a b Ψ⟫ + W) :
    E + nuclearRepulsion nuclei ≤ quantity := by
  refine mir_split fun z hz φ hφ hP hm => ?_
  --> z : ℕ;  hz : z < 2;  φ : Config 4 → ℝ;  hφ : Test φ;  hP : Pauli 4 φ
  --> hm : ∀ (x : Config 4), (φ fun i => mir (x i)) = (-1) ^ z * φ x
  --> ⊢ (E + nuclearRepulsion nuclei) * ∫ (x : Config 4), φ x ^ 2 ≤ (molecule 4 4 nuclei).energy φ
  have r := hφ.trial.rapid
  --> r : Rapid φ
  obtain ⟨G, hG, ho, -, hc⟩ := exists_dilation (n := L) (σ := fun _ => 0) (f := f) (fun p _ => O.rap p) (by
    --> ⊢ Numerics.psd L fun p q => SpinOrbitals.δ p q - SpinOrbitals.δ 0 0 * ∫ (y : Space), f p y * f q y
    intro x; simpa [SpinOrbitals.δ] using O.gram x)
  --> G : ℕ → Label × Space → ℝ;  hG : ∀ (p : ℕ), Tame (G p)
  --> ho : ∀ (p q : ℕ), ∫ (z : Label × Space), G p z * G q z = SpinOrbitals.δ p q
  --> hc : ∀ p < L, ∀ (z : Label × Space), z.1.copy = 0 → G p z = tag { spin := 0, copy := 0 } (f p) z
  let Good (u : Fock) : Prop := ∀ p < L, remove (G p) u = destroy 0 (f p) u
  have g0 : Good (embed 4 φ) := fun p hp => remove_embed r (hG p) (tame_orbital _ (O.rap p)) (hc p hp)
  have gs : ∀ u, Good u → ∀ q, Good (destroy 0 (f q) u) := fun u hu q p hp => by
    --> u : Fock;  hu : Good u;  q p : ℕ;  hp : p < L
    --> ⊢ (remove (G p)) ((destroy 0 (f q)) u) = (destroy 0 (f p)) ((destroy 0 (f q)) u)
    rw [destroy_destroy, ← hu p hp]; /-> ⊢ (remove (G p)) ((destroy 0 (f q)) u) = -(destroy 0 (f q)) ((remove (G p)) u) -/ exact remove_remove ..
  have sp : ∀ i : Fin 4, spin 4 i = 0 := fun i => if_pos i.2
  have H := h z hz Fock (mkFS G hG ho) (embed 4 φ) (∑ i, ∑ j ∈ Iio i, (∫ x : Config 4, 1 / ‖x i - x j‖ * φ x ^ 2)) (by
    --> ⊢ (mkFS G hG ho).N (embed 4 φ) = 4 • embed 4 φ
    ext n z
    --> hz : z✝ < 2;  hm : ∀ (x : Config 4), (φ fun i => mir (x i)) = (-1) ^ z✝ * φ x;  n : ℕ
    --> z : Fin n → Label × Space
    --> ⊢ Vec.part ((mkFS G hG ho).N (embed 4 φ)) n z = Vec.part (4 • embed 4 φ) n z
    simp only [mkFS, part_total _ (Bounded.const (1:ℝ))]
    --> ⊢ (∑ j, 1) * Vec.part (embed 4 φ) n z = Vec.part (4 • embed 4 φ) n z
    by_cases hn : n = 4
    --> hn : n = 4
    · subst hn; /-> z : Fin 4 → Label × Space  ⊢ (∑ j, 1) * Vec.part (embed 4 φ) 4 z = Vec.part (4 • embed 4 φ) 4 z -/ simp
    --> hn : ¬n = 4
    · simp [embed, part_place (tame r), Pi.single_eq_of_ne hn]) (fun i hi j hj k hk l hl hp => by
    --> i : ℕ;  hi : i < L;  j : ℕ;  hj : j < L;  k : ℕ;  hk : k < L;  l : ℕ;  hl : l < L
    --> hp : (par i + (par j + (par k + (par l + z)))) % 2 = 1  ⊢ (mkFS G hG ho).co (embed 4 φ) i j k l = 0
    simp only [FS.co, mkFS]
    --> ⊢ ⟪vac, (remove (G i)) ((remove (G j)) ((remove (G k)) ((remove (G l)) (embed 4 φ))))⟫ = 0
    rw [g0 l hl, gs _ g0 _ k hk, gs _ (gs _ g0 _) _ j hj, gs _ (gs _ (gs _ g0 _) _) _ i hi, inner_vac]
    --> ⊢ Vec.part ((destroy 0 (f i)) ((destroy 0 (f j)) ((destroy 0 (f k)) ((destroy 0 (f l)) (embed 4 φ))))) 0 Fin.elim0 = 0
    have := ((((par_embed r hm).destroy (O.rap l) (O.sym l)).destroy (O.rap k) (O.sym k)).destroy (O.rap j) (O.sym j)).destroy (O.rap i) (O.sym i) 0 Fin.elim0
    --> this : Vec.part ((destroy 0 (f i)) ((destroy 0 (f j)) ((destroy 0 (f k)) ((destroy 0 (f l)) (embed 4 φ))))) 0 (⇑mz ∘ Fin.elim0) = (-1) ^ (par i + (par j + (par k + (par l + z)))) * Vec.part ((destroy 0 (f i)) ((destroy 0 (f j)) ((destroy 0 (f k)) ((destroy 0 (f l)) (embed 4 φ))))) 0 Fin.elim0
    rw [Subsingleton.elim (mz ∘ Fin.elim0) Fin.elim0, (Nat.odd_iff.2 hp).neg_one_pow] at this
    --> this : … = -1 * Vec.part ((destroy 0 (f i)) ((destroy 0 (f j)) ((destroy 0 (f k)) ((destroy 0 (f l)) (embed 4 φ))))) 0 Fin.elim0
    linarith) (BZ_all (fun x => (ip_nonneg (w := rr) (fun _ => norm_nonneg _) _).trans_eq (ip_PG O.rap weight_rr _ x x)) (RM_comm f rr) fun B => by
    --> B : ℕ × ℕ → ℕ × ℕ → ℝ
    --> ⊢ (BZ (prs L) (RM f rr) ((mkFS G hG ho).P (embed 4 φ)) fun k => ∑ j ∈ prs L, B k j • (mkFS G hG ho).P (embed 4 φ) j) ≤ ∑ i, ∑ j < i, ∫ (x : Config 4), 1 / ‖x i - x j‖ * φ x ^ 2
    have h01 : (0 : Fin 2) ≠ 1 := by decide
    have := lift_pairs (I := prs L) (M := fun a b => 2 * B a b - bil (prs L) (RM f rr) (B · a) (B · b)) (f := fun a => f a.1) (g := fun a => f a.2)
      (w := fun y => 1 / 2 * (1 / ‖y 0 - y 1‖)) 0 0 hP hφ (by fun_prop (disch := assumption)) (fun a _ => ⟨O.rap _, O.rap _⟩) fun u hu hp => by
        --> u : (Fin 2 → Space) → ℝ;  hu : Test u;  hp : 0 = 0 → Pauli 2 u
        --> ⊢ ∑ a ∈ prs L, ∑ b ∈ prs L, (2 * B a b - bil (prs L) (RM f rr) (fun x => B x a) fun x => B x b) * ((∫ (y : Fin 2 → Space), f a.1 (y 0) * f a.2 (y 1) * u y) * ∫ (y : Fin 2 → Space), f b.1 (y 0) * f b.2 (y 1) * u y) ≤ ∫ (y : Config 2), 1 / 2 * (1 / ‖y 0 - y 1‖) * u y ^ 2
        refine le_trans (le_of_eq ?_) (baz_two O.rap (prs L) (fun k => ∑ j ∈ prs L, B k j * ∫ y : Config 2, f j.1 (y 0) * f j.2 (y 1) * u y) hu.trial.rapid (hp rfl))
        --> ⊢ … = (2 * ∑ p ∈ prs L, (∑ j ∈ prs L, B p j * ∫ (y : Config 2), f j.1 (y 0) * f j.2 (y 1) * u y) * ∫ (y : Config 2), f p.1 (y 0) * f p.2 (y 1) * u y) - bil (prs L) (RM f rr) (fun k => ∑ j ∈ prs L, B k j * ∫ (y : Config 2), f j.1 (y 0) * f j.2 (y 1) * u y) fun k => ∑ j ∈ prs L, B k j * ∫ (y : Config 2), f j.1 (y 0) * f j.2 (y 1) * u y
        have := BZ_lin (prs L) (RM f rr) B fun j => ∫ y : Config 2, f j.1 (y 0) * f j.2 (y 1) * u y
        --> this : (BZ (prs L) (RM f rr) (fun j => ∫ (y : Config 2), f j.1 (y 0) * f j.2 (y 1) * u y) fun k => ∑ j ∈ prs L, B k j • ∫ (y : Config 2), f j.1 (y 0) * f j.2 (y 1) * u y) = ∑ a ∈ prs L, ∑ b ∈ prs L, (2 * B a b - bil (prs L) (RM f rr) (fun x => B x a) fun x => B x b) * ⟪∫ (y : Config 2), f a.1 (y 0) * f a.2 (y 1) * u y, ∫ (y : Config 2), f b.1 (y 0) * f b.2 (y 1) * u y⟫
        have ri : ∀ a b : ℝ, ⟪a, b⟫ = a * b := fun a b => by simp [mul_comm]
        simp only [BZ, ri, smul_eq_mul] at this
        rw [← this]; congr 1
        --> ⊢ ∑ x ∈ prs L, ∑ x_1 ∈ prs L, RM f rr x x_1 * ((∑ x_2 ∈ prs L, B x x_2 * ∫ (y : Config 2), f x_2.1 (y 0) * f x_2.2 (y 1) * u y) * ∑ x ∈ prs L, B x_1 x * ∫ (y : Config 2), f x.1 (y 0) * f x.2 (y 1) * u y) = …
        exact sum_congr rfl fun _ _ => sum_congr rfl fun _ _ => by ring
    --> this : ∑ a ∈ prs L, ∑ b ∈ prs L, (2 * B a b - bil (prs L) (RM f rr) (fun x => B x a) fun x => B x b) * spinRdm₂ 4 φ 0 0 (f a.1) (f a.2) (f b.1) (f b.2) ≤ ∑ i with spin 4 i = 0, ∑ j with spin 4 j = 0 ∧ j ≠ i, ∫ (x : Config 4), 1 / 2 * (1 / ‖![x i, x j] 0 - ![x i, x j] 1‖) * φ x ^ 2
    rw [BZ_lin]
    --> ⊢ ∑ a ∈ prs L, ∑ b ∈ prs L, (2 * B a b - bil (prs L) (RM f rr) (fun x => B x a) fun x => B x b) * ⟪(mkFS G hG ho).P (embed 4 φ) a, (mkFS G hG ho).P (embed 4 φ) b⟫ ≤ …
    refine le_trans (le_of_eq ?_) (this.trans_eq ?_)
    --> ⊢ … = ∑ a ∈ prs L, ∑ b ∈ prs L, (2 * B a b - bil (prs L) (RM f rr) (fun x => B x a) fun x => B x b) * spinRdm₂ 4 φ 0 0 (f a.1) (f a.2) (f b.1) (f b.2)
    · refine sum_congr rfl fun a ha => sum_congr rfl fun b hb => ?_
      --> a : ℕ × ℕ;  ha : a ∈ prs L;  b : ℕ × ℕ;  hb : b ∈ prs L
      --> ⊢ (2 * B a b - bil (prs L) (RM f rr) (fun x => B x a) fun x => B x b) * ⟪(mkFS G hG ho).P (embed 4 φ) a, (mkFS G hG ho).P (embed 4 φ) b⟫ = (2 * B a b - bil (prs L) (RM f rr) (fun x => B x a) fun x => B x b) * spinRdm₂ 4 φ 0 0 (f a.1) (f a.2) (f b.1) (f b.2)
      rw [mem_prs] at ha hb
      --> ha : a.1 < a.2 ∧ a.2 < L;  hb : b.1 < b.2 ∧ b.2 < L
      rw [← inner_destroy₂ 0 0 hP r (O.rap _) (O.rap _) (O.rap _) (O.rap _)]
      --> ⊢ … = … * ⟪(destroy 0 (f a.2)) ((destroy 0 (f a.1)) (embed 4 φ)), (destroy 0 (f b.2)) ((destroy 0 (f b.1)) (embed 4 φ))⟫
      simp only [FS.P, mkFS]
      --> ⊢ … * ⟪(remove (G a.1)) ((remove (G a.2)) (embed 4 φ)), (remove (G b.1)) ((remove (G b.2)) (embed 4 φ))⟫ = …
      rw [g0 _ ha.2, g0 _ hb.2, gs _ g0 _ _ (ha.1.trans ha.2), gs _ g0 _ _ (hb.1.trans hb.2), ← inner_neg_neg, ← destroy_destroy, ← destroy_destroy]
    --> ⊢ ∑ i with spin 4 i = 0, ∑ j with spin 4 j = 0 ∧ j ≠ i, ∫ (x : Config 4), 1 / 2 * (1 / ‖![x i, x j] 0 - ![x i, x j] 1‖) * φ x ^ 2 = …
    · have := sum_pairs_by_spin 4 fun i j : Fin 4 => ∫ x : Config 4, 1 / 2 * (1 / ‖x i - x j‖) * φ x ^ 2
      --> this : ∑ i, ∑ j < i, ((∫ (x : Config 4), 1 / 2 * (1 / ‖x i - x j‖) * φ x ^ 2) + ∫ (x : Config 4), 1 / 2 * (1 / ‖x j - x i‖) * φ x ^ 2) = ∑ s ∈ range 2, ∑ t ∈ range 2, ∑ i with spin 4 i = s, ∑ j with spin 4 j = t ∧ j ≠ i, ∫ (x : Config 4), 1 / 2 * (1 / ‖x i - x j‖) * φ x ^ 2
      simp only [sum_range_succ, sum_range_zero, sp, zero_ne_one, false_and, filter_false, sum_empty, sum_const_zero, add_zero, zero_add] at this
      --> this : … = ∑ x with True, ∑ x_1 with True ∧ x_1 ≠ x, ∫ (x_2 : Config 4), 1 / 2 * (1 / ‖x_2 x - x_2 x_1‖) * φ x_2 ^ 2
      simp only [sp, Matrix.cons_val_zero, Matrix.cons_val_one]
      --> ⊢ ∑ i with True, ∑ j with True ∧ j ≠ i, ∫ (x : Config 4), 1 / 2 * (1 / ‖x i - x j‖) * φ x ^ 2 = …
      rw [← this]
      --> ⊢ ∑ i, ∑ j < i, ((∫ (x : Config 4), 1 / 2 * (1 / ‖x i - x j‖) * φ x ^ 2) + ∫ (x : Config 4), 1 / 2 * (1 / ‖x j - x i‖) * φ x ^ 2) = …
      refine sum_congr rfl fun i _ => sum_congr rfl fun j _ => ?_
      --> i : Fin 4;  x✝¹ : i ∈ univ;  j : Fin 4;  x✝ : j ∈ Iio i
      --> ⊢ (∫ (x : Config 4), 1 / 2 * (1 / ‖x i - x j‖) * φ x ^ 2) + ∫ (x : Config 4), 1 / 2 * (1 / ‖x j - x i‖) * φ x ^ 2 = ∫ (x : Config 4), 1 / ‖x i - x j‖ * φ x ^ 2
      have : ∀ x : Config 4, ‖x j - x i‖ = ‖x i - x j‖ := fun x => norm_sub_rev ..
      simp only [mul_assoc (1 / 2 : ℝ), integral_const_mul, this]; /-> ⊢ (1 / 2 * ∫ (a : Config 4), 1 / ‖a i - a j‖ * φ a ^ 2) + 1 / 2 * ∫ (a : Config 4), 1 / ‖a i - a j‖ * φ a ^ 2 = … -/ ring)
  --> H : 0 ≤ (4 * μ - E) * ⟪embed 4 φ, embed 4 φ⟫ + ∑ a ∈ range L, ∑ b ∈ range L, K a b * ⟪((mkFS G hG ho).a a) (embed 4 φ), ((mkFS G hG ho).a b) (embed 4 φ)⟫ + ∑ i, ∑ j < i, ∫ (x : Config 4), 1 / ‖x i - x j‖ * φ x ^ 2
  have l1 := lift_spin (t := range L) (M := fun a b => -K a b) (f := f) (e := μ) (up := 4) 0 le_rfl hφ weight_vn (fun a _ => O.rap a) fun u hu => by
    --> u : Space → ℝ;  hu : Test u
    --> ⊢ μ * ∫ (y : Space), u y ^ 2 ≤ form₁ vn u u + ∑ a ∈ range L, ∑ b ∈ range L, -K a b * ((∫ (y : Space), f a y * u y) * ∫ (y : Space), f b y * u y)
    have := one u hu; simp only [neg_mul, sum_neg_distrib]; /-> this : (μ * ∫ (y : Space), u y ^ 2) + ∑ a ∈ range L, ∑ b ∈ range L, K a b * ((∫ (y : Space), f a y * u y) * ∫ (y : Space), f b y * u y) ≤ form₁ vn u u  ⊢ μ * ∫ (y : Space), u y ^ 2 ≤ form₁ vn u u + -∑ x ∈ range L, ∑ x_1 ∈ range L, K x x_1 * ((∫ (y : Space), f x y * u y) * ∫ (y : Space), f x_1 y * u y) -/ linarith
  --> l1 : (↑(spinCount 4 4 0) * μ * ∫ (x : Config 4), φ x ^ 2) - ∑ a ∈ range L, ∑ b ∈ range L, -K a b * spinRdm₁ 4 φ 0 (f a) (f b) ≤ ∑ i with spin 4 i = 0, ((∫ (x : Config 4), gradSqOf i φ x) / 2 + ∫ (x : Config 4), vn (x i) * φ x ^ 2)
  rw [inner_embed hP r r, rcongr fun a ha => rcongr fun b hb => show K a b * ⟪(mkFS G hG ho).a a (embed 4 φ), (mkFS G hG ho).a b (embed 4 φ)⟫ = K a b * spinRdm₁ 4 φ 0 (f a) (f b) by
    simp only [mkFS]; rw [g0 a ha, g0 b hb, inner_destroy₁ 0 hP r (O.rap _) (O.rap _)]] at H
  --> H : 0 ≤ ((4 * μ - E) * ∫ (x : Config 4), φ x * φ x) + ∑ i ∈ range L, ∑ i_1 ∈ range L, K i i_1 * spinRdm₁ 4 φ 0 (f i) (f i_1) + …
  simp only [sp, filter_true, spinCount, if_true, neg_mul, sum_neg_distrib, Nat.cast_ofNat] at l1
  --> l1 : (4 * μ * ∫ (x : Config 4), φ x ^ 2) - -∑ x ∈ range L, ∑ x_1 ∈ range L, K x x_1 * spinRdm₁ 4 φ 0 (f x) (f x_1) ≤ ∑ x, ((∫ (x_1 : Config 4), gradSqOf x φ x_1) / 2 + ∫ (x_1 : Config 4), vn (x_1 x) * φ x_1 ^ 2)
  simp only [← sq] at H
  --> H : 0 ≤ ((4 * μ - E) * ∫ (x : Config 4), φ x ^ 2) + … + …
  rw [energy_split hφ]; /-> ⊢ … ≤ (∑ i, ((∫ (x : Config 4), gradSqOf i φ x) / 2 + ∫ (x : Config 4), vn (x i) * φ x ^ 2) + ∑ i, ∑ j < i, ∫ (x : Config 4), 1 / ‖x i - x j‖ * φ x ^ 2) + nuclearRepulsion nuclei * ∫ (x : Config 4), φ x ^ 2 -/ linarith
end
end LB
end

-- Module LT
def LT.Facts : Prop :=
  (∀ «s» : ℕ, «s» < (6 : ℕ) → (∀ «e» : ℕ, «e» < (Numerics.«lt_K» «s») → (∀ «o» : ℕ, «o» < (2 : ℕ) → ((0 : ℝ) < ((1 : ℝ) + ((Numerics.«lt_E» «s» (2 : ℕ) «e») * (((1 : ℝ) / (Numerics.«lt_a» «s» «o» «e»)) + ((1 : ℝ) / (Numerics.«lt_a» «s» ((1 : ℕ) - «o») «e»))))))))) ∧
  (∀ «s» … (the rest restates the numerics in Lean)
section
namespace LB
set_option maxHeartbeats 200000
open Finset QM Numerics Real
noncomputable section

theorem lta_pos (s o e) : 0 < lt_a s o e := exp_pos _
def EG (s o e : ℕ) : TS := GS (lt_a s o e) (lt_E s (3+o) e) (lt_E s (5+o) e) 0
def ecf (s e o : ℕ) (y : Config 2) : ℝ := exp (-(lt_E s 2 e*rr y^2))*(ev (EG s o e) (y 0)*ev (EG s (1-o) e) (y 1))
def em (s o : ℕ) (y : Config 2) : ℝ := ∑ e ∈ range (lt_K s), lt_E s 7 e*ecf s e o y
def eF (s : ℕ) (y : Config 2) : ℝ := ∑ p ∈ range (lt_K s) ×ˢ range 2, (lt_E s 7 p.1*ba_sg p.2)*ecf s p.1 p.2 y

theorem dn_int (k : ℕ) {u v g : ℝ} (hu : 0<u) (hv : 0<v) (h : 0<1+g*(u+v)) {f f' : TS} {S S' x y z p q r : ℝ}
    (e : f = S•DN u x y z) (e' : f' = S'•DN v p q r) {F : Config 2 → ℝ}
    (hF : ∀ w, F w = wr k w*exp (-(g*rr w^2))*(ev f (w 0)*ev f' (w 1))) :
    ∫ w, F w = S*S'*gi_two k (u+v) g (gi_d2 (x-p) (y-q) (z-r)) := by
  rw [← pt_d2, ← dn_two k hu hv h, ← integral_const_mul]
  --> ⊢ ∫ (w : Config 2), F w = ∫ (a : Config 2), S * S' * (wk k (rr a) * rexp (-(g * rr a ^ 2)) * (dn u (pt x y z) (a 0) * dn v (pt p q r) (a 1)))
  congr 1; funext w
  --> w : Config 2
  --> ⊢ F w = S * S' * (wk k (rr w) * rexp (-(g * rr w ^ 2)) * (dn u (pt x y z) (w 0) * dn v (pt p q r) (w 1)))
  rw [hF, e, e', ev_smul, ev_smul, ev_DN hu, ev_DN hv, wr]; /-> ⊢ … * (S * dn u (pt x y z) (w 0) * (S' * dn v (pt p q r) (w 1))) = S * S' * (wk k (rr w) * rexp (-(g * rr w ^ 2)) * …) -/ ring

theorem sg_sq (t) : ba_sg t*ba_sg t = 1 := by
  unfold ba_sg; split_ifs <;> norm_num

theorem ltu_pos (s o i e) : 0 < lt_u s o i e := one_div_pos.2 (add_pos (ba_pos i) (lta_pos ..))
theorem ltu_le (s o i e) : lt_u s o i e ≤ 1/lt_a s o e :=
  one_div_le_one_div_of_le (lta_pos ..) (le_add_of_nonneg_left (ba_pos i).le)

theorem GP_EG (s o e t i) : GP t i*EG s o e =
    lt_S s o i e•DN (lt_u s o i e) (lt_px s o i e) (lt_py s o i e) (ba_sg t*lt_pz s o i e) := by
  rw [GP, EG, GS_mul (ba_pos i) (lta_pos ..)]
  --> ⊢ gi_S (ba_a i) (lt_a s o e) (gi_d2 (ba_x i - lt_E s (3 + o) e) (ba_y i - lt_E s (5 + o) e) (ba_sg t * ba_z i - 0)) • DN (1 / (ba_a i + lt_a s o e)) (gi_c (ba_a i) (ba_x i) (lt_a s o e) (lt_E s (3 + o) e)) (gi_c (ba_a i) (ba_y i) (lt_a s o e) (lt_E s (5 + o) e)) (gi_c (ba_a i) (ba_sg t * ba_z i) (lt_a s o e) 0) = …
  congr 1
  --> ⊢ … = lt_S s o i e
  · rw [lt_S]; congr 1; unfold gi_d2; /-> ⊢ (ba_x i - lt_E s (3 + o) e) * (ba_x i - lt_E s (3 + o) e) + (ba_y i - lt_E s (5 + o) e) * (ba_y i - lt_E s (5 + o) e) + (ba_sg t * ba_z i - 0) * (ba_sg t * ba_z i - 0) = (ba_x i - lt_E s (3 + o) e) * (ba_x i - lt_E s (3 + o) e) + (ba_y i - lt_E s (5 + o) e) * (ba_y i - lt_E s (5 + o) e) + ba_z i * ba_z i -/ linear_combination (ba_z i*ba_z i)*sg_sq t
  --> ⊢ DN (1 / (ba_a i + lt_a s o e)) (gi_c (ba_a i) (ba_x i) (lt_a s o e) (lt_E s (3 + o) e)) (gi_c (ba_a i) (ba_y i) (lt_a s o e) (lt_E s (5 + o) e)) (gi_c (ba_a i) (ba_sg t * ba_z i) (lt_a s o e) 0) = DN (lt_u s o i e) (lt_px s o i e) (lt_py s o i e) (ba_sg t * lt_pz s o i e)
  · congr 1; unfold lt_pz gi_c; /-> ⊢ (ba_a i * (ba_sg t * ba_z i) + lt_a s o e * 0) / (ba_a i + lt_a s o e) = ba_sg t * ((ba_a i * ba_z i + lt_a s o e * 0) / (ba_a i + lt_a s o e)) -/ ring

theorem off_z {i} (h : lt_off i = 0) (s o e) : lt_pz s o i e = 0 := by
  unfold lt_off at h
  --> h : (if |ba_z i| ≤ 0 then 0 else 1) = 0
  split_ifs at h with c
  --> c : |ba_z i| ≤ 0;  h : 0 = 0
  rw [lt_pz, abs_nonpos_iff.1 c, gi_c]; /-> ⊢ (ba_a i * 0 + lt_a s o e * 0) / (ba_a i + lt_a s o e) = 0 -/ simp

theorem d_off {i j} (h : lt_off i*lt_off j = 0) (s e) : lt_d s 1 i j e = lt_d s 0 i j e := by
  rcases mul_eq_zero.1 h with h|h <;> simp only [lt_d, gi_d2, off_z h, sg0, sg1] <;> ring

theorem b_le (w d gl lu A B : ℝ) :
    w*exp (-(gl*d))*(1-B*exp (-(lu*d))-(A+B*(lu*d+lu*d))*boys 0 (lu*d)) ≤ lt_b w d gl lu A B := by
  simp only [lt_b]
  --> ⊢ … ≤ w * rexp (-(gl * d)) * (1 - B * rexp (-(lu * d))) - w * rexp (-(gl * d)) * (A + B * (lu * d + lu * d)) * fb (lu * d) + |w * rexp (-(gl * d)) * (A + B * (lu * d + lu * d))| * lt_eps
  have h : |fb (lu*d)-boys 0 (lu*d)| ≤ lt_eps := FB.fb_err.trans (by norm_num [lt_eps])
  generalize w*exp (-(gl*d)) = p
  --> p : ℝ
  --> ⊢ p * … ≤ p * (1 - B * rexp (-(lu * d))) - p * (A + B * (lu * d + lu * d)) * fb (lu * d) + |p * (A + B * (lu * d + lu * d))| * lt_eps
  generalize A+B*(lu*d+lu*d) = q
  --> q : ℝ
  --> ⊢ p * (1 - B * rexp (-(lu * d)) - q * boys 0 (lu * d)) ≤ p * (1 - B * rexp (-(lu * d))) - p * q * fb (lu * d) + |p * q| * lt_eps
  have := (le_abs_self _).trans ((abs_mul (p*q) _).le.trans (mul_le_mul_of_nonneg_left h (abs_nonneg _)))
  --> this : p * q * (fb (lu * d) - boys 0 (lu * d)) ≤ |p * q| * lt_eps
  linarith

theorem b_two (w S c0 c2 d : ℝ) {u g : ℝ} (hu : 0<u) (h : 0<1+g*u) :
    w*(S*gi_two 0 u g d-c0*(S*gi_two 1 u g d)-c2*(S*gi_two 2 u g d)) ≤
    lt_b (w*(S*gi_p3 (1/(1+g*u)))) d (g*(1/(1+g*u))) (1/(1+g*u)/u)
      (2*c0*(1/√(π*(u*(1/(1+g*u)))))+c2*(u*(1/(1+g*u)))*(1/√(π*(u*(1/(1+g*u)))))) (c2*(u*(1/(1+g*u)))*(1/√(π*(u*(1/(1+g*u)))))) := by
  refine le_trans (le_of_eq ?_) (b_le ..)
  --> ⊢ … = w * (S * gi_p3 (1 / (1 + g * u))) * rexp (-(g * (1 / (1 + g * u)) * d)) * (1 - … * rexp (-(1 / (1 + g * u) / u * d)) - (2 * c0 * … + c2 * (u * (1 / (1 + g * u))) * (1 / √(π * (u * (1 / (1 + g * u))))) + c2 * (u * (1 / (1 + g * u))) * (1 / √(π * (u * (1 / (1 + g * u))))) * (1 / (1 + g * u) / u * d + 1 / (1 + g * u) / u * d)) * boys 0 (1 / (1 + g * u) / u * d))
  have hl := one_div_pos.2 h
  --> hl : 0 < 1 / (1 + g * u)
  simp only [gi_two]
  generalize 1/(1+g*u) = l at *
  --> l : ℝ;  hl : 0 < l  ⊢ (long)
  have e : l*l*d/(u*l) = l/u*d := by field_simp
  have w0 (u d) : gi_W 0 u d = 1 := by simp [gi_W]
  have w1 (u d) : gi_W 1 u d = 2/√(π*u)*xb (d/u) := by rw [gi_W, if_neg (by omega), if_pos rfl]
  have w2 (u d) : gi_W 2 u d = gi_R u (d/u) := by rw [gi_W, if_pos rfl]
  simp only [w0, w1, w2, gi_R, e, FB.xb_eq]
  generalize l/u*d = x
  --> x : ℝ  ⊢ (long)
  ring

section
variable (hl : LT.Facts) {s : ℕ} (hs : s<6)
include hl hs

theorem rapid_ecf {e o} (he : e < lt_K s) (ho : o<2) : Rapid (ecf s e o) := by
  unfold ecf EG
  --> ⊢ Rapid fun y => rexp (-(lt_E s 2 e * rr y ^ 2)) * (ev (GS (lt_a s o e) (lt_E s (3 + o) e) (lt_E s (5 + o) e) 0) (y 0) * ev (GS (lt_a s (1 - o) e) (lt_E s (3 + (1 - o)) e) (lt_E s (5 + (1 - o)) e) 0) (y 1))
  rw [ev_GS (lta_pos ..), ev_GS (lta_pos ..)]
  --> ⊢ Rapid fun y => rexp (-(lt_E s 2 e * rr y ^ 2)) * (gs (lt_a s o e) (pt (lt_E s (3 + o) e) (lt_E s (5 + o) e) 0) (y 0) * gs (lt_a s (1 - o) e) (pt (lt_E s (3 + (1 - o)) e) (lt_E s (5 + (1 - o)) e) 0) (y 1))
  exact rapid_ecg (lta_pos ..) (lta_pos ..) (hl.1 s hs e he o ho) _ _

theorem rapid_em {o} (ho : o<2) : Rapid (em s o) :=
  Rapid.sum _ fun e he => (rapid_ecf hl hs (mem_range.1 he) ho).const_mul _

theorem rapid_eF : Rapid (eF s) :=
  Rapid.sum _ fun p hp => (rapid_ecf hl hs (mem_range.1 (mem_product.1 hp).1) (mem_range.1 (mem_product.1 hp).2)).const_mul _

theorem gu_pos {e} (he : e < lt_K s) (i j) : 0<1+lt_E s 2 e*(lt_u s 0 i e+lt_u s 1 j e) := by
  have h : 0<1+lt_E s 2 e*(1/lt_a s 0 e+1/lt_a s 1 e) := hl.1 s hs e he 0 (by omega)
  have a := add_pos (ltu_pos s 0 i e) (ltu_pos s 1 j e)
  --> a : 0 < lt_u s 0 i e + lt_u s 1 j e
  have b := add_le_add (ltu_le s 0 i e) (ltu_le s 1 j e)
  --> b : lt_u s 0 i e + lt_u s 1 j e ≤ 1 / lt_a s 0 e + 1 / lt_a s 1 e
  rcases le_total 0 (lt_E s 2 e) with c|c
  --> c : 0 ≤ lt_E s 2 e
  · positivity
  --> c : lt_E s 2 e ≤ 0
  · linarith [mul_le_mul_of_nonpos_left b c]

theorem FF_eq (k) : ip (wr k) (eF s) (eF s) = lt_FF k s := by
  have R : ∀ p ∈ range (lt_K s) ×ˢ range 2, Rapid (ecf s p.1 p.2) := fun p hp =>
    rapid_ecf hl hs (mem_range.1 (mem_product.1 hp).1) (mem_range.1 (mem_product.1 hp).2)
  have e : eF s = fun y => ∑ p ∈ (range (lt_K s) ×ˢ range 2).attach, (lt_E s 7 p.1.1*ba_sg p.1.2)*ecf s p.1.1 p.1.2 y :=
    funext fun y => (sum_attach _ fun p : ℕ × ℕ => (lt_E s 7 p.1*ba_sg p.2)*ecf s p.1 p.2 y).symm
  rw [e, ip_sums (weight_wr k) _ _ _ _ (fun p : range (lt_K s) ×ˢ range 2 => R p.1 p.2) (fun p : range (lt_K s) ×ˢ range 2 => R p.1 p.2)]
  --> ⊢ ∑ i ∈ (range (lt_K s) ×ˢ range 2).attach, ∑ j ∈ (range (lt_K s) ×ˢ range 2).attach, lt_E s 7 (↑i).1 * ba_sg (↑i).2 * ip (wr k) (ecf s (↑i).1 (↑i).2) (ecf s (↑j).1 (↑j).2) * (lt_E s 7 (↑j).1 * ba_sg (↑j).2) = lt_FF k s
  trans ∑ p ∈ range (lt_K s) ×ˢ range 2, ∑ q ∈ range (lt_K s) ×ˢ range 2,
    lt_E s 7 p.1*ba_sg p.2*(lt_Ft k s p.2 p.1 q.2 q.1/2)*(lt_E s 7 q.1*ba_sg q.2)
  swap
  --> ⊢ ∑ p ∈ range (lt_K s) ×ˢ range 2, ∑ q ∈ range (lt_K s) ×ˢ range 2, lt_E s 7 p.1 * ba_sg p.2 * (lt_Ft k s p.2 p.1 q.2 q.1 / 2) * (lt_E s 7 q.1 * ba_sg q.2) = lt_FF k s
  · simp only [sum_product]; /-> ⊢ ∑ x ∈ range (lt_K s), ∑ x_1 ∈ range 2, ∑ x_2 ∈ range (lt_K s), ∑ x_3 ∈ range 2, lt_E s 7 x * ba_sg x_1 * (lt_Ft k s x_1 x x_3 x_2 / 2) * (lt_E s 7 x_2 * ba_sg x_3) = lt_FF k s -/ rfl
  --> ⊢ … = ∑ p ∈ range (lt_K s) ×ˢ range 2, ∑ q ∈ range (lt_K s) ×ˢ range 2, lt_E s 7 p.1 * ba_sg p.2 * (lt_Ft k s p.2 p.1 q.2 q.1 / 2) * (lt_E s 7 q.1 * ba_sg q.2)
  refine (sum_congr rfl fun p _ => ?_).trans (sum_attach _ _)
  --> p : ↥(range (lt_K s) ×ˢ range 2);  x✝ : p ∈ (range (lt_K s) ×ˢ range 2).attach
  --> ⊢ ∑ j ∈ (range (lt_K s) ×ˢ range 2).attach, lt_E s 7 (↑p).1 * ba_sg (↑p).2 * ip (wr k) (ecf s (↑p).1 (↑p).2) (ecf s (↑j).1 (↑j).2) * (lt_E s 7 (↑j).1 * ba_sg (↑j).2) = ∑ q ∈ range (lt_K s) ×ˢ range 2, lt_E s 7 (↑p).1 * ba_sg (↑p).2 * (lt_Ft k s (↑p).2 (↑p).1 q.2 q.1 / 2) * (lt_E s 7 q.1 * ba_sg q.2)
  refine (sum_congr rfl fun q _ => ?_).trans (sum_attach _ _)
  --> q : ↥(range (lt_K s) ×ˢ range 2);  x✝ : q ∈ (range (lt_K s) ×ˢ range 2).attach
  --> ⊢ lt_E s 7 (↑p).1 * ba_sg (↑p).2 * ip (wr k) (ecf s (↑p).1 (↑p).2) (ecf s (↑q).1 (↑q).2) * (lt_E s 7 (↑q).1 * ba_sg (↑q).2) = lt_E s 7 (↑p).1 * ba_sg (↑p).2 * (lt_Ft k s (↑p).2 (↑p).1 (↑q).2 (↑q).1 / 2) * (lt_E s 7 (↑q).1 * ba_sg (↑q).2)
  obtain ⟨⟨e, o⟩, hp⟩ := p
  --> e o : ℕ;  hp : (e, o) ∈ range (lt_K s) ×ˢ range 2
  --> x✝ : ⟨(e, o), hp⟩ ∈ (range (lt_K s) ×ˢ range 2).attach
  --> ⊢ lt_E s 7 (↑⟨(e, o), hp⟩).1 * ba_sg (↑⟨(e, o), hp⟩).2 * ip (wr k) (ecf s (↑⟨(e, o), hp⟩).1 (↑⟨(e, o), hp⟩).2) (ecf s (↑q).1 (↑q).2) * (lt_E s 7 (↑q).1 * ba_sg (↑q).2) = lt_E s 7 (↑⟨(e, o), hp⟩).1 * ba_sg (↑⟨(e, o), hp⟩).2 * (lt_Ft k s (↑⟨(e, o), hp⟩).2 (↑⟨(e, o), hp⟩).1 (↑q).2 (↑q).1 / 2) * (lt_E s 7 (↑q).1 * ba_sg (↑q).2)
  obtain ⟨⟨f, p⟩, hq⟩ := q
  --> f p : ℕ;  hq : (f, p) ∈ range (lt_K s) ×ˢ range 2
  --> x✝ : ⟨(f, p), hq⟩ ∈ (range (lt_K s) ×ˢ range 2).attach
  --> ⊢ … * ip (wr k) … (ecf s (↑⟨(f, p), hq⟩).1 (↑⟨(f, p), hq⟩).2) * (lt_E s 7 (↑⟨(f, p), hq⟩).1 * ba_sg (↑⟨(f, p), hq⟩).2) = … * (lt_Ft k s (↑⟨(e, o), hp⟩).2 (↑⟨(e, o), hp⟩).1 (↑⟨(f, p), hq⟩).2 (↑⟨(f, p), hq⟩).1 / 2) * (lt_E s 7 (↑⟨(f, p), hq⟩).1 * ba_sg (↑⟨(f, p), hq⟩).2)
  have hp := mem_product.1 hp
  --> x✝¹ : ⟨(e, o), hp✝⟩ ∈ (range (lt_K s) ×ˢ range 2).attach
  --> hp : (e, o).1 ∈ range (lt_K s) ∧ (e, o).2 ∈ range 2
  --> ⊢ lt_E s 7 (↑⟨(e, o), hp✝⟩).1 * ba_sg (↑⟨(e, o), hp✝⟩).2 * ip (wr k) (ecf s (↑⟨(e, o), hp✝⟩).1 (↑⟨(e, o), hp✝⟩).2) … * … = lt_E s 7 (↑⟨(e, o), hp✝⟩).1 * ba_sg (↑⟨(e, o), hp✝⟩).2 * (lt_Ft k s (↑⟨(e, o), hp✝⟩).2 (↑⟨(e, o), hp✝⟩).1 (↑⟨(f, p), hq⟩).2 (↑⟨(f, p), hq⟩).1 / 2) * …
  have hq := mem_product.1 hq
  --> x✝ : ⟨(f, p), hq✝⟩ ∈ (range (lt_K s) ×ˢ range 2).attach
  --> hq : (f, p).1 ∈ range (lt_K s) ∧ (f, p).2 ∈ range 2
  --> ⊢ … * ip (wr k) … (ecf s (↑⟨(f, p), hq✝⟩).1 (↑⟨(f, p), hq✝⟩).2) * (lt_E s 7 (↑⟨(f, p), hq✝⟩).1 * ba_sg (↑⟨(f, p), hq✝⟩).2) = … * (lt_Ft k s (↑⟨(e, o), hp✝⟩).2 (↑⟨(e, o), hp✝⟩).1 (↑⟨(f, p), hq✝⟩).2 (↑⟨(f, p), hq✝⟩).1 / 2) * (lt_E s 7 (↑⟨(f, p), hq✝⟩).1 * ba_sg (↑⟨(f, p), hq✝⟩).2)
  dsimp only
  --> ⊢ lt_E s 7 e * ba_sg o * ip (wr k) (ecf s e o) (ecf s f p) * (lt_E s 7 f * ba_sg p) = lt_E s 7 e * ba_sg o * (lt_Ft k s o e p f / 2) * (lt_E s 7 f * ba_sg p)
  congr 2
  --> ⊢ ip (wr k) (ecf s e o) (ecf s f p) = lt_Ft k s o e p f / 2
  rw [ip]; congr 1
  --> ⊢ ∫ (y : Config 2), wr k y * (ecf s e o y * ecf s f p y) = lt_Ft k s o e p f
  have P (o e p f) : 0<1/(lt_a s o e+lt_a s p f) := one_div_pos.2 (add_pos (lta_pos ..) (lta_pos ..))
  refine (dn_int k (P o e p f) (P (1-o) e (1-p) f)
    (hl.2.1 s hs e (mem_range.1 hp.1) o (mem_range.1 hp.2) f (mem_range.1 hq.1) p (mem_range.1 hq.2))
    (f := EG s o e*EG s p f) (f' := EG s (1-o) e*EG s (1-p) f)
    (GS_mul (lta_pos ..) (lta_pos ..) ..) (GS_mul (lta_pos ..) (lta_pos ..) ..) fun w => ?_).trans ?_
  --> w : Config 2
  --> ⊢ wr k w * (ecf s e o w * ecf s f p w) = wr k w * rexp (-((lt_E s 2 e + lt_E s 2 f) * rr w ^ 2)) * (ev (EG s o e * EG s p f) (w 0) * ev (EG s (1 - o) e * EG s (1 - p) f) (w 1))
  · simp only [ecf, ev_mul, add_mul, neg_add, exp_add]; /-> ⊢ wr k w * (rexp (-(lt_E s 2 e * rr w ^ 2)) * (ev (EG s o e) (w 0) * ev (EG s (1 - o) e) (w 1)) * (rexp (-(lt_E s 2 f * rr w ^ 2)) * (ev (EG s p f) (w 0) * ev (EG s (1 - p) f) (w 1)))) = wr k w * (rexp (-(lt_E s 2 e * rr w ^ 2)) * rexp (-(lt_E s 2 f * rr w ^ 2))) * (ev (EG s o e) (w 0) * ev (EG s p f) (w 0) * (ev (EG s (1 - o) e) (w 1) * ev (EG s (1 - p) f) (w 1))) -/ ring
  · have z (a b : ℝ) : gi_c a 0 b 0 = 0 := by simp [gi_c]
    simp only [z, sub_self]; rfl

def E0 (k : ℕ) : BF := K2 (fun y => wr k y*em s 0 y) ((weight_wr k).mul_slow (rapid_em hl hs (by omega)).slow)

theorem TP_eF (k u v) : ip (wr k) (TP u v) (eF s) = (E0 hl hs k u v-E0 hl hs k v u)/2 := by
  have I (o) (ho : o<2) := K2_int ((weight_wr k).mul_slow (rapid_em hl hs ho).slow) u v
  --> I : ∀ o < 2, Integrable (fun y => wr k y * em s o y * (ev u (y 0) * ev v (y 1))) volume
  have e : E0 hl hs k v u = ∫ y : Config 2, wr k y*em s 1 y*(ev u (y 0)*ev v (y 1)) := by
    rw [E0, K2_ap, ← integral_relabel (Equiv.swap 0 1)]
    --> ⊢ ∫ (x : Config 2), wr k (x ∘ ⇑(Equiv.swap 0 1)) * em s 0 (x ∘ ⇑(Equiv.swap 0 1)) * (ev v ((x ∘ ⇑(Equiv.swap 0 1)) 0) * ev u ((x ∘ ⇑(Equiv.swap 0 1)) 1)) = …
    congr 1; funext y
    --> y : Config 2
    --> ⊢ wr k (y ∘ ⇑(Equiv.swap 0 1)) * em s 0 (y ∘ ⇑(Equiv.swap 0 1)) * (ev v ((y ∘ ⇑(Equiv.swap 0 1)) 0) * ev u ((y ∘ ⇑(Equiv.swap 0 1)) 1)) = …
    simp only [wr, em, ecf, rr, Function.comp, Equiv.swap_apply_left, Equiv.swap_apply_right, norm_sub_rev (y 1) (y 0), Nat.sub_zero, Nat.sub_self]
    --> ⊢ (wk k ‖y 0 - y 1‖ * ∑ x ∈ range (lt_K s), lt_E s 7 x * (rexp (-(lt_E s 2 x * ‖y 0 - y 1‖ ^ 2)) * (ev (EG s 0 x) (y 1) * ev (EG s 1 x) (y 0)))) * (ev v (y 1) * ev u (y 0)) = (wk k ‖y 0 - y 1‖ * ∑ x ∈ range (lt_K s), lt_E s 7 x * (rexp (-(lt_E s 2 x * ‖y 0 - y 1‖ ^ 2)) * (ev (EG s 1 x) (y 0) * ev (EG s 0 x) (y 1)))) * (ev u (y 0) * ev v (y 1))
    congr 1
    --> ⊢ wk k ‖y 0 - y 1‖ * … = wk k ‖y 0 - y 1‖ * …
    · congr 1; /-> ⊢ ∑ x ∈ range (lt_K s), lt_E s 7 x * (rexp (-(lt_E s 2 x * ‖y 0 - y 1‖ ^ 2)) * (ev (EG s 0 x) (y 1) * ev (EG s 1 x) (y 0))) = ∑ x ∈ range (lt_K s), lt_E s 7 x * (rexp (-(lt_E s 2 x * ‖y 0 - y 1‖ ^ 2)) * (ev (EG s 1 x) (y 0) * ev (EG s 0 x) (y 1))) -/ exact sum_congr rfl fun _ _ => by ring
    --> ⊢ ev v (y 1) * ev u (y 0) = ev u (y 0) * ev v (y 1)
    · ring
  rw [e, E0, K2_ap, ← integral_sub (I 0 (by omega)) (I 1 (by omega)), ip]
  --> ⊢ (∫ (y : Config 2), wr k y * (TP u v y * eF s y)) / 2 = (∫ (a : Config 2), wr k a * em s 0 a * (ev u (a 0) * ev v (a 1)) - wr k a * em s 1 a * (ev u (a 0) * ev v (a 1))) / 2
  congr 2; funext y
  --> y : Config 2
  --> ⊢ wr k y * (TP u v y * eF s y) = wr k y * em s 0 y * (ev u (y 0) * ev v (y 1)) - wr k y * em s 1 y * (ev u (y 0) * ev v (y 1))
  have : eF s y = em s 0 y-em s 1 y := by
    rw [eF, sum_product, em, em, ← sum_sub_distrib]
    --> ⊢ ∑ x ∈ range (lt_K s), ∑ y_1 ∈ range 2, lt_E s 7 (x, y_1).1 * ba_sg (x, y_1).2 * ecf s (x, y_1).1 (x, y_1).2 y = ∑ x ∈ range (lt_K s), (lt_E s 7 x * ecf s x 0 y - lt_E s 7 x * ecf s x 1 y)
    refine sum_congr rfl fun _ _ => ?_
    --> x✝ : x✝¹ ∈ range (lt_K s)
    --> ⊢ ∑ y_1 ∈ range 2, lt_E s 7 (x✝¹, y_1).1 * ba_sg (x✝¹, y_1).2 * ecf s (x✝¹, y_1).1 (x✝¹, y_1).2 y = lt_E s 7 x✝¹ * ecf s x✝¹ 0 y - lt_E s 7 x✝¹ * ecf s x✝¹ 1 y
    simp only [sum_range_succ, sum_range_zero, sg0, sg1]; /-> ⊢ 0 + lt_E s 7 x✝¹ * 1 * ecf s x✝¹ 0 y + lt_E s 7 x✝¹ * -1 * ecf s x✝¹ 1 y = … -/ ring
  rw [this, TP]; /-> ⊢ wr k y * (ev u (y 0) * ev v (y 1) * (em s 0 y - em s 1 y)) = … -/ ring

theorem PF_eF (k p) : ip (wr k) (PF fo p) (eF s) = E0 hl hs k (orb p.1) (orb p.2)-E0 hl hs k (orb p.2) (orb p.1) := by
  rw [ip_PF (weight_wr k) p (rapid_eF hl hs), TP_eF hl hs, TP_eF hl hs]; /-> ⊢ (((E0 hl hs k) (orb p.1)) (orb p.2) - ((E0 hl hs k) (orb p.2)) (orb p.1)) / 2 - (((E0 hl hs k) (orb p.2)) (orb p.1) - ((E0 hl hs k) (orb p.1)) (orb p.2)) / 2 = … -/ ring

theorem E0_GP (k i j) {t t' r} (h : ba_sg r = ba_sg t*ba_sg t') : E0 hl hs k (GP t i) (GP t' j) = lt_I k s r i j := by
  rw [E0, K2_ap]
  --> ⊢ ∫ (y : Config 2), wr k y * em s 0 y * (ev (GP t i) (y 0) * ev (GP t' j) (y 1)) = lt_I k s r i j
  simp only [em, mul_sum, sum_mul]
  --> ⊢ ∫ (y : Config 2), ∑ i_1 ∈ range (lt_K s), wr k y * (lt_E s 7 i_1 * ecf s i_1 0 y) * … = lt_I k s r i j
  rw [integral_finsetSum _ fun e he => K2_int ((weight_wr k).mul_slow ((rapid_ecf hl hs (mem_range.1 he) (by omega)).const_mul _).slow) _ _]
  --> ⊢ ∑ i_1 ∈ range (lt_K s), ∫ (a : Config 2), wr k a * (lt_E s 7 i_1 * ecf s i_1 0 a) * (ev (GP t i) (a 0) * ev (GP t' j) (a 1)) = lt_I k s r i j
  refine rcongr fun e he => ?_
  --> e : ℕ;  he : e < lt_K s
  --> ⊢ ∫ (a : Config 2), wr k a * (lt_E s 7 e * ecf s e 0 a) * … = lt_T k s r i j e
  refine (dn_int k (ltu_pos ..) (ltu_pos ..) (gu_pos hl hs he i j) (f := lt_E s 7 e•(GP t i*EG s 0 e))
    ((congrArg _ (GP_EG s 0 e t i)).trans (smul_smul ..)) (GP_EG s 1 e t' j) fun w => ?_).trans ?_
  --> w : Config 2
  --> ⊢ wr k w * (lt_E s 7 e * ecf s e 0 w) * (ev (GP t i) (w 0) * ev (GP t' j) (w 1)) = wr k w * rexp (-(lt_E s 2 e * rr w ^ 2)) * (ev (lt_E s 7 e • (GP t i * EG s 0 e)) (w 0) * ev (GP t' j * EG s 1 e) (w 1))
  · simp only [ecf, ev_mul, ev_smul, Nat.sub_zero]; /-> ⊢ wr k w * (lt_E s 7 e * (rexp (-(lt_E s 2 e * rr w ^ 2)) * (ev (EG s 0 e) (w 0) * ev (EG s 1 e) (w 1)))) * … = … * (lt_E s 7 e * (ev (GP t i) (w 0) * ev (EG s 0 e) (w 0)) * (ev (GP t' j) (w 1) * ev (EG s 1 e) (w 1))) -/ ring
  --> ⊢ lt_E s 7 e * lt_S s 0 i e * lt_S s 1 j e * gi_two k (lt_u s 0 i e + lt_u s 1 j e) (lt_E s 2 e) (gi_d2 (lt_px s 0 i e - lt_px s 1 j e) (lt_py s 0 i e - lt_py s 1 j e) (ba_sg t * lt_pz s 0 i e - ba_sg t' * lt_pz s 1 j e)) = lt_T k s r i j e
  · rw [lt_T, lt_cS]; congr 2
    --> ⊢ gi_d2 (lt_px s 0 i e - lt_px s 1 j e) (lt_py s 0 i e - lt_py s 1 j e) … = lt_d s r i j e
    simp only [lt_d, gi_d2, h]
    linear_combination (lt_pz s 0 i e^2-(ba_sg t'*lt_pz s 1 j e)^2)*sg_sq t

theorem E0_sa (k i j) {p q} (hp : p<2) (hq : q<2) : E0 hl hs k (sa p i) (sa q j) =
    if p = q then 2*ba_m i*ba_m j*(lt_I k s 0 i j+ba_sg q*lt_I k s 1 i j) else 0 := by
  simp only [sa, map_smul, map_add, LinearMap.smul_apply, LinearMap.add_apply, smul_eq_mul]
  --> ⊢ ba_m j * (ba_m i * (((E0 hl hs k) (GP 0 i)) (GP 0 j) + ba_sg p * ((E0 hl hs k) (GP 1 i)) (GP 0 j)) + ba_sg q * (ba_m i * (((E0 hl hs k) (GP 0 i)) (GP 1 j) + ba_sg p * ((E0 hl hs k) (GP 1 i)) (GP 1 j)))) = …
  rw [E0_GP hl hs k i j (t := 0) (t' := 0) (r := 0) (by simp [sg0]), E0_GP hl hs k i j (t := 1) (t' := 1) (r := 0) (by simp [sg0, sg1]),
    E0_GP hl hs k i j (t := 0) (t' := 1) (r := 1) (by simp [sg0]), E0_GP hl hs k i j (t := 1) (t' := 0) (r := 1) (by simp [sg0])]
  --> ⊢ ba_m j * (ba_m i * (lt_I k s 0 i j + ba_sg p * lt_I k s 1 i j) + ba_sg q * (ba_m i * (lt_I k s 1 i j + ba_sg p * lt_I k s 0 i j))) = …
  interval_cases p <;> interval_cases q <;> simp only [sg0, sg1, if_true, zero_ne_one, one_ne_zero, if_false] <;> ring

theorem E0_M (k) {a b} (ha : a < nM) (hb : b < nM) : E0 hl hs k (orb a) (orb b) = lt_E2 a b k s := by
  simp only [orb, vec, BF_sums, chi, E0_sa hl hs k _ _ (par_lt a) (par_lt b), lt_E2]
  --> ⊢ ∑ x ∈ range (ba_len a), ba_C a x * ∑ x_1 ∈ range (ba_len b), (if ba_par a = ba_par b then 2 * ba_m (ba_sh (ba_par a) x) * ba_m (ba_sh (ba_par b) x_1) * (lt_I k s 0 (ba_sh (ba_par a) x) (ba_sh (ba_par b) x_1) + ba_sg (ba_par b) * lt_I k s 1 (ba_sh (ba_par a) x) (ba_sh (ba_par b) x_1)) else 0) * ba_C b x_1 = if ba_par a = ba_par b then ∑ i ∈ range (ba_len a), ba_C a i * lt_E1 b k s i else 0
  split_ifs with e
  swap
  --> e : ¬ba_par a = ba_par b
  --> ⊢ ∑ x ∈ range (ba_len a), ba_C a x * ∑ x ∈ range (ba_len b), 0 * ba_C b x = 0
  · simp
  --> e : ba_par a = ba_par b
  --> ⊢ ∑ x ∈ range (ba_len a), ba_C a x * ∑ x_1 ∈ range (ba_len b), … * ba_C b x_1 = …
  refine rcongr fun i hi => ?_
  --> i : ℕ;  hi : i < ba_len a
  --> ⊢ ba_C a i * ∑ x ∈ range (ba_len b), 2 * ba_m (ba_sh (ba_par a) i) * ba_m (ba_sh (ba_par b) x) * (lt_I k s 0 (ba_sh (ba_par a) i) (ba_sh (ba_par b) x) + ba_sg (ba_par b) * lt_I k s 1 (ba_sh (ba_par a) i) (ba_sh (ba_par b) x)) * ba_C b x = ba_C a i * lt_E1 b k s i
  rw [lt_E1, if_pos (by rw [ba_len, if_pos hb, ← e]; rwa [ba_len, if_pos ha] at hi), e]
  --> ⊢ ba_C a i * ∑ x ∈ range (ba_len b), 2 * ba_m (ba_sh (ba_par b) i) * ba_m (ba_sh (ba_par b) x) * (lt_I k s 0 (ba_sh (ba_par b) i) (ba_sh (ba_par b) x) + ba_sg (ba_par b) * lt_I k s 1 (ba_sh (ba_par b) i) (ba_sh (ba_par b) x)) * ba_C b x = ba_C a i * ∑ j ∈ range (ba_len b), lt_EC k s (ba_par b) (ba_sh (ba_par b) i) (ba_sh (ba_par b) j) * ba_C b j
  congr 1
  --> ⊢ ∑ x ∈ range (ba_len b), 2 * ba_m (ba_sh (ba_par b) i) * ba_m (ba_sh (ba_par b) x) * (lt_I k s 0 (ba_sh (ba_par b) i) (ba_sh (ba_par b) x) + ba_sg (ba_par b) * lt_I k s 1 (ba_sh (ba_par b) i) (ba_sh (ba_par b) x)) * ba_C b x = ∑ j ∈ range (ba_len b), lt_EC k s (ba_par b) (ba_sh (ba_par b) i) (ba_sh (ba_par b) j) * ba_C b j
  refine rcongr fun j _ => ?_
  --> j : ℕ;  x✝ : j < ba_len b
  --> ⊢ 2 * ba_m (ba_sh (ba_par b) i) * ba_m (ba_sh (ba_par b) j) * (lt_I k s 0 (ba_sh (ba_par b) i) (ba_sh (ba_par b) j) + ba_sg (ba_par b) * lt_I k s 1 (ba_sh (ba_par b) i) (ba_sh (ba_par b) j)) * ba_C b j = …
  congr 1
  --> ⊢ 2 * ba_m (ba_sh (ba_par b) i) * ba_m (ba_sh (ba_par b) j) * (lt_I k s 0 (ba_sh (ba_par b) i) (ba_sh (ba_par b) j) + ba_sg (ba_par b) * lt_I k s 1 (ba_sh (ba_par b) i) (ba_sh (ba_par b) j)) = lt_EC k s (ba_par b) (ba_sh (ba_par b) i) (ba_sh (ba_par b) j)
  generalize ba_sh (ba_par b) i = i
  --> hi : i✝ < ba_len a
  --> ⊢ 2 * ba_m i * ba_m (ba_sh (ba_par b) j) * (lt_I k s 0 i (ba_sh (ba_par b) j) + ba_sg (ba_par b) * lt_I k s 1 i (ba_sh (ba_par b) j)) = lt_EC k s (ba_par b) i (ba_sh (ba_par b) j)
  generalize ba_sh (ba_par b) j = j
  --> x✝ : j✝ < ba_len b
  --> ⊢ 2 * ba_m i * ba_m j * (lt_I k s 0 i j + ba_sg (ba_par b) * lt_I k s 1 i j) = lt_EC k s (ba_par b) i j
  have e0 : lt_I0 i j k s 0 = lt_I k s 0 i j := by rw [lt_I0, if_pos (Or.inl rfl)]
  rw [lt_EC, e0]; congr 3
  --> ⊢ lt_I k s 1 i j = if lt_off i * lt_off j = 0 then lt_I k s 0 i j else lt_I0 i j k s 1
  split_ifs with c
  --> c : lt_off i * lt_off j = 0  ⊢ lt_I k s 1 i j = lt_I k s 0 i j
  · simp only [lt_I, lt_T, d_off c]
  --> c : ¬lt_off i * lt_off j = 0  ⊢ lt_I k s 1 i j = lt_I0 i j k s 1
  · rw [lt_I0, if_pos (Or.inr c)]

omit hs in
theorem orb_CS {a} (ha : a < nL) : orb a = ∑ k ∈ range nA, lt_CS k a•sa (ba_par a) k := by
  simp only [lt_CS, sum_smul, orb, vec]
  --> ⊢ ∑ k ∈ range (ba_len a), ba_C a k • chi (ba_par a) k = ∑ k ∈ range nA, ∑ i ∈ range (ba_len a), (if ba_sh (ba_par a) i = k then ba_C a i else 0) • sa (ba_par a) k
  rw [sum_comm]
  --> ⊢ … = ∑ y ∈ range (ba_len a), ∑ x ∈ range nA, (if ba_sh (ba_par a) y = x then ba_C a y else 0) • sa (ba_par a) x
  refine sum_congr rfl fun j hj => ?_
  --> j : ℕ;  hj : j ∈ range (ba_len a)
  --> ⊢ ba_C a j • chi (ba_par a) j = ∑ x ∈ range nA, (if ba_sh (ba_par a) j = x then ba_C a j else 0) • sa (ba_par a) x
  simp only [ite_smul, zero_smul, sum_ite_eq, mem_range, if_pos (hl.2.2.1 a ha j (mem_range.1 hj)), chi]

theorem G_eF (k) : ip (wr k) (AG nL (gX s)) (eF s) = ∑ i ∈ range nA, ∑ j ∈ range nA,
    ((lt_GA s 0 i j+lt_GA s 1 i j)*lt_I k s 0 i j+(lt_GA s 0 i j-lt_GA s 1 i j)*lt_I k s 1 i j) := by
  rw [AG, PG_ip (weight_wr k) _ _ (rapid_eF hl hs)]
  --> ⊢ ∑ p ∈ prs nL, gX s p.1 p.2 * ip (wr k) (PF fo p) (eF s) = …
  simp only [PF_eF hl hs]
  --> ⊢ ∑ x ∈ prs nL, gX s x.1 x.2 * (((E0 hl hs k) (orb x.1)) (orb x.2) - ((E0 hl hs k) (orb x.2)) (orb x.1)) = …
  trans ∑ a ∈ range nL, ∑ b ∈ range nL, E0 hl hs k (orb a) (orb b)*gX s a b
  --> ⊢ … = ∑ a ∈ range nL, ∑ b ∈ range nL, ((E0 hl hs k) (orb a)) (orb b) * gX s a b
  · rw [sum_anti _ _ _ (gX_anti s)]; /-> ⊢ … = ∑ p ∈ prs nL, (((E0 hl hs k) (orb p.1)) (orb p.2) - ((E0 hl hs k) (orb p.2)) (orb p.1)) * gX s p.1 p.2 -/ exact sum_congr rfl fun _ _ => mul_comm _ _
  --> ⊢ ∑ a ∈ range nL, ∑ b ∈ range nL, ((E0 hl hs k) (orb a)) (orb b) * gX s a b = …
  trans ∑ a ∈ range nL, ∑ b ∈ range nL, ∑ i ∈ range nA, ∑ j ∈ range nA,
    (if ba_par a = ba_par b then lt_g s b a*lt_CS i a else 0)*(lt_CS j b*(2*ba_m i*ba_m j*(lt_I k s 0 i j+ba_sg (ba_par b)*lt_I k s 1 i j)))
  --> ⊢ … = ∑ a ∈ range nL, ∑ b ∈ range nL, ∑ i ∈ range nA, ∑ j ∈ range nA, (if ba_par a = ba_par b then lt_g s b a * lt_CS i a else 0) * (lt_CS j b * (2 * ba_m i * ba_m j * (lt_I k s 0 i j + ba_sg (ba_par b) * lt_I k s 1 i j)))
  · refine rcongr fun a ha => rcongr fun b hb => ?_
    --> a : ℕ;  ha : a < nL;  b : ℕ;  hb : b < nL
    --> ⊢ ((E0 hl hs k) (orb a)) (orb b) * gX s a b = ∑ i ∈ range nA, ∑ j ∈ range nA, (if ba_par a = ba_par b then lt_g s b a * lt_CS i a else 0) * (lt_CS j b * (2 * ba_m i * ba_m j * (lt_I k s 0 i j + ba_sg (ba_par b) * lt_I k s 1 i j)))
    rw [orb_CS hl ha, orb_CS hl hb, BF_sums, sum_mul]
    --> ⊢ ∑ i ∈ range nA, (lt_CS i a * ∑ j ∈ range nA, ((E0 hl hs k) (sa (ba_par a) i)) (sa (ba_par b) j) * lt_CS j b) * gX s a b = …
    refine rcongr fun i _ => ?_
    --> i : ℕ;  x✝ : i < nA
    --> ⊢ (lt_CS i a * ∑ j ∈ range nA, ((E0 hl hs k) (sa (ba_par a) i)) (sa (ba_par b) j) * lt_CS j b) * gX s a b = ∑ j ∈ range nA, (if ba_par a = ba_par b then lt_g s b a * lt_CS i a else 0) * (lt_CS j b * (2 * ba_m i * ba_m j * (lt_I k s 0 i j + ba_sg (ba_par b) * lt_I k s 1 i j)))
    rw [mul_sum, sum_mul]
    --> ⊢ ∑ i_1 ∈ range nA, lt_CS i a * (((E0 hl hs k) (sa (ba_par a) i)) (sa (ba_par b) i_1) * lt_CS i_1 b) * gX s a b = …
    refine rcongr fun j _ => ?_
    --> j : ℕ;  x✝ : j < nA
    --> ⊢ lt_CS i a * (((E0 hl hs k) (sa (ba_par a) i)) (sa (ba_par b) j) * lt_CS j b) * gX s a b = …
    rw [E0_sa hl hs k _ _ (par_lt a) (par_lt b), gX]
    --> ⊢ lt_CS i a * ((if ba_par a = ba_par b then 2 * ba_m i * ba_m j * … else 0) * lt_CS j b) * lt_g s b a = (if ba_par a = ba_par b then lt_g s b a * lt_CS i a else 0) * (lt_CS j b * (2 * ba_m i * ba_m j * (lt_I k s 0 i j + ba_sg (ba_par b) * lt_I k s 1 i j)))
    split_ifs <;> ring
  --> ⊢ ∑ a ∈ range nL, ∑ b ∈ range nL, ∑ i ∈ range nA, ∑ j ∈ range nA, (if ba_par a = ba_par b then lt_g s b a * lt_CS i a else 0) * (lt_CS j b * (2 * ba_m i * ba_m j * (lt_I k s 0 i j + ba_sg (ba_par b) * lt_I k s 1 i j))) = …
  rw [comm4]
  --> ⊢ ∑ k_1 ∈ range nA, ∑ l ∈ range nA, ∑ i ∈ range nL, ∑ j ∈ range nL, (if ba_par i = ba_par j then lt_g s j i * lt_CS k_1 i else 0) * (lt_CS l j * (2 * ba_m k_1 * ba_m l * (lt_I k s 0 k_1 l + ba_sg (ba_par j) * lt_I k s 1 k_1 l))) = …
  refine rcongr fun i _ => rcongr fun j _ => ?_
  --> i : ℕ;  x✝¹ : i < nA;  j : ℕ;  x✝ : j < nA
  --> ⊢ ∑ i_1 ∈ range nL, ∑ j_1 ∈ range nL, (if ba_par i_1 = ba_par j_1 then lt_g s j_1 i_1 * lt_CS i i_1 else 0) * (lt_CS j j_1 * (2 * ba_m i * ba_m j * (lt_I k s 0 i j + ba_sg (ba_par j_1) * lt_I k s 1 i j))) = … + …
  rw [sum_comm]
  --> ⊢ ∑ y ∈ range nL, ∑ x ∈ range nL, (if ba_par x = ba_par y then lt_g s y x * lt_CS i x else 0) * (lt_CS j y * (2 * ba_m i * ba_m j * (lt_I k s 0 i j + ba_sg (ba_par y) * lt_I k s 1 i j))) = …
  trans ∑ b ∈ range nL, lt_Wc i s b*(lt_CS j b*(2*ba_m i*ba_m j*(lt_I k s 0 i j+ba_sg (ba_par b)*lt_I k s 1 i j)))
  --> ⊢ … = ∑ b ∈ range nL, lt_Wc i s b * (lt_CS j b * (2 * ba_m i * ba_m j * (lt_I k s 0 i j + ba_sg (ba_par b) * lt_I k s 1 i j)))
  · exact rcongr fun b _ => (sum_mul ..).symm
  --> ⊢ ∑ b ∈ range nL, lt_Wc i s b * (lt_CS j b * (2 * ba_m i * ba_m j * (lt_I k s 0 i j + ba_sg (ba_par b) * lt_I k s 1 i j))) = …
  simp only [lt_GA, mul_sum, ← sum_add_distrib, ← sum_sub_distrib, sum_mul]
  --> ⊢ … = ∑ x ∈ range nL, (((2 * ba_m i * ba_m j * if ba_par x = 0 then lt_Wc i s x * lt_CS j x else 0) + 2 * ba_m i * ba_m j * if ba_par x = 1 then lt_Wc i s x * lt_CS j x else 0) * lt_I k s 0 i j + ((2 * ba_m i * ba_m j * if ba_par x = 0 then lt_Wc i s x * lt_CS j x else 0) - 2 * ba_m i * ba_m j * if ba_par x = 1 then lt_Wc i s x * lt_CS j x else 0) * lt_I k s 1 i j)
  refine rcongr fun b _ => ?_
  --> b : ℕ;  x✝ : b < nL
  --> ⊢ … = ((2 * ba_m i * ba_m j * if ba_par b = 0 then lt_Wc i s b * lt_CS j b else 0) + 2 * ba_m i * ba_m j * if ba_par b = 1 then lt_Wc i s b * lt_CS j b else 0) * lt_I k s 0 i j + ((2 * ba_m i * ba_m j * if ba_par b = 0 then lt_Wc i s b * lt_CS j b else 0) - 2 * ba_m i * ba_m j * if ba_par b = 1 then lt_Wc i s b * lt_CS j b else 0) * lt_I k s 1 i j
  have := par_lt b
  --> this : ba_par b < 2
  generalize ba_par b = p at *
  --> p : ℕ;  this : p < 2
  --> ⊢ lt_Wc i s b * (lt_CS j b * (2 * ba_m i * ba_m j * (lt_I k s 0 i j + ba_sg p * lt_I k s 1 i j))) = ((2 * ba_m i * ba_m j * if p = 0 then lt_Wc i s b * lt_CS j b else 0) + 2 * ba_m i * ba_m j * if p = 1 then lt_Wc i s b * lt_CS j b else 0) * lt_I k s 0 i j + ((2 * ba_m i * ba_m j * if p = 0 then lt_Wc i s b * lt_CS j b else 0) - 2 * ba_m i * ba_m j * if p = 1 then lt_Wc i s b * lt_CS j b else 0) * lt_I k s 1 i j
  interval_cases p <;> simp only [sg0, sg1, if_true, zero_ne_one, one_ne_zero, if_false] <;> ring

theorem fe_le {e} (he : e < lt_K s) (i j w0 w1) :
    w0*(lt_T 0 s 0 i j e-lt_c0 s*lt_T 1 s 0 i j e-lt_c2 s*lt_T 2 s 0 i j e)+
    w1*(lt_T 0 s 1 i j e-lt_c0 s*lt_T 1 s 1 i j e-lt_c2 s*lt_T 2 s 1 i j e) ≤ lt_fe s i j e w0 w1 := by
  have B (w d) := b_two w (lt_cS s i e*lt_S s 1 j e) (lt_c0 s) (lt_c2 s) d (add_pos (ltu_pos s 0 i e) (ltu_pos s 1 j e)) (gu_pos hl hs he i j)
  have d0 : lt_sq (lt_px s 0 i e-lt_px s 1 j e)+lt_sq (lt_py s 0 i e-lt_py s 1 j e)+lt_sq (lt_pz s 0 i e-lt_pz s 1 j e) = lt_d s 0 i j e := by
    simp only [lt_d, gi_d2, lt_sq, sg0, one_mul]
  have d1 : lt_sq (lt_px s 0 i e-lt_px s 1 j e)+lt_sq (lt_py s 0 i e-lt_py s 1 j e)+lt_sq (lt_pz s 0 i e+lt_pz s 1 j e) = lt_d s 1 i j e := by
    simp only [lt_d, gi_d2, lt_sq, sg1, neg_one_mul, sub_neg_eq_add]
  simp only [lt_fe, d0, d1, lt_T]
  split_ifs with c
  --> c : lt_off i * lt_off j = 0  ⊢ (long)
  · rw [d_off c, ← add_mul]; exact B _ _
  --> c : ¬lt_off i * lt_off j = 0  ⊢ (long)
  · exact add_le_add (B _ _) (B _ _)

theorem fs_le : ip (wr 0) (AG nL (gX s)) (eF s)-lt_c0 s*ip (wr 1) (AG nL (gX s)) (eF s)-lt_c2 s*ip (wr 2) (AG nL (gX s)) (eF s) ≤
    ∑ i ∈ range nA, lt_fs i s := by
  simp only [G_eF hl hs, mul_sum, ← sum_sub_distrib]
  refine rle fun i _ => rle fun j _ => ?_
  --> i : ℕ;  x✝¹ : i < nA;  j : ℕ;  x✝ : j < nA
  --> ⊢ (lt_GA s 0 i j + lt_GA s 1 i j) * lt_I 0 s 0 i j + (lt_GA s 0 i j - lt_GA s 1 i j) * lt_I 0 s 1 i j - lt_c0 s * ((lt_GA s 0 i j + lt_GA s 1 i j) * lt_I 1 s 0 i j + (lt_GA s 0 i j - lt_GA s 1 i j) * lt_I 1 s 1 i j) - lt_c2 s * ((lt_GA s 0 i j + lt_GA s 1 i j) * lt_I 2 s 0 i j + (lt_GA s 0 i j - lt_GA s 1 i j) * lt_I 2 s 1 i j) ≤ lt_fg s i j (lt_GA s 0 i j) (lt_GA s 1 i j)
  refine le_trans (le_of_eq ?_) (rle fun e he => fe_le hl hs he i j _ _)
  --> ⊢ … = ∑ i_1 ∈ range (lt_K s), ((lt_GA s 0 i j + lt_GA s 1 i j) * (lt_T 0 s 0 i j i_1 - lt_c0 s * lt_T 1 s 0 i j i_1 - lt_c2 s * lt_T 2 s 0 i j i_1) + (lt_GA s 0 i j - lt_GA s 1 i j) * (lt_T 0 s 1 i j i_1 - lt_c0 s * lt_T 1 s 1 i j i_1 - lt_c2 s * lt_T 2 s 1 i j i_1))
  simp only [sum_add_distrib, ← mul_sum, sum_sub_distrib, lt_I]
  ring

theorem OK_LT (h : Bas.Facts) (m) (σ : ℕ → ℕ × ℕ) (hσ : ∀ i, i < m → σ i ∈ prs nM) (ψ : ℕ → ℝ) :
    OKp m σ (fun p => lt_g s p.2 p.1) ψ (lt_al s+100/3*∑ i ∈ range m,
      (lt_P0 s (σ i).1 (σ i).2+∑ p ∈ prs nM, RM fo rr (σ i) p*lt_P1 p.1 p.2 s-ψ i)^2) := by
  refine OK_L m σ h (exp_pos (lt_q (2+s))) (rapid_eF hl hs) (G := AG nL (gX s)) rfl (add_le_add ?_ (le_of_eq ?_))
  --> ⊢ (rexp (lt_q (2 + s)) / 2 + 1 / 16) * (ip (wr 0) (AG nL (gX s)) (AG nL (gX s)) - 2 * ip (wr 1) (AG nL (gX s)) (eF s) + ip (wr 3) (eF s) (eF s)) + 1 / (2 * rexp (lt_q (2 + s))) * (ip r2 (AG nL (gX s)) (AG nL (gX s)) - 2 * ip (wr 2) (AG nL (gX s)) (eF s) + ip (wr 0) (eF s) (eF s)) + 2 * ip (wr 0) (AG nL (gX s)) (eF s) - ip (wr 1) (eF s) (eF s) ≤ lt_al s
  · have := fs_le hl hs
    --> this : ip (wr 0) (AG nL (gX s)) (eF s) - lt_c0 s * ip (wr 1) (AG nL (gX s)) (eF s) - lt_c2 s * ip (wr 2) (AG nL (gX s)) (eF s) ≤ ∑ i ∈ range nA, lt_fs i s
    simp only [FF_eq hl hs, G0_eq, G2_eq, lt_al]
    --> ⊢ (rexp (lt_q (2 + s)) / 2 + 1 / 16) * (lt_G0 s - 2 * ip (wr 1) (AG nL (gX s)) (eF s) + lt_FF 3 s) + 1 / (2 * rexp (lt_q (2 + s))) * (lt_G2 s - 2 * ip (wr 2) (AG nL (gX s)) (eF s) + lt_FF 0 s) + 2 * ip (wr 0) (AG nL (gX s)) (eF s) - lt_FF 1 s ≤ lt_c0 s * (lh_G0 s + lt_FF 3 s) + lt_c2 s * (lh_G2 s + lt_FF 0 s) - lt_FF 1 s + 2 * ∑ i ∈ range nA, lt_fs i s
    rw [show exp (lt_q (2+s))/2+1/16 = lt_c0 s from rfl, show 1/(2*exp (lt_q (2+s))) = lt_c2 s from rfl]
    --> ⊢ lt_c0 s * … + lt_c2 s * … + 2 * ip (wr 0) (AG nL (gX s)) (eF s) - lt_FF 1 s ≤ …
    have hh := lh_le s (hl.2.2.2.1 s hs) hl.2.2.2.2.1
    --> hh : lt_G0 s ≤ lh_G0 s ∧ lt_G2 s ≤ lh_G2 s
    have h0 := mul_le_mul_of_nonneg_left hh.1 (show 0 ≤ lt_c0 s by rw [lt_c0]; /-> ⊢ 0 ≤ rexp (lt_q (2 + s)) / 2 + 1 / 16 -/ positivity)
    --> h0 : lt_c0 s * lt_G0 s ≤ lt_c0 s * lh_G0 s
    have h2 := mul_le_mul_of_nonneg_left hh.2 (show 0 ≤ lt_c2 s by rw [lt_c2]; /-> ⊢ 0 ≤ 1 / (2 * rexp (lt_q (2 + s))) -/ positivity)
    --> h2 : lt_c2 s * lt_G2 s ≤ lt_c2 s * lh_G2 s
    linarith
  --> ⊢ 100 / 3 * ∑ i ∈ range m, (ip (wr 0) (PF fo (σ i)) (eF s) + ∑ p ∈ prs nM, RM fo rr (σ i) p * (ip (wr 0) (PF fo p) (AG nL (gX s)) - ip (wr 1) (PF fo p) (eF s)) - ψ i) ^ 2 = …
  have P (k) {p} (hp : p ∈ prs nM) : ip (wr k) (PF fo p) (eF s) = lt_E2 p.1 p.2 k s-lt_E2 p.2 p.1 k s := by
    have := mem_prs.1 hp
    --> this : p.1 < p.2 ∧ p.2 < nM
    rw [PF_eF hl hs, E0_M hl hs k (by omega) (by omega), E0_M hl hs k (by omega) (by omega)]
  congr 1
  --> ⊢ ∑ i ∈ range m, (ip (wr 0) (PF fo (σ i)) (eF s) + ∑ p ∈ prs nM, RM fo rr (σ i) p * (ip (wr 0) (PF fo p) (AG nL (gX s)) - ip (wr 1) (PF fo p) (eF s)) - ψ i) ^ 2 = ∑ i ∈ range m, (lt_P0 s (σ i).1 (σ i).2 + ∑ p ∈ prs nM, RM fo rr (σ i) p * lt_P1 p.1 p.2 s - ψ i) ^ 2
  refine rcongr fun i hi => ?_
  --> i : ℕ;  hi : i < m
  --> ⊢ (ip (wr 0) (PF fo (σ i)) (eF s) + ∑ p ∈ prs nM, RM fo rr (σ i) p * (ip (wr 0) (PF fo p) (AG nL (gX s)) - ip (wr 1) (PF fo p) (eF s)) - ψ i) ^ 2 = (lt_P0 s (σ i).1 (σ i).2 + ∑ p ∈ prs nM, RM fo rr (σ i) p * lt_P1 p.1 p.2 s - ψ i) ^ 2
  rw [P 0 (hσ i hi), lt_P0]; congr 3
  --> ⊢ ∑ p ∈ prs nM, RM fo rr (σ i) p * (ip (wr 0) (PF fo p) (AG nL (gX s)) - ip (wr 1) (PF fo p) (eF s)) = ∑ p ∈ prs nM, RM fo rr (σ i) p * lt_P1 p.1 p.2 s
  refine sum_congr rfl fun p hp => ?_
  --> p : ℕ × ℕ;  hp : p ∈ prs nM  ⊢ … = RM fo rr (σ i) p * lt_P1 p.1 p.2 s
  rw [P 1 hp, PG_eq, lt_P1, if_pos (mem_prs.1 hp).1]
end

end
end LB
end

-- Module Eri
def Eri.Facts : Prop :=
  (∀ «v» : ℕ, «v» < Numerics.«er_nv» → (∀ «t» : ℕ, «t» < (2 : ℕ) → (((Numerics.«er_vd» «v» (0 : ℕ)) < (2 : ℕ)) ∧ (((Numerics.«er_vd» «v» (2 : ℕ)) < (2 : ℕ)) ∧ (((Numerics.«er_ud» (Numerics.«er_ix» «v» «t») (0 : ℕ)) = (Numerics.«er_i» «v»)) ∧ (((Numerics.«er_ud» … (the rest restates the numerics in Lean)
section
namespace LB
set_option maxHeartbeats 200000
open Finset QM Numerics Real
noncomputable section

def DS (s u : ℕ) : TS := DN (er_w u) (er_x u) (er_y u) (er_z u)+ba_sg s•DN (er_w u) (er_x u) (er_y u) (-er_z u)
def AP (v : ℕ) : TS := chi (er_vd v 0) (er_vd v 1)*chi (er_vd v 2) (er_vd v 3)
def OP (x : ℕ) : TS := orb (er_oa x)*orb (er_ob x)

theorem er_wpos (u) : 0<er_w u := one_div_pos.2 (add_pos (ba_pos _) (ba_pos _))
theorem in_z {k} (h : er_in k = 1) : ba_z k = 0 := by
  unfold er_in at h; unfold ba_z; /-> h : (if ba_n 0 1 ≤ k ∧ k < ba_n 0 0 then 1 else 0) = 1  ⊢ (if ba_n 0 1 ≤ k ∧ k < ba_n 0 0 then 0 else ba_d k 3) = 0 -/ split_ifs at h ⊢ <;> first | rfl | omega | simp
theorem fl_z {u} (h : er_fl u = 1) : er_z u = 0 := by
  simp [er_z, gi_c, in_z (Nat.eq_one_of_mul_eq_one_right h), in_z (Nat.eq_one_of_mul_eq_one_left h)]
theorem I_sw (u v) {m} (hm : m<2) : er_I u v m = er_I v u m := by
  unfold er_I; rw [add_comm]; congr 1
  --> ⊢ gi_d2 (er_x u - er_x v) (er_y u - er_y v) (er_z u - ba_sg m * er_z v) = gi_d2 (er_x v - er_x u) (er_y v - er_y u) (er_z v - ba_sg m * er_z u)
  interval_cases m <;> simp only [gi_d2, sg0, sg1] <;> ring
theorem J_eq {u v} (h : v ≤ u) (s) : er_J u v s = er_I u v 0+ba_sg s*er_I u v 1 := by
  have h2 : ¬ u+1 ≤ v := by omega
  have k : ∀ u v, er_fl v = 1 → er_I u v 0 = er_I u v 1 := fun u v h => by simp [er_I, fl_z h]
  simp only [er_J, er_T, if_pos h, if_neg h2, Nat.add_sub_cancel]
  --> ⊢ (er_I u v 0 + ba_sg s * if er_fl u = 1 ∨ er_fl v = 1 then er_I u v 0 else if er_fl u = 1 ∨ er_fl v = 1 then 0 else er_I u v 1) = er_I u v 0 + ba_sg s * er_I u v 1
  split_ifs with c
  --> c : er_fl u = 1 ∨ er_fl v = 1
  --> ⊢ er_I u v 0 + ba_sg s * er_I u v 0 = er_I u v 0 + ba_sg s * er_I u v 1
  · rcases c with c | c
    --> c : er_fl u = 1
    · rw [I_sw u v (m := 1) (by omega), ← k _ _ c, I_sw v u (by omega)]
    --> c : er_fl v = 1
    · rw [← k _ _ c]
  --> c : ¬(er_fl u = 1 ∨ er_fl v = 1)
  --> ⊢ er_I u v 0 + ba_sg s * er_I u v 1 = er_I u v 0 + ba_sg s * er_I u v 1
  · rfl
theorem JJ_eq (u v s) : er_JJ u v s = er_I u v 0+ba_sg s*er_I u v 1 := by
  unfold er_JJ; split_ifs with h
  --> h : v ≤ u  ⊢ er_J u v s = er_I u v 0 + ba_sg s * er_I u v 1
  · exact J_eq h s
  --> h : ¬v ≤ u  ⊢ er_J v u s = er_I u v 0 + ba_sg s * er_I u v 1
  · rw [J_eq (by omega), I_sw v u (by omega), I_sw v u (by omega)]

theorem KW_DS {s t} (hs : s<2) (ht : t<2) (u v) : KW 2 (DS s u) (DS t v) = if s=t then 2*er_JJ u v s else 0 := by
  have e : ∀ x y z r : ℝ, gi_d2 x y (-z-r) = gi_d2 x y (z- -r) := fun x y z r => by unfold gi_d2; /-> x y z r : ℝ  ⊢ x * x + y * y + (-z - r) * (-z - r) = x * x + y * y + (z - -r) * (z - -r) -/ ring
  simp only [DS, map_add, map_smul, LinearMap.add_apply, LinearMap.smul_apply, smul_eq_mul,
    KW_DN 2 (er_wpos u) (er_wpos v), JJ_eq, er_I, sg0, sg1, e, neg_neg, one_mul, neg_one_mul]
  interval_cases s <;> interval_cases t <;> simp only [sg0, sg1] <;> norm_num <;> ring

def DQ (s i j t : ℕ) : TS :=
  DN (1/(ba_a i+ba_a j)) (gi_c (ba_a i) (ba_x i) (ba_a j) (ba_x j)) (gi_c (ba_a i) (ba_y i) (ba_a j) (ba_y j))
    (gi_c (ba_a i) (ba_z i) (ba_a j) (ba_sg t*ba_z j))+ba_sg s•
  DN (1/(ba_a i+ba_a j)) (gi_c (ba_a i) (ba_x i) (ba_a j) (ba_x j)) (gi_c (ba_a i) (ba_y i) (ba_a j) (ba_y j))
    (-gi_c (ba_a i) (ba_z i) (ba_a j) (ba_sg t*ba_z j))

theorem sa_mul {s r} (hs : s<2) (hr : r<2) (i j) :
    sa s i*sa r j = ∑ t ∈ range 2, (ba_sg (t*r)*er_c0 i j t)•DQ ((s+r)%2) i j t := by
  have e : ∀ x y z r : ℝ, gi_d2 x y (-z-r) = gi_d2 x y (z- -r) := fun x y z r => by unfold gi_d2; /-> hr : r✝ < 2;  x y z r : ℝ  ⊢ x * x + y * y + (-z - r) * (-z - r) = x * x + y * y + (z - -r) * (z - -r) -/ ring
  have e2 : ∀ a z b r : ℝ, gi_c a (-z) b r = -gi_c a z b (-r) := fun x y z r => by unfold gi_c; /-> hr : r✝ < 2;  x y z r : ℝ  ⊢ (x * -y + z * r) / (x + z) = -((x * y + z * -r) / (x + z)) -/ ring
  simp only [sa, GP, smul_mul_assoc, mul_smul_comm, add_mul, mul_add, GS_mul (ba_pos i) (ba_pos j), sum_range_succ,
    sum_range_zero, DQ, er_c0, sg0, sg1, one_mul, neg_one_mul, e, e2, neg_neg, zero_mul, zero_add]
  interval_cases s <;> interval_cases r <;> simp only [Nat.reduceAdd, Nat.reduceMod, sg0, sg1] <;> module

variable (he : Eri.Facts)
include he

theorem AP_eq {v} (hv : v<er_nv) : AP v = ∑ t ∈ range 2, er_cf v t•DS (er_S v) (er_ix v t) := by
  have h0 := he.1 v hv 0 two_pos
  --> h0 : er_vd v 0 < 2 ∧ er_vd v 2 < 2 ∧ er_ud (er_ix v 0) 0 = er_i v ∧ er_ud (er_ix v 0) 1 = er_j v ∧ (er_ud (er_ix v 0) 2 = 0 ∨ er_in (er_j v) = 1)
  refine (sa_mul h0.1 h0.2.1 (er_i v) (er_j v)).trans (sum_congr rfl fun t ht => ?_)
  --> t : ℕ;  ht : t ∈ range 2
  --> ⊢ (ba_sg (t * er_vd v 2) * er_c0 (er_i v) (er_j v) t) • DQ ((er_vd v 0 + er_vd v 2) % 2) (er_i v) (er_j v) t = er_cf v t • DS (er_S v) (er_ix v t)
  obtain ⟨-, -, a, b, c⟩ := he.1 v hv t (mem_range.1 ht)
  --> a : er_ud (er_ix v t) 0 = er_i v;  b : er_ud (er_ix v t) 1 = er_j v
  --> c : er_ud (er_ix v t) 2 = t ∨ er_in (er_j v) = 1
  refine congrArg (er_cf v t•·) ?_
  --> ⊢ DQ ((er_vd v 0 + er_vd v 2) % 2) (er_i v) (er_j v) t = DS (er_S v) (er_ix v t)
  simp only [DS, DQ, er_w, er_x, er_y, er_z, a, b, er_S]
  rcases c with c | c
  --> c : er_ud (er_ix v t) 2 = t  ⊢ (long)
  · rw [c]
  --> c : er_in (er_j v) = 1  ⊢ (long)
  · simp only [in_z c, mul_zero]

theorem KW_AP {v w} (hv : v<er_nv) (hw : w<er_nv) : KW 2 (AP v) (AP w) = er_E v w := by
  have l : ∀ v, er_S v<2 := fun v => Nat.mod_lt _ two_pos
  rw [AP_eq he hv, AP_eq he hw, BF_sums]
  --> ⊢ ∑ i ∈ range 2, er_cf v i * ∑ j ∈ range 2, ((KW 2) (DS (er_S v) (er_ix v i))) (DS (er_S w) (er_ix w j)) * er_cf w j = er_E v w
  simp only [KW_DS (l v) (l w), er_E, sum_range_succ, sum_range_zero]
  split_ifs <;> ring

theorem ap_ok {s t i j} (hs : s<2) (ht : t<2) (hi : i<ba_n 0 s) (hj : j<ba_n 0 t) :
    er_ap s t i j<er_nv ∧ AP (er_ap s t i j) = chi s i*chi t j ∧ er_S (er_ap s t i j) = (s+t)%2 := by
  obtain ⟨h, ⟨a, b, c, d⟩ | ⟨a, b, c, d⟩⟩ := he.2.1 s hs t ht i hi j hj
  --> h : er_ap s t i j < er_nv;  a : er_vd (er_ap s t i j) 0 = s;  b : er_vd (er_ap s t i j) 1 = i
  --> c : er_vd (er_ap s t i j) 2 = t;  d : er_vd (er_ap s t i j) 3 = j
  · exact ⟨h, by rw [AP, a, b, c, d], by rw [er_S, a, c]⟩
  --> h : er_ap s t i j < er_nv;  a : er_vd (er_ap s t i j) 0 = t;  b : er_vd (er_ap s t i j) 1 = j
  --> c : er_vd (er_ap s t i j) 2 = s;  d : er_vd (er_ap s t i j) 3 = i
  · exact ⟨h, by rw [AP, a, b, c, d, mul_comm], by rw [er_S, a, c, add_comm]⟩

theorem half_tr (φ : TS →ₗ[ℝ] ℝ) (S : ℕ) (E : ℕ → ℝ) (hE : ∀ w<er_nv, E w = φ (AP w))
    (h0 : ∀ w<er_nv, S ≠ er_S w → φ (AP w) = 0) {y} (hy : y<er_nO) :
    φ (OP y) = if S = er_SO y then ∑ i ∈ range (ba_len (er_oa y)), ba_C (er_oa y) i*
      (if S ≤ ba_par (er_ob y) ∧ i<ba_n 0 ((S+ba_par (er_ob y))%2) then ∑ j ∈ range (ba_len (er_ob y)),
        ba_C (er_ob y) j*E (er_ap ((S+ba_par (er_ob y))%2) (ba_par (er_ob y)) i j) else 0) else 0 := by
  obtain ⟨ha, hb, hp⟩ := he.2.2.1 y hy
  --> ha : er_oa y < nM;  hb : er_ob y < nM;  hp : ba_par (er_oa y) ≤ ba_par (er_ob y)
  unfold OP er_SO
  --> ⊢ φ (orb (er_oa y) * orb (er_ob y)) = if S = (ba_par (er_oa y) + ba_par (er_ob y)) % 2 then … else 0
  generalize er_oa y = a at *
  --> a : ℕ;  ha : a < nM;  hp : ba_par a ≤ ba_par (er_ob y)
  --> ⊢ φ (orb a * orb (er_ob y)) = if S = (ba_par a + ba_par (er_ob y)) % 2 then ∑ i ∈ range (ba_len a), ba_C a i * … else 0
  generalize er_ob y = b at *
  --> b : ℕ;  hb : b < nM;  hp : ba_par a ≤ ba_par b
  --> ⊢ φ (orb a * orb b) = if S = (ba_par a + ba_par b) % 2 then ∑ i ∈ range (ba_len a), ba_C a i * if S ≤ ba_par b ∧ i < ba_n 0 ((S + ba_par b) % 2) then ∑ j ∈ range (ba_len b), ba_C b j * E (er_ap ((S + ba_par b) % 2) (ba_par b) i j) else 0 else 0
  have la : ba_len a = ba_n 0 (ba_par a) := if_pos ha
  have lb : ba_len b = ba_n 0 (ba_par b) := if_pos hb
  have pa := par_lt a
  --> pa : ba_par a < 2
  have pb := par_lt b
  --> pb : ba_par b < 2
  have e : φ (orb a*orb b) = ∑ i ∈ range (ba_len a), ba_C a i*∑ j ∈ range (ba_len b), ba_C b j*φ (chi (ba_par a) i*chi (ba_par b) j) := by
    rw [orb, vec, sum_mul, map_sum]
    --> ⊢ ∑ x ∈ range (ba_len a), φ (ba_C a x • chi (ba_par a) x * orb b) = …
    refine rcongr fun i _ => ?_
    --> i : ℕ;  x✝ : i < ba_len a  ⊢ φ (ba_C a i • chi (ba_par a) i * orb b) = …
    rw [smul_mul_assoc, map_smul, orb, vec, mul_sum, map_sum]
    --> ⊢ ba_C a i • ∑ x ∈ range (ba_len b), φ (chi (ba_par a) i * ba_C b x • chi (ba_par b) x) = …
    simp only [mul_smul_comm, map_smul, smul_eq_mul]
  rw [e, la, lb]
  --> ⊢ ∑ i ∈ range (ba_n 0 (ba_par a)), ba_C a i * ∑ j ∈ range (ba_n 0 (ba_par b)), ba_C b j * φ (chi (ba_par a) i * chi (ba_par b) j) = if S = (ba_par a + ba_par b) % 2 then ∑ i ∈ range (ba_n 0 (ba_par a)), ba_C a i * if … then ∑ j ∈ range (ba_n 0 (ba_par b)), … else 0 else 0
  by_cases c : S = (ba_par a+ba_par b)%2
  --> c : S = (ba_par a + ba_par b) % 2
  · rw [if_pos c, show (S+ba_par b)%2 = ba_par a by omega]
    --> ⊢ … = ∑ i ∈ range (ba_n 0 (ba_par a)), ba_C a i * if S ≤ ba_par b ∧ i < ba_n 0 (ba_par a) then ∑ j ∈ range (ba_n 0 (ba_par b)), ba_C b j * E (er_ap (ba_par a) (ba_par b) i j) else 0
    refine rcongr fun i hi => ?_
    --> i : ℕ;  hi : i < ba_n 0 (ba_par a)
    --> ⊢ ba_C a i * ∑ j ∈ range (ba_n 0 (ba_par b)), ba_C b j * φ (chi (ba_par a) i * chi (ba_par b) j) = ba_C a i * if S ≤ ba_par b ∧ i < ba_n 0 (ba_par a) then ∑ j ∈ range (ba_n 0 (ba_par b)), ba_C b j * E (er_ap (ba_par a) (ba_par b) i j) else 0
    rw [if_pos ⟨by omega, hi⟩]
    --> ⊢ … = ba_C a i * …
    refine congrArg _ (rcongr fun j hj => ?_)
    --> j : ℕ;  hj : j < ba_n 0 (ba_par b)
    --> ⊢ ba_C b j * φ (chi (ba_par a) i * chi (ba_par b) j) = ba_C b j * E (er_ap (ba_par a) (ba_par b) i j)
    obtain ⟨p, q, -⟩ := ap_ok he pa pb hi hj
    --> p : er_ap (ba_par a) (ba_par b) i j < er_nv
    --> q : AP (er_ap (ba_par a) (ba_par b) i j) = chi (ba_par a) i * chi (ba_par b) j
    rw [hE _ p, q]
  --> c : ¬S = (ba_par a + ba_par b) % 2
  · rw [if_neg c]
    --> ⊢ ∑ i ∈ range (ba_n 0 (ba_par a)), ba_C a i * ∑ j ∈ range (ba_n 0 (ba_par b)), ba_C b j * φ (chi (ba_par a) i * chi (ba_par b) j) = 0
    refine sum_eq_zero fun i hi => mul_eq_zero_of_right _ (sum_eq_zero fun j hj => mul_eq_zero_of_right _ ?_)
    --> i : ℕ;  hi : i ∈ range (ba_n 0 (ba_par a));  j : ℕ;  hj : j ∈ range (ba_n 0 (ba_par b))
    --> ⊢ φ (chi (ba_par a) i * chi (ba_par b) j) = 0
    obtain ⟨p, q, r⟩ := ap_ok he pa pb (mem_range.1 hi) (mem_range.1 hj)
    --> p : er_ap (ba_par a) (ba_par b) i j < er_nv
    --> q : AP (er_ap (ba_par a) (ba_par b) i j) = chi (ba_par a) i * chi (ba_par b) j
    --> r : er_S (er_ap (ba_par a) (ba_par b) i j) = (ba_par a + ba_par b) % 2
    rw [← q, h0 _ p (by rwa [r])]

theorem Q2_eq {x v} (hx : x<er_nO) (hv : v<er_nv) : KW 2 (AP v) (OP x) = er_Q2 x v := by
  refine half_tr he (KW 2 (AP v)) (er_S v) (er_lk v) (fun w hw => ?_) (fun w hw c => ?_) hx
  --> w : ℕ;  hw : w < er_nv  ⊢ er_lk v w = ((KW 2) (AP v)) (AP w)
  · rw [KW_AP he hv hw]; unfold er_lk; split_ifs with c
    --> c : er_off v ≤ w  ⊢ er_EA v (w - er_off v) = er_E v w
    · rw [er_EA, Nat.sub_add_cancel c, if_pos hw]
    --> c : ¬er_off v ≤ w  ⊢ er_E v w = er_E v w
    · rfl
  --> w : ℕ;  hw : w < er_nv;  c : er_S v ≠ er_S w  ⊢ ((KW 2) (AP v)) (AP w) = 0
  · rw [KW_AP he hv hw, er_E, if_neg c]

theorem Q4_eq {x y} (hx : x<er_nO) (hy : y<er_nO) (c : er_ob y ≤ er_ob x) : KW 2 (OP x) (OP y) = er_Q4 x y := by
  rw [half_tr he (KW 2 (OP x)) (er_SO x) (er_Q2 x) (fun w hw => ?_) (fun w hw c => ?_) hy]
  --> ⊢ (if er_SO x = er_SO y then ∑ i ∈ range (ba_len (er_oa y)), ba_C (er_oa y) i * if er_SO x ≤ ba_par (er_ob y) ∧ i < ba_n 0 ((er_SO x + ba_par (er_ob y)) % 2) then ∑ j ∈ range (ba_len (er_ob y)), ba_C (er_ob y) j * er_Q2 x (er_ap ((er_SO x + ba_par (er_ob y)) % 2) (ba_par (er_ob y)) i j) else 0 else 0) = er_Q4 x y
  · simp only [er_Q4, er_Q3, if_pos c]
  --> w : ℕ;  hw : w < er_nv  ⊢ er_Q2 x w = ((KW 2) (OP x)) (AP w)
  · rw [KW_symm, Q2_eq he hx hw]
  --> w : ℕ;  hw : w < er_nv;  c : er_SO x ≠ er_S w  ⊢ ((KW 2) (OP x)) (AP w) = 0
  · rw [KW_symm, Q2_eq he hx hw, er_Q2, if_neg c.symm]

theorem oi_ok {a b} (ha : a<nM) (hb : b<nM) : er_oi a b<er_nO ∧ OP (er_oi a b) = orb a*orb b
    ∧ er_SO (er_oi a b) = (ba_par a+ba_par b)%2 := by
  obtain ⟨h, ⟨p, q⟩ | ⟨p, q⟩⟩ := he.2.2.2.1 a ha b hb
  --> h : er_oi a b < er_nO;  p : er_oa (er_oi a b) = a;  q : er_ob (er_oi a b) = b
  · exact ⟨h, by rw [OP, p, q], by rw [er_SO, p, q]⟩
  --> h : er_oi a b < er_nO;  p : er_oa (er_oi a b) = b;  q : er_ob (er_oi a b) = a
  · exact ⟨h, by rw [OP, p, q, mul_comm], by rw [er_SO, p, q, add_comm]⟩

theorem Q_eq {a b c d} (ha : a<nM) (hb : b<nM) (hc : c<nM) (hd : d<nM) :
    KW 2 (orb a*orb b) (orb c*orb d) = er_Q (er_oi a b) (er_oi c d) := by
  obtain ⟨p, q, -⟩ := oi_ok he ha hb
  --> p : er_oi a b < er_nO;  q : OP (er_oi a b) = orb a * orb b
  obtain ⟨r, s, -⟩ := oi_ok he hc hd
  --> r : er_oi c d < er_nO;  s : OP (er_oi c d) = orb c * orb d
  rw [← q, ← s]; unfold er_Q; split_ifs with h
  --> h : er_ob (er_oi c d) ≤ er_ob (er_oi a b)
  --> ⊢ ((KW 2) (OP (er_oi a b))) (OP (er_oi c d)) = er_Q4 (er_oi a b) (er_oi c d)
  · exact Q4_eq he p r h
  --> h : ¬er_ob (er_oi c d) ≤ er_ob (er_oi a b)
  --> ⊢ ((KW 2) (OP (er_oi a b))) (OP (er_oi c d)) = er_Q4 (er_oi c d) (er_oi a b)
  · rw [KW_symm]; /-> ⊢ ((KW 2) (OP (er_oi c d))) (OP (er_oi a b)) = er_Q4 (er_oi c d) (er_oi a b) -/ exact Q4_eq he r p (by omega)

theorem R_par {a b c d} (ha : a<nM) (hb : b<nM) (hc : c<nM) (hd : d<nM)
    (h : (ba_par a+ba_par b)%2 ≠ (ba_par c+ba_par d)%2) : er_R a b c d = 0 := by
  have k : ∀ x y, er_SO x ≠ er_SO y → er_Q x y = 0 := fun x y h => by
    --> x y : ℕ;  h : er_SO x ≠ er_SO y  ⊢ er_Q x y = 0
    simp only [er_Q, er_Q4, if_neg h, if_neg h.symm, ite_self]
  rw [er_R, k, k, sub_self]
  --> ⊢ er_SO (er_oi a d) ≠ er_SO (er_oi b c)
  · rw [(oi_ok he ha hd).2.2, (oi_ok he hb hc).2.2]; /-> ⊢ (ba_par a + ba_par d) % 2 ≠ (ba_par b + ba_par c) % 2 -/ omega
  --> ⊢ er_SO (er_oi a c) ≠ er_SO (er_oi b d)
  · rw [(oi_ok he ha hc).2.2, (oi_ok he hb hd).2.2]; /-> ⊢ (ba_par a + ba_par c) % 2 ≠ (ba_par b + ba_par d) % 2 -/ omega

omit he in
theorem RM_K2 {w} (hw : Weight w) (p q : ℕ × ℕ) : RM fo w p q =
    (K2 w hw (orb p.1*orb q.1) (orb p.2*orb q.2)+K2 w hw (orb p.2*orb q.2) (orb p.1*orb q.1)
    -(K2 w hw (orb p.1*orb q.2) (orb p.2*orb q.1)+K2 w hw (orb p.2*orb q.1) (orb p.1*orb q.2)))/2 := by
  have i := K2_int hw
  --> i : ∀ (f g : TS), Integrable (fun y => w y * (ev f (y 0) * ev g (y 1))) volume
  simp only [K2_ap]
  --> ⊢ RM fo w p q = (((∫ (y : Config 2), w y * (ev (orb p.1 * orb q.1) (y 0) * ev (orb p.2 * orb q.2) (y 1))) + ∫ (y : Config 2), w y * (ev (orb p.2 * orb q.2) (y 0) * ev (orb p.1 * orb q.1) (y 1))) - ((∫ (y : Config 2), w y * (ev (orb p.1 * orb q.2) (y 0) * ev (orb p.2 * orb q.1) (y 1))) + ∫ (y : Config 2), w y * (ev (orb p.2 * orb q.1) (y 0) * ev (orb p.1 * orb q.2) (y 1)))) / 2
  rw [← integral_add (i _ _) (i _ _), ← integral_add (i _ _) (i _ _), ← integral_sub]
  --> ⊢ RM fo w p q = (∫ (a : Config 2), w a * (ev (orb p.1 * orb q.1) (a 0) * ev (orb p.2 * orb q.2) (a 1)) + w a * (ev (orb p.2 * orb q.2) (a 0) * ev (orb p.1 * orb q.1) (a 1)) - (w a * (ev (orb p.1 * orb q.2) (a 0) * ev (orb p.2 * orb q.1) (a 1)) + w a * (ev (orb p.2 * orb q.1) (a 0) * ev (orb p.1 * orb q.2) (a 1)))) / 2
  · refine congrArg (·/2) (integral_congr_ae (.of_forall fun y => ?_))
    --> y : Config 2  ⊢ (fun y => w y * (PF fo p y * PF fo q y)) y = (fun a => …) y
    simp only [PF, fo, ev_mul]; ring
  --> ⊢ Integrable (fun a => w a * (ev (orb p.1 * orb q.1) (a 0) * ev (orb p.2 * orb q.2) (a 1)) + w a * (ev (orb p.2 * orb q.2) (a 0) * ev (orb p.1 * orb q.1) (a 1))) volume
  all_goals exact (i _ _).add (i _ _)

theorem RM_eq {p q : ℕ × ℕ} (hp : p ∈ prs nM) (hq : q ∈ prs nM) : RM fo rr p q = er_R p.1 p.2 q.1 q.2 := by
  rw [mem_prs] at hp hq
  --> hp : p.1 < p.2 ∧ p.2 < nM;  hq : q.1 < q.2 ∧ q.2 < nM
  have e : RM fo rr p q = (KW 2 _ _+KW 2 _ _-(KW 2 _ _+KW 2 _ _))/2 := RM_K2 (weight_wk 2) p q
  --> e : RM fo rr p q = (((KW 2) (orb p.1 * orb q.1)) (orb p.2 * orb q.2) + ((KW 2) (orb p.2 * orb q.2)) (orb p.1 * orb q.1) - (((KW 2) (orb p.1 * orb q.2)) (orb p.2 * orb q.1) + ((KW 2) (orb p.2 * orb q.1)) (orb p.1 * orb q.2))) / 2
  rw [e, er_R, ← Q_eq he, ← Q_eq he, KW_symm 2 (orb p.2*_), KW_symm 2 (orb p.2*_)]
  --> ⊢ (((KW 2) (orb p.1 * orb q.1)) (orb p.2 * orb q.2) + ((KW 2) (orb p.1 * orb q.1)) (orb p.2 * orb q.2) - (((KW 2) (orb p.1 * orb q.2)) (orb p.2 * orb q.1) + ((KW 2) (orb p.1 * orb q.2)) (orb p.2 * orb q.1))) / 2 = ((KW 2) (orb p.1 * orb q.1)) (orb p.2 * orb q.2) - ((KW 2) (orb p.1 * orb q.2)) (orb p.2 * orb q.1)
  · ring
  --> ⊢ p.1 < nM
  all_goals omega

end
end LB
end

-- Module MT
def MT.Facts : Prop :=
  (∀ «i» : ℕ, «i» < Numerics.«mt_m» → (((Numerics.«mt_pa» «i») < (Numerics.«mt_pb» «i»)) ∧ (((Numerics.«mt_pb» «i») < Numerics.«nS») ∧ ((Numerics.«mt_tri» (Numerics.«mt_pa» «i») (Numerics.«mt_pb» «i»)) = «i»)))) ∧
  (∀ «b» : ℕ, «b» < Numerics.«nS» → (∀ «a» : ℕ, «a» < «b» → … (the rest restates the numerics in Lean)
section
namespace LB
set_option maxHeartbeats 200000
open Finset QM Numerics
noncomputable section
def pq (i : ℕ) : ℕ × ℕ := (mt_pa i, mt_pb i)
def lq (s j : ℕ) : ℕ × ℕ := (mt_la s j, mt_lb s j)
def psi (z : ℕ) : ℕ → ℕ → ℕ → ℕ → ℝ := (exists_anti (mt_u z)).choose
theorem psi_anti (z) : Anti4 (psi z) := (exists_anti (mt_u z)).choose_spec.1
theorem psi_u (z) {i j k l} (a : i < j) (b : j < k) (c : k < l) : mt_u z i j k l = psi z i j k l :=
  (exists_anti (mt_u z)).choose_spec.2 i j k l a b c
theorem psi_in (z) {i j k} (a : i < j) (b : j < k) (p) : mt_in z i j k p = psi z i j k p := by
  have A := psi_anti z
  --> A : Anti4 (psi z)
  unfold mt_in
  --> ⊢ (if k < p then mt_u z i j k p else if p = k then 0 else if j < p then -mt_u z i j p k else if p = j then 0 else if i < p then mt_u z i p j k else if p = i then 0 else -mt_u z p i j k) = psi z i j k p
  split_ifs with h1 h2 h3 h4 h5 h6
  --> h1 : k < p  ⊢ mt_u z i j k p = psi z i j k p
  · exact psi_u z a b h1
  --> h1 : ¬k < p;  h2 : p = k  ⊢ 0 = psi z i j k p
  · rw [h2]; /-> ⊢ 0 = psi z i j k k -/ exact (A.z k i j).2.2.2.2.2.symm
  --> h1 : ¬k < p;  h2 : ¬p = k;  h3 : j < p  ⊢ -mt_u z i j p k = psi z i j k p
  · rw [psi_u z a h3 (by omega), A.s3 i j k p]
  --> h1 : ¬k < p;  h2 : ¬p = k;  h3 : ¬j < p;  h4 : p = j  ⊢ 0 = psi z i j k p
  · rw [h4]; /-> ⊢ 0 = psi z i j k j -/ exact (A.z j i k).2.2.2.2.1.symm
  --> h1 : ¬k < p;  h2 : ¬p = k;  h3 : ¬j < p;  h4 : ¬p = j;  h5 : i < p  ⊢ mt_u z i p j k = psi z i j k p
  · rw [psi_u z h5 (by omega) b, A.s3 i j k p, A.s2 i j p k, neg_neg]
  --> h1 : ¬k < p;  h2 : ¬p = k;  h3 : ¬j < p;  h4 : ¬p = j;  h5 : ¬i < p;  h6 : p = i  ⊢ 0 = psi z i j k p
  · rw [h6]; /-> ⊢ 0 = psi z i j k i -/ exact (A.z i j k).2.2.1.symm
  --> h1 : ¬k < p;  h2 : ¬p = k;  h3 : ¬j < p;  h4 : ¬p = j;  h5 : ¬i < p;  h6 : ¬p = i
  --> ⊢ -mt_u z p i j k = psi z i j k p
  · rw [psi_u z (by omega) a b, A.s3 i j k p, A.s2 i j p k, neg_neg, A.s1 i p j k]
theorem psi_pp (z) {c d} (h : c < d) (a b) : mt_pp z c d a b = psi z c d a b := by
  have A := psi_anti z
  --> A : Anti4 (psi z)
  unfold mt_pp
  --> ⊢ (if d < a then mt_in z c d a b else if a = d then 0 else if c < a then -mt_in z c a d b else if a = c then 0 else mt_in z a c d b) = psi z c d a b
  split_ifs with h1 h2 h3 h4
  --> h1 : d < a  ⊢ mt_in z c d a b = psi z c d a b
  · exact psi_in z h h1 b
  --> h1 : ¬d < a;  h2 : a = d  ⊢ 0 = psi z c d a b
  · rw [h2]; /-> ⊢ 0 = psi z c d d b -/ exact (A.z d c b).2.2.2.1.symm
  --> h1 : ¬d < a;  h2 : ¬a = d;  h3 : c < a  ⊢ -mt_in z c a d b = psi z c d a b
  · rw [psi_in z h3 (by omega), A.s2 c d a b]
  --> h1 : ¬d < a;  h2 : ¬a = d;  h3 : ¬c < a;  h4 : a = c  ⊢ 0 = psi z c d a b
  · rw [h4]; /-> ⊢ 0 = psi z c d c b -/ exact (A.z c d b).2.1.symm
  --> h1 : ¬d < a;  h2 : ¬a = d;  h3 : ¬c < a;  h4 : ¬a = c  ⊢ mt_in z a c d b = psi z c d a b
  · rw [psi_in z (by omega) h, A.s2 c d a b, A.s1 c a d b, neg_neg]
theorem tri_lt {c d} (h : c < d) (h4 : d < 4) : mt_tri c d < 6 := by
  unfold mt_tri; /-> ⊢ d * (d - 1) / 2 + c < 6 -/ interval_cases d <;> omega
theorem mts_lt (z x) : mt_s z x < 2 := by unfold mt_s; /-> ⊢ (z + ba_par (mt_pa x) + ba_par (mt_pb x)) % 2 < 2 -/ omega
theorem dot_eq (z x i) : mt_dot z x i = ∑ j ∈ range (mt_np (mt_s z x)), mt_rv (mt_s z x) i j * mt_gv z x j := by
  unfold mt_dot mt_nd mt_rs mt_gs
  --> ⊢ (↑(∑ j ∈ range (mt_np (mt_s z x)), mt_rt (mt_s z x) i j * mt_gt z x j) - ↑(∑ j ∈ range (mt_np (mt_s z x)), mt_rt (mt_s z x) i j) * 4194304) * mt_q z / 134217728 - (∑ j ∈ range (mt_np (mt_s z x)), mt_gv z x j) * 8 = …
  simp only [Nat.cast_sum, Nat.cast_mul]
  --> ⊢ (∑ x_1 ∈ range (mt_np (mt_s z x)), ↑(mt_rt (mt_s z x) i x_1) * ↑(mt_gt z x x_1) - (∑ x_1 ∈ range (mt_np (mt_s z x)), ↑(mt_rt (mt_s z x) i x_1)) * 4194304) * mt_q z / 134217728 - … = …
  rw [sum_mul, ← sum_sub_distrib, sum_mul, sum_div, sum_mul, ← sum_sub_distrib]
  --> ⊢ ∑ x_1 ∈ range (mt_np (mt_s z x)), ((… - ↑(mt_rt (mt_s z x) i x_1) * 4194304) * mt_q z / 134217728 - mt_gv z x x_1 * 8) = …
  refine rcongr fun j _ => ?_
  --> j : ℕ;  x✝ : j < mt_np (mt_s z x)
  --> ⊢ (↑(mt_rt (mt_s z x) i j) * ↑(mt_gt z x j) - ↑(mt_rt (mt_s z x) i j) * 4194304) * mt_q z / 134217728 - mt_gv z x j * 8 = mt_rv (mt_s z x) i j * mt_gv z x j
  unfold mt_rv mt_gv; /-> ⊢ … - (↑(mt_gt z x j) - 4194304) * mt_q z * 8 = (↑(mt_rt (mt_s z x) i j) - 1073741824) / 134217728 * ((↑(mt_gt z x j) - 4194304) * mt_q z) -/ ring
theorem dot_err {z x i} {R : ℕ → ℝ} (h : ∀ j < mt_np (mt_s z x), |R j - mt_rv (mt_s z x) i j| ≤ mt_q 2) :
    |∑ j ∈ range (mt_np (mt_s z x)), R j * mt_gv z x j - mt_dot z x i| ≤ mt_q 2 * mt_g1 z x := by
  rw [dot_eq, ← sum_sub_distrib, mt_g1, mul_sum]
  --> ⊢ |∑ x_1 ∈ range (mt_np (mt_s z x)), (R x_1 * mt_gv z x x_1 - mt_rv (mt_s z x) i x_1 * mt_gv z x x_1)| ≤ ∑ i ∈ range (mt_np (mt_s z x)), mt_q 2 * |mt_gv z x i|
  refine (abs_sum_le_sum_abs _ _).trans (rle fun j hj => ?_)
  --> j : ℕ;  hj : j < mt_np (mt_s z x)
  --> ⊢ |R j * mt_gv z x j - mt_rv (mt_s z x) i j * mt_gv z x j| ≤ mt_q 2 * |mt_gv z x j|
  rw [← sub_mul, abs_mul]
  --> ⊢ |R j - mt_rv (mt_s z x) i j| * |mt_gv z x j| ≤ mt_q 2 * |mt_gv z x j|
  exact mul_le_mul_of_nonneg_right (h j hj) (abs_nonneg _)
section
variable (hm : MT.Facts)
include hm
theorem pq_S {i} (hi : i < mt_m) : pq i ∈ prs nS := mem_prs.2 ⟨(hm.1 i hi).1, (hm.1 i hi).2.1⟩
theorem pq_M (h : Bas.Facts) {i} (hi : i < mt_m) : pq i ∈ prs nM :=
  mem_prs.2 ⟨(hm.1 i hi).1, (hm.1 i hi).2.1.trans_le h.1.2.2⟩
theorem pq_sum (f : ℕ × ℕ → ℝ) : ∑ p ∈ prs nS, f p = ∑ i ∈ range mt_m, f (pq i) := by
  symm
  --> ⊢ ∑ i ∈ range mt_m, f (pq i) = ∑ p ∈ prs nS, f p
  refine sum_nbij' pq (fun p => mt_tri p.1 p.2) (fun i hi => pq_S hm (mem_range.1 hi)) (fun p hp => ?_)
    (fun i hi => (hm.1 i (mem_range.1 hi)).2.2) (fun p hp => ?_) (fun _ _ => rfl)
  --> p : ℕ × ℕ;  hp : p ∈ prs nS  ⊢ mt_tri p.1 p.2 ∈ range mt_m
  · have := mem_prs.1 hp; /-> this : p.1 < p.2 ∧ p.2 < nS -/ exact mem_range.2 (hm.2.1 _ this.2 _ this.1).1
  --> p : ℕ × ℕ;  hp : p ∈ prs nS  ⊢ pq (mt_tri p.1 p.2) = p
  · have := mem_prs.1 hp; have := hm.2.1 _ this.2 _ this.1; /-> this✝ : p.1 < p.2 ∧ p.2 < nS;  this : mt_tri p.1 p.2 < mt_m ∧ mt_pa (mt_tri p.1 p.2) = p.1 ∧ mt_pb (mt_tri p.1 p.2) = p.2 -/ exact Prod.ext this.2.1 this.2.2
theorem lq_M {s j} (hs : s < 2) (hj : j < mt_np s) : lq s j ∈ prs nM :=
  mem_prs.2 ⟨(hm.2.2.1 s hs j hj).1, (hm.2.2.1 s hs j hj).2.1⟩
theorem gM_sum (h : Bas.Facts) (z x) (F : ℕ × ℕ → ℝ) :
    ∑ q ∈ prs nL, F q * mt_gM z x q.1 q.2 = ∑ j ∈ range (mt_np (mt_s z x)), F (lq (mt_s z x) j) * mt_gv z x j := by
  have k := hm.2.2.1 _ (mts_lt z x)
  --> k : ∀ j < mt_np (mt_s z x), mt_la (mt_s z x) j < mt_lb (mt_s z x) j ∧ mt_lb (mt_s z x) j < nM ∧ mt_ix (mt_la (mt_s z x) j) (mt_lb (mt_s z x) j) = j
  symm
  --> ⊢ ∑ j ∈ range (mt_np (mt_s z x)), F (lq (mt_s z x) j) * mt_gv z x j = ∑ q ∈ prs nL, F q * mt_gM z x q.1 q.2
  refine sum_of_injOn (lq (mt_s z x)) ?_ ?_ ?_ ?_
  --> ⊢ Set.InjOn (lq (mt_s z x)) ↑(range (mt_np (mt_s z x)))
  · intro i hi j hj e
    --> i : ℕ;  hi : i ∈ ↑(range (mt_np (mt_s z x)));  j : ℕ;  hj : j ∈ ↑(range (mt_np (mt_s z x)))
    --> e : lq (mt_s z x) i = lq (mt_s z x) j  ⊢ i = j
    have a := (k i (by simpa using hi)).2.2
    --> a : mt_ix (mt_la (mt_s z x) i) (mt_lb (mt_s z x) i) = i
    have b := (k j (by simpa using hj)).2.2
    --> b : mt_ix (mt_la (mt_s z x) j) (mt_lb (mt_s z x) j) = j
    simp only [lq, Prod.mk.injEq] at e
    --> e : mt_la (mt_s z x) i = mt_la (mt_s z x) j ∧ mt_lb (mt_s z x) i = mt_lb (mt_s z x) j
    rw [e.1, e.2] at a; /-> a : mt_ix (mt_la (mt_s z x) j) (mt_lb (mt_s z x) j) = i -/ omega
  --> ⊢ Set.MapsTo (lq (mt_s z x)) ↑(range (mt_np (mt_s z x))) ↑(prs nL)
  · intro j hj
    --> j : ℕ;  hj : j ∈ ↑(range (mt_np (mt_s z x)))  ⊢ lq (mt_s z x) j ∈ ↑(prs nL)
    have := k j (by simpa using hj)
    --> this : mt_la (mt_s z x) j < mt_lb (mt_s z x) j ∧ mt_lb (mt_s z x) j < nM ∧ mt_ix (mt_la (mt_s z x) j) (mt_lb (mt_s z x) j) = j
    exact mem_coe.2 (mem_prs.2 ⟨this.1, this.2.1.trans_le h.1.2.1⟩)
  --> ⊢ ∀ i ∈ prs nL, i ∉ lq (mt_s z x) '' ↑(range (mt_np (mt_s z x))) → F i * mt_gM z x i.1 i.2 = 0
  · intro q _ hq
    --> q : ℕ × ℕ;  a✝ : q ∈ prs nL;  hq : q ∉ lq (mt_s z x) '' ↑(range (mt_np (mt_s z x)))
    --> ⊢ F q * mt_gM z x q.1 q.2 = 0
    rw [mt_gM, if_neg, mul_zero]
    --> ⊢ ¬(q.1 < q.2 ∧ q.2 < nM ∧ mt_ix q.1 q.2 < mt_np (mt_s z x) ∧ mt_la (mt_s z x) (mt_ix q.1 q.2) = q.1 ∧ mt_lb (mt_s z x) (mt_ix q.1 q.2) = q.2)
    intro c
    --> c : q.1 < q.2 ∧ q.2 < nM ∧ mt_ix q.1 q.2 < mt_np (mt_s z x) ∧ mt_la (mt_s z x) (mt_ix q.1 q.2) = q.1 ∧ mt_lb (mt_s z x) (mt_ix q.1 q.2) = q.2
    --> ⊢ False
    exact hq ⟨mt_ix q.1 q.2, by simpa using c.2.2.1, Prod.ext c.2.2.2.1 c.2.2.2.2⟩
  --> ⊢ ∀ i ∈ range (mt_np (mt_s z x)), F (lq (mt_s z x) i) * mt_gv z x i = F (lq (mt_s z x) i) * mt_gM z x (lq (mt_s z x) i).1 (lq (mt_s z x) i).2
  · intro j hj
    --> j : ℕ;  hj : j ∈ range (mt_np (mt_s z x))
    --> ⊢ F (lq (mt_s z x) j) * mt_gv z x j = F (lq (mt_s z x) j) * mt_gM z x (lq (mt_s z x) j).1 (lq (mt_s z x) j).2
    have hj := mem_range.1 hj
    --> hj : j < mt_np (mt_s z x)
    obtain ⟨a, b, c⟩ := k j hj
    --> a : mt_la (mt_s z x) j < mt_lb (mt_s z x) j;  b : mt_lb (mt_s z x) j < nM
    --> c : mt_ix (mt_la (mt_s z x) j) (mt_lb (mt_s z x) j) = j
    simp only [lq, mt_gM, a, b, c, hj, and_self, if_true]
theorem OK_MT (h : Bas.Facts) (he : Eri.Facts) (z x) {c d} (cd : c < d) :
    OKp mt_m pq (fun p => mt_gM z x p.1 p.2) (fun i => psi z c d (pq i).1 (pq i).2) (mt_aM z c d x) := by
  have hs := mts_lt z x
  --> hs : mt_s z x < 2
  refine OK_M _ _ h ?_
  --> ⊢ (bil (prs nL) (RM fo rr) (fun p => mt_gM z x p.1 p.2) fun p => mt_gM z x p.1 p.2) + 100 / 3 * ∑ i ∈ range mt_m, (∑ q ∈ prs nL, RM fo rr (pq i) q * mt_gM z x q.1 q.2 - psi z c d (pq i).1 (pq i).2) ^ 2 ≤ mt_aM z c d x
  unfold mt_aM
  --> ⊢ … ≤ (∑ j ∈ range (mt_np (mt_s z x)), if mt_gt z x j = 4194304 then 0 else mt_gv z x j * mt_dot z x (mt_m + j)) + mt_g1 z x * (mt_q 2 * mt_g1 z x) + 100 / 3 * ∑ i ∈ range mt_m, (|mt_dot z x i - mt_pp z c d (mt_pa i) (mt_pb i)| + mt_q 2 * mt_g1 z x) ^ 2
  refine add_le_add ?_ (mul_le_mul_of_nonneg_left (rle fun i hi => ?_) (by norm_num))
  --> ⊢ (bil (prs nL) (RM fo rr) (fun p => mt_gM z x p.1 p.2) fun p => mt_gM z x p.1 p.2) ≤ (∑ j ∈ range (mt_np (mt_s z x)), if mt_gt z x j = 4194304 then 0 else mt_gv z x j * mt_dot z x (mt_m + j)) + mt_g1 z x * (mt_q 2 * mt_g1 z x)
  · have e : bil (prs nL) (RM fo rr) (fun p => mt_gM z x p.1 p.2) (fun p => mt_gM z x p.1 p.2) =
        ∑ p ∈ prs nL, (∑ q ∈ prs nL, RM fo rr p q * mt_gM z x q.1 q.2) * mt_gM z x p.1 p.2 := by
      simp only [bil, sum_mul]
      --> ⊢ ∑ x_1 ∈ prs nL, ∑ x_2 ∈ prs nL, mt_gM z x x_1.1 x_1.2 * RM fo rr x_1 x_2 * mt_gM z x x_2.1 x_2.2 = ∑ x_1 ∈ prs nL, ∑ i ∈ prs nL, RM fo rr x_1 i * mt_gM z x i.1 i.2 * mt_gM z x x_1.1 x_1.2
      exact sum_congr rfl fun p _ => sum_congr rfl fun q _ => by ring
    rw [e, gM_sum hm h]
    --> ⊢ ∑ j ∈ range (mt_np (mt_s z x)), (∑ q ∈ prs nL, RM fo rr (lq (mt_s z x) j) q * mt_gM z x q.1 q.2) * mt_gv z x j ≤ …
    nth_rewrite 1 [mt_g1]
    --> ⊢ … ≤ … + (∑ j ∈ range (mt_np (mt_s z x)), |mt_gv z x j|) * (mt_q 2 * mt_g1 z x)
    rw [sum_mul, ← sum_add_distrib]
    --> ⊢ … ≤ ∑ x_1 ∈ range (mt_np (mt_s z x)), ((if mt_gt z x x_1 = 4194304 then 0 else mt_gv z x x_1 * mt_dot z x (mt_m + x_1)) + |mt_gv z x x_1| * (mt_q 2 * mt_g1 z x))
    refine rle fun i hi => ?_
    --> i : ℕ;  hi : i < mt_np (mt_s z x)
    --> ⊢ (∑ q ∈ prs nL, RM fo rr (lq (mt_s z x) i) q * mt_gM z x q.1 q.2) * mt_gv z x i ≤ (if mt_gt z x i = 4194304 then 0 else mt_gv z x i * mt_dot z x (mt_m + i)) + |mt_gv z x i| * (mt_q 2 * mt_g1 z x)
    rw [gM_sum hm h]
    --> ⊢ (∑ j ∈ range (mt_np (mt_s z x)), RM fo rr (lq (mt_s z x) i) (lq (mt_s z x) j) * mt_gv z x j) * mt_gv z x i ≤ …
    have iP : i < mt_nP := by
      unfold mt_nP; generalize mt_s z x = s at hs hi; /-> s : ℕ;  hs : s < 2;  hi : i < mt_np s  ⊢ i < max (mt_np 0) (mt_np 1) -/ interval_cases s <;> omega
    have k := dot_err (z := z) (x := x) (i := mt_m + i) (R := fun j => RM fo rr (lq (mt_s z x) i) (lq (mt_s z x) j)) fun j hj => by
      --> j : ℕ;  hj : j < mt_np (mt_s z x)
      --> ⊢ |RM fo rr (lq (mt_s z x) i) (lq (mt_s z x) j) - mt_rv (mt_s z x) (mt_m + i) j| ≤ mt_q 2
      rw [RM_eq he (lq_M hm hs hi) (lq_M hm hs hj)]
      --> ⊢ |er_R (lq (mt_s z x) i).1 (lq (mt_s z x) i).2 (lq (mt_s z x) j).1 (lq (mt_s z x) j).2 - mt_rv (mt_s z x) (mt_m + i) j| ≤ mt_q 2
      exact (hm.2.2.2.2.1 i iP _ hs).resolve_left (by omega) j hj
    --> k : |∑ j ∈ range (mt_np (mt_s z x)), RM fo rr (lq (mt_s z x) i) (lq (mt_s z x) j) * mt_gv z x j - mt_dot z x (mt_m + i)| ≤ mt_q 2 * mt_g1 z x
    have k2 := (le_abs_self _).trans ((abs_mul _ _).le.trans (mul_le_mul_of_nonneg_left k (abs_nonneg (mt_gv z x i))))
    --> k2 : mt_gv z x i * (∑ j ∈ range (mt_np (mt_s z x)), RM fo rr (lq (mt_s z x) i) (lq (mt_s z x) j) * mt_gv z x j - mt_dot z x (mt_m + i)) ≤ |mt_gv z x i| * (mt_q 2 * mt_g1 z x)
    split_ifs with h0
    --> h0 : mt_gt z x i = 4194304
    --> ⊢ (∑ j ∈ range (mt_np (mt_s z x)), RM fo rr (lq (mt_s z x) i) (lq (mt_s z x) j) * mt_gv z x j) * mt_gv z x i ≤ 0 + |mt_gv z x i| * (mt_q 2 * mt_g1 z x)
    · have : mt_gv z x i = 0 := by rw [mt_gv, h0]; /-> ⊢ (↑4194304 - 4194304) * mt_q z = 0 -/ norm_num
      rw [this]; /-> ⊢ … * 0 ≤ 0 + |0| * (mt_q 2 * mt_g1 z x) -/ simp
    --> h0 : ¬mt_gt z x i = 4194304  ⊢ … ≤ mt_gv z x i * mt_dot z x (mt_m + i) + …
    · linarith
  --> i : ℕ;  hi : i < mt_m
  --> ⊢ (∑ q ∈ prs nL, RM fo rr (pq i) q * mt_gM z x q.1 q.2 - psi z c d (pq i).1 (pq i).2) ^ 2 ≤ (|mt_dot z x i - mt_pp z c d (mt_pa i) (mt_pb i)| + mt_q 2 * mt_g1 z x) ^ 2
  · rw [gM_sum hm h, psi_pp z cd, ← sq_abs]
    --> ⊢ |∑ j ∈ range (mt_np (mt_s z x)), RM fo rr (pq i) (lq (mt_s z x) j) * mt_gv z x j - psi z c d (pq i).1 (pq i).2| ^ 2 ≤ (|mt_dot z x i - psi z c d (mt_pa i) (mt_pb i)| + mt_q 2 * mt_g1 z x) ^ 2
    have k := dot_err (z := z) (x := x) (i := i) (R := fun j => RM fo rr (pq i) (lq (mt_s z x) j)) fun j hj => by
      --> j : ℕ;  hj : j < mt_np (mt_s z x)
      --> ⊢ |RM fo rr (pq i) (lq (mt_s z x) j) - mt_rv (mt_s z x) i j| ≤ mt_q 2
      rw [RM_eq he (pq_M hm h hi) (lq_M hm hs hj)]
      --> ⊢ |er_R (pq i).1 (pq i).2 (lq (mt_s z x) j).1 (lq (mt_s z x) j).2 - mt_rv (mt_s z x) i j| ≤ mt_q 2
      exact hm.2.2.2.1 i hi _ hs j hj
    --> k : |∑ j ∈ range (mt_np (mt_s z x)), RM fo rr (pq i) (lq (mt_s z x) j) * mt_gv z x j - mt_dot z x i| ≤ mt_q 2 * mt_g1 z x
    refine pow_le_pow_left₀ (abs_nonneg _) ((abs_sub_le _ (mt_dot z x i) _).trans ?_) 2
    --> ⊢ |… - mt_dot z x i| + |mt_dot z x i - psi z c d (pq i).1 (pq i).2| ≤ … + mt_q 2 * mt_g1 z x
    rw [add_comm]
    --> ⊢ … + |∑ j ∈ range (mt_np (mt_s z x)), RM fo rr (pq i) (lq (mt_s z x) j) * mt_gv z x j - mt_dot z x i| ≤ …
    exact add_le_add le_rfl k
theorem OK_all (h : Bas.Facts) (he : Eri.Facts) (hl : LT.Facts) (z) {c d} (cd : c < d) :
    OKp mt_m pq (fun p => mt_g z c d p.1 p.2) (fun i => psi z c d (pq i).1 (pq i).2) (mt_al c d z) := by
  unfold mt_al mt_g
  --> ⊢ OKp mt_m pq (fun p => if z = 0 ∧ d < 4 then lt_g (mt_tri c d) p.2 p.1 else mt_gM z (mt_tri c d) p.1 p.2) … (if c < d then if z = 0 ∧ d < 4 then mt_aL c d (mt_tri c d) else mt_aM z c d (mt_tri c d) else 0)
  rw [if_pos cd]
  --> ⊢ OKp mt_m pq … … (if z = 0 ∧ d < 4 then mt_aL c d (mt_tri c d) else mt_aM z c d (mt_tri c d))
  by_cases k : z = 0 ∧ d < 4
  --> k : z = 0 ∧ d < 4
  · simp only [if_pos k]
    --> ⊢ OKp mt_m pq (fun p => lt_g (mt_tri c d) p.2 p.1) … (mt_aL c d (mt_tri c d))
    have := OK_LT hl (tri_lt cd k.2) h mt_m pq (fun i hi => pq_M hm h hi) (fun i => psi z c d (pq i).1 (pq i).2)
    --> this : OKp mt_m pq (fun p => lt_g (mt_tri c d) p.2 p.1) (fun i => psi z c d (pq i).1 (pq i).2) (lt_al (mt_tri c d) + 100 / 3 * ∑ i ∈ range mt_m, (lt_P0 (mt_tri c d) (pq i).1 (pq i).2 + ∑ p ∈ prs nM, RM fo rr (pq i) p * lt_P1 p.1 p.2 (mt_tri c d) - psi z c d (pq i).1 (pq i).2) ^ 2)
    convert this using 1
    --> ⊢ mt_aL c d (mt_tri c d) = lt_al (mt_tri c d) + 100 / 3 * ∑ i ∈ range mt_m, (lt_P0 (mt_tri c d) (pq i).1 (pq i).2 + ∑ p ∈ prs nM, RM fo rr (pq i) p * lt_P1 p.1 p.2 (mt_tri c d) - psi z c d (pq i).1 (pq i).2) ^ 2
    unfold mt_aL
    --> ⊢ lt_al (mt_tri c d) + 100 / 3 * ∑ i ∈ range mt_m, (lt_P0 (mt_tri c d) (mt_pa i) (mt_pb i) + ∑ b ∈ range nM, ∑ a ∈ range b, er_R (mt_pa i) (mt_pb i) a b * lt_P1 a b (mt_tri c d) - mt_pp 0 c d (mt_pa i) (mt_pb i)) ^ 2 = …
    congr 2
    --> ⊢ ∑ i ∈ range mt_m, (lt_P0 (mt_tri c d) (mt_pa i) (mt_pb i) + ∑ b ∈ range nM, ∑ a ∈ range b, er_R (mt_pa i) (mt_pb i) a b * lt_P1 a b (mt_tri c d) - mt_pp 0 c d (mt_pa i) (mt_pb i)) ^ 2 = ∑ i ∈ range mt_m, (lt_P0 (mt_tri c d) (pq i).1 (pq i).2 + ∑ p ∈ prs nM, RM fo rr (pq i) p * lt_P1 p.1 p.2 (mt_tri c d) - psi z c d (pq i).1 (pq i).2) ^ 2
    refine rcongr fun i hi => ?_
    --> i : ℕ;  hi : i < mt_m
    --> ⊢ (lt_P0 (mt_tri c d) (mt_pa i) (mt_pb i) + ∑ b ∈ range nM, ∑ a ∈ range b, er_R (mt_pa i) (mt_pb i) a b * lt_P1 a b (mt_tri c d) - mt_pp 0 c d (mt_pa i) (mt_pb i)) ^ 2 = (lt_P0 (mt_tri c d) (pq i).1 (pq i).2 + ∑ p ∈ prs nM, RM fo rr (pq i) p * lt_P1 p.1 p.2 (mt_tri c d) - psi z c d (pq i).1 (pq i).2) ^ 2
    rw [psi_pp 0 cd, k.1, sum_congr rfl fun p hp => congrArg (· * lt_P1 p.1 p.2 (mt_tri c d)) (RM_eq he (pq_M hm h hi) hp), sum_prs]
    --> ⊢ (… - psi 0 c d (mt_pa i) (mt_pb i)) ^ 2 = ((… + S2 nM fun i_1 j => er_R (pq i).1 (pq i).2 (i_1, j).1 (i_1, j).2 * lt_P1 (i_1, j).1 (i_1, j).2 (mt_tri c d)) - psi 0 c d (pq i).1 (pq i).2) ^ 2
    rfl
  --> k : ¬(z = 0 ∧ d < 4)
  · simp only [if_neg k]
    --> ⊢ OKp mt_m pq (fun p => mt_gM z (mt_tri c d) p.1 p.2) … (mt_aM z c d (mt_tri c d))
    exact OK_MT hm h he z _ cd
end
end
end LB
end

-- Module Low
def Low.Facts : Prop :=
  (Numerics.psd Numerics.«mt_m» fun «i» «j» : ℕ => ((Numerics.«fi_X» «i» «j») - (if («i» = «j») then ((1 : ℝ) / (100 : ℝ)) else (0 : ℝ)))) ∧
  (Numerics.psd ((Numerics.«nS» * Numerics.«nS») + (1 : ℕ)) fun «i» «j» : ℕ => (Numerics.«fi_XG» «i» «j»)) ∧
  (Numerics.psd … (the rest restates the numerics in Lean)
section
namespace LB
set_option maxHeartbeats 200000
open Finset QM Numerics
open scoped RealInnerProductSpace
noncomputable section
def XX (i j : ℕ) : ℝ := RM fo rr (pq i) (pq j) + Xi pq i j
theorem XX_comm (i j) : XX i j = XX j i := by
  unfold XX Xi Om
  --> ⊢ RM fo rr (pq i) (pq j) + ((if i = j then 3 / 100 else 0) + 16 * (RM fo r2 (pq i) (pq j) - ∑ p ∈ prs nM, RM fo rr (pq i) p * RM fo rr (pq j) p)) = RM fo rr (pq j) (pq i) + ((if j = i then 3 / 100 else 0) + 16 * (RM fo r2 (pq j) (pq i) - ∑ p ∈ prs nM, RM fo rr (pq j) p * RM fo rr (pq i) p))
  rw [RM_comm fo rr (pq i) (pq j), RM_comm fo r2 (pq i) (pq j)]
  --> ⊢ RM fo rr (pq j) (pq i) + ((if i = j then 3 / 100 else 0) + 16 * (RM fo r2 (pq j) (pq i) - …)) = …
  simp only [eq_comm (a := i), mul_comm (RM fo rr (pq i) _)]
theorem PSD_congr {n : ℕ} {A B : ℕ → ℕ → ℝ} (h : PSD (range n) A) (e : ∀ i < n, ∀ j < n, A i j = B i j) : PSD (range n) B :=
  fun x => (h x).trans_eq (rcongr fun i hi => rcongr fun j hj => by rw [e i hi j hj])
theorem Tf_all (z i j l) {p} (hp : p < nL) : ∑ k ∈ range nL, ob_ka k * fi_f z i j l k * TT k p = fi_Tf z i j l p := by
  unfold fi_f fi_Tf
  --> ⊢ ∑ k ∈ range nL, (ob_ka k * if z = 0 ∧ j < 4 then lt_f (mt_tri i j) l k else 0) * TT k p = if z = 0 ∧ j < 4 then fi_Tt (mt_tri i j) l p else 0
  split_ifs
  --> h✝ : z = 0 ∧ j < 4
  --> ⊢ ∑ x ∈ range nL, ob_ka x * lt_f (mt_tri i j) l x * TT x p = fi_Tt (mt_tri i j) l p
  · exact Tf_eq _ l hp
  --> h✝ : ¬(z = 0 ∧ j < 4)  ⊢ ∑ x ∈ range nL, ob_ka x * 0 * TT x p = 0
  · simp
theorem GG_all (z c d) {a b} (ha : a < nL) (hb : b < nL) :
    GG nM (mt_g z) (fun i j l p => ∑ k ∈ range nL, ob_ka k * fi_f z i j l k * TT k p) c d a b = fi_GG z c d a b := by
  simp only [GG, fi_GG, Tf_all z _ _ _ ha, Tf_all z _ _ _ hb]
theorem GG_zero (z c a) {d b} (hd : 4 ≤ d) (hb : nM ≤ d ∨ nM ≤ b) : fi_GG z c d a b = 0 := by
  have k : ¬(z = 0 ∧ d < 4) := by omega
  simp only [fi_GG, fi_Tf, mt_g, if_neg k, ite_self, sub_self, add_zero]
  --> ⊢ (if d < nM then mt_gM z (mt_tri c d) a b else 0) = 0
  split_ifs
  --> h✝ : d < nM  ⊢ mt_gM z (mt_tri c d) a b = 0
  · rw [mt_gM, if_neg (by omega)]
  --> h✝ : ¬d < nM  ⊢ 0 = 0
  · rfl
theorem chk_all (h : Bas.Facts) {z} (H : 0 ≤ fi_slack z) :
    ∑ s ∈ prs nM, mt_al s.1 s.2 z + S3 nL (fun i j l => ∑ k ∈ range nL, ob_ka k * fi_f z i j l k ^ 2) ≤ S4 nL fun i j k l =>
      Term (if l < nM then FS.Hv fi_e ob_K nM (psi z) i j k l else 0) (if l < nM then psi z i j k l else 0)
        (Amap (GG nM (mt_g z) fun i j l p => ∑ k ∈ range nL, ob_ka k * fi_f z i j l k * TT k p) i j k l) (DD fi_d0 lt_kp i j k l) := by
  unfold fi_slack at H
  --> H : 0 ≤ ∑ l ∈ range nL, ∑ k ∈ range l, fi_T k l z - (∑ d ∈ range nM, ∑ c ∈ range d, mt_al c d z + ∑ l ∈ range nL, fi_F l z)
  refine le_of_eq_of_le ?_ ((sub_nonneg.1 H).trans_eq ?_)
  --> ⊢ … = ∑ d ∈ range nM, ∑ c ∈ range d, mt_al c d z + ∑ l ∈ range nL, fi_F l z
  · refine congrArg₂ _ (sum_prs _ _) (rcongr fun l _ => ?_)
    --> l : ℕ;  x✝ : l < nL
    --> ⊢ ∑ j ∈ range l, ∑ i ∈ range j, (fun i j l => ∑ k ∈ range nL, ob_ka k * fi_f z i j l k ^ 2) i j l = fi_F l z
    refine rcut (min_le_left l 4) fun j a b => ?_
    --> j : ℕ;  a : min l 4 ≤ j;  b : j < l
    --> ⊢ ∑ i ∈ range j, (fun i j l => ∑ k ∈ range nL, ob_ka k * fi_f z i j l k ^ 2) i j l = 0
    have k : ¬(z = 0 ∧ j < 4) := by omega
    simp [fi_f, k]
  --> ⊢ ∑ l ∈ range nL, ∑ k ∈ range l, fi_T k l z = …
  · refine rcongr fun l hl => rcongr fun k hk => ?_
    --> l : ℕ;  hl : l < nL;  k : ℕ;  hk : k < l
    --> ⊢ fi_T k l z = ∑ j ∈ range k, ∑ i ∈ range j, (fun i j k l => …) i j k l
    rw [fi_T, if_pos hk]
    --> ⊢ ∑ j ∈ range (if l < nM then k else min k 4), ∑ i ∈ range j, fi_Term (if l < nM then fi_Hv z i j k l else 0) (if l < nM then mt_u z i j k l else 0) (fi_A z i j k l) (fi_DD i j k l) = …
    refine (rcut (n := k) (by split_ifs <;> omega) fun j a b => ?_).symm.trans (rcongr fun j hj => rcongr fun i hi => ?_)
    --> j : ℕ;  a : (if l < nM then k else min k 4) ≤ j;  b : j < k
    --> ⊢ ∑ i ∈ range j, fi_Term (if l < nM then fi_Hv z i j k l else 0) (if l < nM then mt_u z i j k l else 0) (fi_A z i j k l) (fi_DD i j k l) = 0
    · have lM : ¬ l < nM := by intro c; rw [if_pos c] at a; /-> a : k ≤ j;  c : l < nM  ⊢ False -/ omega
      rw [if_neg lM] at a
      --> a : min k 4 ≤ j
      refine sum_eq_zero fun i _ => ?_
      --> i : ℕ;  x✝ : i ∈ range j
      simp (disch := omega) only [if_neg lM, fi_A, GG_zero]
      --> ⊢ fi_Term 0 0 (0 + 0 - 0 - 0 + 0 + 0) (fi_DD i j k l) = 0
      simp [fi_Term]
    --> j : ℕ;  hj : j < k;  i : ℕ;  hi : i < j
    --> ⊢ fi_Term (if l < nM then fi_Hv z i j k l else 0) (if l < nM then mt_u z i j k l else 0) (fi_A z i j k l) (fi_DD i j k l) = (fun i j k l => Term (if l < nM then FS.Hv fi_e ob_K nM (psi z) i j k l else 0) (if l < nM then psi z i j k l else 0) (Amap (GG nM (mt_g z) fun i j l p => ∑ k ∈ range nL, ob_ka k * fi_f z i j l k * TT k p) i j k l) (DD fi_d0 lt_kp i j k l)) i j k l
    · have e1 : fi_Hv z i j k l = FS.Hv fi_e ob_K nM (psi z) i j k l := by
        simp (disch := omega) only [fi_Hv, FS.Hv, psi_u, psi_in]
      have e2 : fi_DD i j k l = DD fi_d0 lt_kp i j k l := by
        unfold fi_DD DD; /-> ⊢ fi_d0 + lt_kp i + lt_kp j + lt_kp k + lt_kp l + ↑(if k = 2 ∧ l ≤ 4 then 100 else 0) = fi_d0 + lt_kp i + lt_kp j + lt_kp k + lt_kp l + if k = 2 ∧ l ≤ 4 then 100 else 0 -/ split_ifs <;> norm_num
      rw [e1, e2, psi_u z hi hj hk]
      --> ⊢ fi_Term … … (fi_A z i j k l) (DD fi_d0 lt_kp i j k l) = (fun i j k l => Term (if l < nM then FS.Hv fi_e ob_K nM (psi z) i j k l else 0) (if l < nM then psi z i j k l else 0) … (DD fi_d0 lt_kp i j k l)) i j k l
      simp (disch := omega) only [Amap, GG_all]
      --> ⊢ … = Term … … (fi_GG z i j k l + fi_GG z k l i j - fi_GG z i k j l - fi_GG z j l i k + fi_GG z i l j k + fi_GG z j k i l) (DD fi_d0 lt_kp i j k l)
      rfl
theorem baz_of {V : Type} [SeminormedAddCommGroup V] [InnerProductSpace ℝ V] {α ι : Type} [DecidableEq α] (S : Finset α) (T : Finset ι) {m : ℕ}
    {σ : ℕ → α} (hσ : ∀ i < m, σ i ∈ S) {R : α → α → ℝ} (hR : ∀ p q, R p q = R q p) {P : α → V} {W : ℝ} (H : ∀ x, BZ S R P x ≤ W)
    (g : ι → α → ℝ) (v : ι → V) (δ : ℕ → V) :
    2 * ∑ s ∈ T, ⟪v s, ∑ p ∈ S, g s p • P p⟫ + 2 * ∑ i ∈ range m, ⟪δ i, P (σ i)⟫ - ∑ s ∈ T, ∑ s' ∈ T, bil S R (g s) (g s') * ⟪v s, v s'⟫ -
      2 * ∑ s ∈ T, ∑ i ∈ range m, (∑ q ∈ S, R (σ i) q * g s q) * ⟪v s, δ i⟫ - ∑ i ∈ range m, ∑ j ∈ range m, R (σ i) (σ j) * ⟪δ i, δ j⟫ ≤ W := by
  obtain ⟨c, hc⟩ : ∃ c : ℕ → α → ℝ, ∀ i < m, ∀ F : α → ℝ, ∑ p ∈ S, c i p * F p = F (σ i) :=
    ⟨fun i p => if p = σ i then 1 else 0, fun i hi F => by simp [hσ i hi]⟩
  have hb : ∀ i < m, ∀ y, bil S R (c i) y = ∑ q ∈ S, R (σ i) q * y q := fun i hi y => by
    --> i : ℕ;  hi : i < m;  y : α → ℝ  ⊢ bil S R (c i) y = ∑ q ∈ S, R (σ i) q * y q
    simp only [bil, mul_assoc, ← mul_sum]; /-> ⊢ ∑ x ∈ S, c i x * ∑ i ∈ S, R x i * y i = ∑ q ∈ S, R (σ i) q * y q -/ exact hc i hi _
  have k := H fun p => ∑ s ∈ T, g s p • v s + ∑ i ∈ range m, c i p • δ i
  --> k : (BZ S R P fun p => ∑ s ∈ T, g s p • v s + ∑ i ∈ range m, c i p • δ i) ≤ W
  simp only [BZ, inner_add_left, inner_add_right, mul_add, sum_add_distrib] at k
  have e0 : ∑ p ∈ S, ∑ q ∈ S, R p q * ⟪∑ s ∈ T, g s p • v s, ∑ i ∈ range m, c i q • δ i⟫ =
      ∑ p ∈ S, ∑ q ∈ S, R p q * ⟪∑ i ∈ range m, c i p • δ i, ∑ s ∈ T, g s q • v s⟫ := by
    rw [sum_comm]; /-> ⊢ ∑ y ∈ S, ∑ x ∈ S, R x y * ⟪∑ s ∈ T, g s x • v s, ∑ i ∈ range m, c i y • δ i⟫ = … -/ exact sum_congr rfl fun p _ => sum_congr rfl fun q _ => by rw [hR, real_inner_comm]
  rw [e0, bil_vec, bil_vec, bil_vec] at k
  --> k : 2 * ∑ x ∈ S, ⟪∑ s ∈ T, g s x • v s, P x⟫ + 2 * ∑ x ∈ S, ⟪∑ i ∈ range m, c i x • δ i, P x⟫ - (∑ i ∈ T, ∑ j ∈ T, bil S R (g i) (g j) * ⟪v i, v j⟫ + ∑ i ∈ range m, ∑ j ∈ T, bil S R (c i) (g j) * ⟪δ i, v j⟫ + (∑ i ∈ range m, ∑ j ∈ T, bil S R (c i) (g j) * ⟪δ i, v j⟫ + ∑ i ∈ range m, ∑ j ∈ range m, bil S R (c i) (c j) * ⟪δ i, δ j⟫)) ≤ W
  have e1 : ∑ p ∈ S, ⟪∑ s ∈ T, g s p • v s, P p⟫ = ∑ s ∈ T, ⟪v s, ∑ p ∈ S, g s p • P p⟫ := by
    simp only [sum_inner, inner_sum, real_inner_smul_left, real_inner_smul_right]; /-> ⊢ ∑ x ∈ S, ∑ x_1 ∈ T, g x_1 x * ⟪v x_1, P x⟫ = ∑ x ∈ T, ∑ x_1 ∈ S, g x x_1 * ⟪v x, P x_1⟫ -/ exact sum_comm
  have e2 : ∑ p ∈ S, ⟪∑ i ∈ range m, c i p • δ i, P p⟫ = ∑ i ∈ range m, ⟪δ i, P (σ i)⟫ := by
    simp only [sum_inner, real_inner_smul_left]; rw [sum_comm]; /-> ⊢ ∑ y ∈ range m, ∑ x ∈ S, c y x * ⟪δ y, P x⟫ = ∑ i ∈ range m, ⟪δ i, P (σ i)⟫ -/ exact rcongr fun i hi => hc i hi _
  have e3 : ∑ i ∈ range m, ∑ s ∈ T, bil S R (c i) (g s) * ⟪δ i, v s⟫ = ∑ s ∈ T, ∑ i ∈ range m, (∑ q ∈ S, R (σ i) q * g s q) * ⟪v s, δ i⟫ := by
    rw [sum_comm]; /-> ⊢ ∑ y ∈ T, ∑ x ∈ range m, bil S R (c x) (g y) * ⟪δ x, v y⟫ = … -/ exact sum_congr rfl fun s _ => rcongr fun i hi => by rw [hb i hi, real_inner_comm]
  have e4 : ∑ i ∈ range m, ∑ j ∈ range m, bil S R (c i) (c j) * ⟪δ i, δ j⟫ = ∑ i ∈ range m, ∑ j ∈ range m, R (σ i) (σ j) * ⟪δ i, δ j⟫ :=
    rcongr fun i hi => rcongr fun j hj => by
      --> i : ℕ;  hi : i < m;  j : ℕ;  hj : j < m
      --> ⊢ bil S R (c i) (c j) * ⟪δ i, δ j⟫ = R (σ i) (σ j) * ⟪δ i, δ j⟫
      rw [hb i hi]; simp only [mul_comm _ (c j _)]; /-> ⊢ (∑ x ∈ S, c j x * R (σ i) x) * ⟪δ i, δ j⟫ = R (σ i) (σ j) * ⟪δ i, δ j⟫ -/ rw [hc j hj]
  linarith
section
variable (h : Bas.Facts) (he : Eri.Facts) (hm : MT.Facts)
include h he hm
theorem X0_eq {i j} (hi : i < mt_m) (hj : j < mt_m) (ij : i ≤ j) : fi_X0 i j = XX i j := by
  have a := pq_M hm h hi
  --> a : pq i ∈ prs nM
  have b := pq_M hm h hj
  --> b : pq j ∈ prs nM
  have z : ∀ i < mt_m, ∀ b < nM, ∀ a < b, fi_p (mt_pa i) (mt_pb i) ≠ fi_p a b → fi_r i b a = 0 := fun i hi b hb a ha c => by
    --> hi✝ : i✝ < mt_m;  ij : i✝ ≤ j;  a✝ : pq i✝ ∈ prs nM;  b : ℕ;  hb : b < nM;  a : ℕ;  ha : a < b
    --> c : fi_p (mt_pa i) (mt_pb i) ≠ fi_p a b  ⊢ fi_r i b a = 0
    have := mem_prs.1 (pq_M hm h hi)
    --> this : (pq i).1 < (pq i).2 ∧ (pq i).2 < nM
    rw [fi_r, if_pos ha]
    --> ⊢ er_R (mt_pa i) (mt_pb i) a b = 0
    exact R_par he (this.1.trans this.2) this.2 (ha.trans hb) hb c
  have e : ∑ p ∈ prs nM, RM fo rr (pq i) p * RM fo rr (pq j) p = fi_rr i j (fi_p (mt_pa i) (mt_pb i)) := by
    trans ∑ b ∈ range nM, ∑ a ∈ range b, fi_r i b a * fi_r j b a
    --> ⊢ ∑ p ∈ prs nM, RM fo rr (pq i) p * RM fo rr (pq j) p = ∑ b ∈ range nM, ∑ a ∈ range b, fi_r i b a * fi_r j b a
    · rw [sum_prs]
      --> ⊢ (S2 nM fun i_1 j_1 => RM fo rr (pq i) (i_1, j_1) * RM fo rr (pq j) (i_1, j_1)) = …
      refine rcongr fun d hd => rcongr fun c hc => ?_
      --> d : ℕ;  hd : d < nM;  c : ℕ;  hc : c < d
      --> ⊢ (fun i_1 j_1 => RM fo rr (pq i) (i_1, j_1) * RM fo rr (pq j) (i_1, j_1)) c d = fi_r i d c * fi_r j d c
      have : (c, d) ∈ prs nM := mem_prs.2 ⟨hc, hd⟩
      simp only [RM_eq he a this, RM_eq he b this, fi_r, if_pos hc]; /-> ⊢ er_R (pq i).1 (pq i).2 c d * er_R (pq j).1 (pq j).2 c d = er_R (mt_pa i) (mt_pb i) c d * er_R (mt_pa j) (mt_pb j) c d -/ rfl
    --> ⊢ ∑ b ∈ range nM, ∑ a ∈ range b, fi_r i b a * fi_r j b a = fi_rr i j (fi_p (mt_pa i) (mt_pb i))
    unfold fi_rr
    --> ⊢ … = if fi_p (mt_pa i) (mt_pb i) = fi_p (mt_pa j) (mt_pb j) then ∑ b ∈ range nM, ∑ a ∈ range b, if fi_p (mt_pa i) (mt_pb i) = fi_p a b then fi_r i b a * fi_r j b a else 0 else 0
    by_cases k : fi_p (mt_pa i) (mt_pb i) = fi_p (mt_pa j) (mt_pb j)
    --> k : fi_p (mt_pa i) (mt_pb i) = fi_p (mt_pa j) (mt_pb j)
    · rw [if_pos k]
      --> ⊢ ∑ b ∈ range nM, ∑ a ∈ range b, fi_r i b a * fi_r j b a = ∑ b ∈ range nM, ∑ a ∈ range b, if fi_p (mt_pa i) (mt_pb i) = fi_p a b then fi_r i b a * fi_r j b a else 0
      refine rcongr fun d hd => rcongr fun c hc => ?_
      --> d : ℕ;  hd : d < nM;  c : ℕ;  hc : c < d
      --> ⊢ fi_r i d c * fi_r j d c = if fi_p (mt_pa i) (mt_pb i) = fi_p c d then fi_r i d c * fi_r j d c else 0
      split_ifs with k2
      --> k2 : fi_p (mt_pa i) (mt_pb i) = fi_p c d  ⊢ fi_r i d c * fi_r j d c = fi_r i d c * fi_r j d c
      · rfl
      --> k2 : ¬fi_p (mt_pa i) (mt_pb i) = fi_p c d  ⊢ fi_r i d c * fi_r j d c = 0
      · rw [z i hi d hd c hc k2, zero_mul]
    --> k : ¬fi_p (mt_pa i) (mt_pb i) = fi_p (mt_pa j) (mt_pb j)
    · rw [if_neg k]
      --> ⊢ ∑ b ∈ range nM, ∑ a ∈ range b, fi_r i b a * fi_r j b a = 0
      refine sum_eq_zero fun d hd => sum_eq_zero fun c hc => ?_
      --> d : ℕ;  hd : d ∈ range nM;  c : ℕ;  hc : c ∈ range d  ⊢ fi_r i d c * fi_r j d c = 0
      rw [mem_range] at hd hc
      --> hd : d < nM;  hc : c < d
      by_cases k2 : fi_p (mt_pa i) (mt_pb i) = fi_p c d
      --> k2 : fi_p (mt_pa i) (mt_pb i) = fi_p c d
      · rw [z j hj d hd c hc (by omega), mul_zero]
      --> k2 : ¬fi_p (mt_pa i) (mt_pb i) = fi_p c d
      · rw [z i hi d hd c hc k2, zero_mul]
  rw [fi_X0, if_pos ij, XX, Xi, Om, e, R2_eq, RM_eq he a b]; rfl
theorem X_eq {i j} (hi : i < mt_m) (hj : j < mt_m) : fi_X i j = XX i j := by
  unfold fi_X
  --> ⊢ (if i ≤ j then fi_X0 i j else fi_X0 j i) = XX i j
  split_ifs with k
  --> k : i ≤ j  ⊢ fi_X0 i j = XX i j
  · exact X0_eq h he hm hi hj k
  --> k : ¬i ≤ j  ⊢ fi_X0 j i = XX i j
  · rw [X0_eq h he hm hj hi (by omega), XX_comm]
theorem gap_ok (hf : Low.Facts) {V : Type} [SeminormedAddCommGroup V] [InnerProductSpace ℝ V] (F : FS V) :
    F.Gap fi_e ob_K nM mt_m pq XX fi_d0 lt_kp := by
  obtain ⟨f1, f2, f3, f4, f5, f6, -⟩ := hf
  --> f1 : psd mt_m fun i j => fi_X i j - if i = j then 1 / 100 else 0
  --> f2 : psd (nS * nS + 1) fun i j => fi_XG i j;  f3 : psd nS fun i j => fi_XC i j
  --> f4 : psd mt_m fun i j => fi_R2 i j
  --> f5 : psd nM fun p q => (ob_K p q - if p < nS then if q < nS then fi_O1 p q else 0 else 0) + if p = q then (fi_ta - lt_kp p + if p < 4 then fi_l3 else 0) + if p < 5 then if p = 3 then 0 else fi_l4 else 0 else 0
  --> f6 : fi_d0 + fi_XG (nS * nS) (nS * nS) + 12 * fi_l0 + 3 * fi_l3 + 3 * fi_l4 + 4 * fi_ta ≤ fi_e
  refine F.gap (n := nS) (ε := 1 / 100) (XG := fi_XG) (XC := fi_XC) (l0 := fi_l0) (l3 := fi_l3) (l4 := fi_l4) (τ := fi_ta)
    h.1.2.2 h.1.1 (pq_sum hm) (by norm_num) (fun x => ?_) (abs_nonneg _) (abs_nonneg _) (abs_nonneg _) (abs_nonneg _) f2 f3
    (PSD_congr f4 fun a ha b hb => ?_) f5 f6
  --> x : ℕ → ℝ
  --> ⊢ 1 / 100 * ∑ i ∈ range mt_m, x i ^ 2 ≤ ∑ i ∈ range mt_m, ∑ j ∈ range mt_m, x i * XX i j * x j
  · refine sub_nonneg.1 ((f1 x).trans_eq ?_)
    --> ⊢ ∑ i ∈ range mt_m, ∑ j ∈ range mt_m, x i * (fun i j => fi_X i j - if i = j then 1 / 100 else 0) i j * x j = … - 1 / 100 * ∑ i ∈ range mt_m, x i ^ 2
    rw [mul_sum, ← sum_sub_distrib]
    --> ⊢ … = ∑ x_1 ∈ range mt_m, (∑ j ∈ range mt_m, x x_1 * XX x_1 j * x j - 1 / 100 * x x_1 ^ 2)
    refine rcongr fun i hi => ?_
    --> i : ℕ;  hi : i < mt_m  ⊢ … = ∑ j ∈ range mt_m, x i * XX i j * x j - 1 / 100 * x i ^ 2
    simp only [mul_sub, sub_mul, sum_sub_distrib, mul_ite, ite_mul, mul_zero, zero_mul, sum_ite_eq, mem_range, if_pos hi]
    --> ⊢ ∑ x_1 ∈ range mt_m, x i * fi_X i x_1 * x x_1 - x i * (1 / 100) * x i = …
    exact congrArg₂ _ (rcongr fun j hj => by rw [X_eq h he hm hi hj]) (by ring)
  --> a : ℕ;  ha : a < mt_m;  b : ℕ;  hb : b < mt_m
  --> ⊢ fi_R2 a b = XX a b - ∑ p ∈ range mt_m, XX p a * ∑ q ∈ range mt_m, Z2 (T2 nS fi_XG fi_XC fi_l0) (pq p) (pq q) * XX q b
  · simp only [fi_R2, fi_ZX]
    --> ⊢ fi_X a b - ∑ p ∈ range mt_m, fi_X a p * ∑ q ∈ range mt_m, fi_Z p q * fi_X b q = …
    refine congrArg₂ _ (X_eq h he hm ha hb) (rcongr fun p hp => congrArg₂ _ ?_ (rcongr fun q hq => ?_))
    --> p : ℕ;  hp : p < mt_m  ⊢ fi_X a p = XX p a
    · rw [X_eq h he hm ha hp, XX_comm]
    --> p : ℕ;  hp : p < mt_m;  q : ℕ;  hq : q < mt_m
    --> ⊢ fi_Z p q * fi_X b q = Z2 (T2 nS fi_XG fi_XC fi_l0) (pq p) (pq q) * XX q b
    · rw [X_eq h he hm hb hq, XX_comm]; /-> ⊢ fi_Z p q * XX q b = Z2 (T2 nS fi_XG fi_XC fi_l0) (pq p) (pq q) * XX q b -/ rfl
theorem lower (ho : OB.Facts) (hl : LT.Facts) (hf : Low.Facts) : (-3.6 - fi_e) + nuclearRepulsion nuclei ≤ quantity := by
  refine link (orb_ok h) (μ := -0.9) (K := Ktot) (fun u hu => ?_) fun z hz V _ _ F Ψ W hN hP hW => ?_
  --> u : Space → ℝ;  hu : Test u
  --> ⊢ (-0.9 * ∫ (y : Space), u y ^ 2) + ∑ a ∈ range nL, ∑ b ∈ range nL, Ktot a b * ((∫ (y : Space), fo a y * u y) * ∫ (y : Space), fo b y * u y) ≤ form₁ vn u u
  · have := one_ok h ho (mkT u hu.trial)
    --> this : (-0.9 * ∫ (x : Space), ev (mkT u ⋯) x ^ 2) + ∑ a ∈ range nL, ∑ b ∈ range nL, Ktot a b * ((∫ (x : Space), fo a x * ev (mkT u ⋯) x) * ∫ (x : Space), fo b x * ev (mkT u ⋯) x) ≤ form₁ vn (ev (mkT u ⋯)) (ev (mkT u ⋯))
    simpa only [ev_mk] using this
  --> z : ℕ;  hz : z < 2;  V : Type;  x✝¹ : SeminormedAddCommGroup V;  x✝ : InnerProductSpace ℝ V;  F : FS V
  --> Ψ : V;  W : ℝ;  hN : F.N Ψ = 4 • Ψ
  --> hP : ∀ i < nL, ∀ j < nL, ∀ k < nL, ∀ l < nL, (ba_par i + (ba_par j + (ba_par k + (ba_par l + z)))) % 2 = 1 → F.co Ψ i j k l = 0
  --> hW : ∀ (x : ℕ × ℕ → V), BZ (prs nL) (RM fo rr) (F.P Ψ) x ≤ W
  --> ⊢ 0 ≤ (4 * -0.9 - (-3.6 - fi_e)) * ⟪Ψ, Ψ⟫ + ∑ a ∈ range nL, ∑ b ∈ range nL, Ktot a b * ⟪(F.a a) Ψ, (F.a b) Ψ⟫ + W
  have gp := gap_ok h he hm hf F
  --> gp : F.Gap fi_e ob_K nM mt_m pq XX fi_d0 lt_kp
  obtain ⟨-, -, -, -, -, -, f7, f8, f9, f10, f11, -⟩ := hf
  --> f7 : 0 < fi_d0 + ∑ p ∈ range nL, min (lt_kp p) 0;  f8 : 0 ≤ fi_slack 1;  f9 : 0 ≤ fi_slack 0
  --> f10 : ba_par 0 = 0 ∧ ba_par 1 = 0 ∧ ba_par 2 = 0 ∧ ba_par 3 = 0 ∧ ba_par 4 = 1
  --> f11 : 0 < mt_u 0 0 1 2 3 ∧ 0 < mt_u 1 0 1 2 4
  have ML := h.1.2.1
  --> ML : nM ≤ nL
  have M5 := h.1.1
  --> M5 : 5 ≤ nM
  obtain ⟨t, t3, t4⟩ : ∃ t, F.co Ψ 0 1 2 3 = t * psi z 0 1 2 3 ∧ F.co Ψ 0 1 2 4 = t * psi z 0 1 2 4 := by
    simp (disch := omega) only [← psi_u]
    --> ⊢ ∃ t, F.co Ψ 0 1 2 3 = t * mt_u z 0 1 2 3 ∧ F.co Ψ 0 1 2 4 = t * mt_u z 0 1 2 4
    obtain ⟨p0, p1, p2, p3, p4⟩ := f10
    --> p0 : ba_par 0 = 0;  p1 : ba_par 1 = 0;  p2 : ba_par 2 = 0;  p3 : ba_par 3 = 0;  p4 : ba_par 4 = 1
    have c3 := hP 0 (by omega) 1 (by omega) 2 (by omega) 3 (by omega)
    --> c3 : (ba_par 0 + (ba_par 1 + (ba_par 2 + (ba_par 3 + z)))) % 2 = 1 → F.co Ψ 0 1 2 3 = 0
    have c4 := hP 0 (by omega) 1 (by omega) 2 (by omega) 4 (by omega)
    --> c4 : (ba_par 0 + (ba_par 1 + (ba_par 2 + (ba_par 4 + z)))) % 2 = 1 → F.co Ψ 0 1 2 4 = 0
    interval_cases z
    --> hz : 0 < 2
    --> hP : ∀ i < nL, ∀ j < nL, ∀ k < nL, ∀ l < nL, (ba_par i + (ba_par j + (ba_par k + (ba_par l + 0)))) % 2 = 1 → F.co Ψ i j k l = 0
    --> c3 : (ba_par 0 + (ba_par 1 + (ba_par 2 + (ba_par 3 + 0)))) % 2 = 1 → F.co Ψ 0 1 2 3 = 0
    --> c4 : (ba_par 0 + (ba_par 1 + (ba_par 2 + (ba_par 4 + 0)))) % 2 = 1 → F.co Ψ 0 1 2 4 = 0
    --> ⊢ ∃ t, F.co Ψ 0 1 2 3 = t * mt_u 0 0 1 2 3 ∧ F.co Ψ 0 1 2 4 = t * mt_u 0 0 1 2 4
    · refine ⟨F.co Ψ 0 1 2 3 / mt_u 0 0 1 2 3, (div_mul_cancel₀ _ f11.1.ne').symm, ?_⟩
      --> ⊢ F.co Ψ 0 1 2 4 = F.co Ψ 0 1 2 3 / mt_u 0 0 1 2 3 * mt_u 0 0 1 2 4
      have : mt_u 0 0 1 2 4 = 0 := by rw [mt_u, if_neg]; unfold mt_pr; /-> ⊢ ¬(ba_par 0 + ba_par 1 + ba_par 2 + ba_par 4) % 2 = 0 -/ omega
      rw [c4 (by omega), this, mul_zero]
    --> hz : 1 < 2
    --> hP : ∀ i < nL, ∀ j < nL, ∀ k < nL, ∀ l < nL, (ba_par i + (ba_par j + (ba_par k + (ba_par l + 1)))) % 2 = 1 → F.co Ψ i j k l = 0
    --> c3 : (ba_par 0 + (ba_par 1 + (ba_par 2 + (ba_par 3 + 1)))) % 2 = 1 → F.co Ψ 0 1 2 3 = 0
    --> c4 : (ba_par 0 + (ba_par 1 + (ba_par 2 + (ba_par 4 + 1)))) % 2 = 1 → F.co Ψ 0 1 2 4 = 0
    --> ⊢ ∃ t, F.co Ψ 0 1 2 3 = t * mt_u 1 0 1 2 3 ∧ F.co Ψ 0 1 2 4 = t * mt_u 1 0 1 2 4
    · refine ⟨F.co Ψ 0 1 2 4 / mt_u 1 0 1 2 4, ?_, (div_mul_cancel₀ _ f11.2.ne').symm⟩
      --> ⊢ F.co Ψ 0 1 2 3 = F.co Ψ 0 1 2 4 / mt_u 1 0 1 2 4 * mt_u 1 0 1 2 3
      have : mt_u 1 0 1 2 3 = 0 := by rw [mt_u, if_neg]; unfold mt_pr; /-> ⊢ ¬(ba_par 0 + ba_par 1 + ba_par 2 + ba_par 3) % 2 = 1 -/ omega
      rw [c3 (by omega), this, mul_zero]
  have hA := F.lemA (M := nM) (L := nL) (fun i hi => pq_M hm h hi) (Ψ := Ψ) (g := mt_g z) (psi_anti z) (α := fun s => mt_al s.1 s.2 z) (Xi_psd mt_m pq h)
    (baz_of (prs nL) (prs nM) (σ := pq) (fun i hi => prs_mono ML (pq_M hm h hi)) (RM_comm fo rr) hW fun s p => mt_g z s.1 s.2 p.1 p.2)
    (fun s hs => OK_all hm h he hl z (mem_prs.1 hs).1) t
  --> hA : ∀ (δ : ℕ → V), 2 * t * ∑ s ∈ prs nM, ∑ p ∈ prs nL, mt_g z s.1 s.2 p.1 p.2 * F.co Ψ s.1 s.2 p.1 p.2 - t ^ 2 * ∑ s ∈ prs nM, mt_al s.1 s.2 z + (2 * ∑ i ∈ range mt_m, ⟪δ i, F.P (Ψ - t • F.V4 nM (psi z)) (pq i)⟫ - ∑ i ∈ range mt_m, ∑ j ∈ range mt_m, (RM fo rr (pq i) (pq j) + Xi pq i j) * ⟪δ i, δ j⟫) ≤ W
  have k := F.master (nk := nL) (κ := ob_ka) (T := TT) (f := fi_f z) ML M5 hN (psi_anti z) (fun p q => by unfold ob_K; /-> p q : ℕ  ⊢ ob_Kd (min p q) (max p q) = ob_Kd (min q p) (max q p) -/ rw [min_comm, max_comm])
    (fun k _ => abs_nonneg _) (fun p hp => by rw [lt_kp, if_neg (by omega)]) f7 gp t3 t4 hA (chk_all h (by interval_cases z <;> assumption))
  --> k : 0 ≤ F.Hf fi_e ob_K nM Ψ Ψ + ∑ k ∈ range nL, ob_ka k * ⟪∑ p ∈ range nL, TT k p • (F.a p) Ψ, ∑ p ∈ range nL, TT k p • (F.a p) Ψ⟫ + W
  rw [sum_Ktot ML]
  --> ⊢ 0 ≤ (4 * -0.9 - (-3.6 - fi_e)) * ⟪Ψ, Ψ⟫ + (∑ a ∈ range nM, ∑ b ∈ range nM, ob_K a b * ⟪(F.a a) Ψ, (F.a b) Ψ⟫ + ∑ k ∈ range nL, ob_ka k * ∑ a ∈ range nL, ∑ b ∈ range nL, TT k a * ⟪(F.a a) Ψ, (F.a b) Ψ⟫ * TT k b) + W
  simp only [inner_sums, FS.Hf] at k
  --> k : 0 ≤ fi_e * ⟪Ψ, Ψ⟫ + ∑ p ∈ range nM, ∑ q ∈ range nM, ob_K p q * ⟪(F.a p) Ψ, (F.a q) Ψ⟫ + ∑ x ∈ range nL, ob_ka x * ∑ i ∈ range nL, ∑ j ∈ range nL, TT x i * ⟪(F.a i) Ψ, (F.a j) Ψ⟫ * TT x j + W
  rw [show 4 * (-0.9 : ℝ) - (-3.6 - fi_e) = fi_e by linarith]
  --> ⊢ 0 ≤ fi_e * ⟪Ψ, Ψ⟫ + … + W
  linarith
end
end
end LB
end

-- Module Upper
def Upper.Facts : Prop :=
  (∀ «i» : ℕ, «i» < Numerics.«ub_K» → (Numerics.psd (4 : ℕ) fun «a» «b» : ℕ => ((Numerics.«ub_A0» «i» «a» «b») - (if («a» = «b») then (0.000001 : ℝ) else (0 : ℝ))))) ∧
  (((∑ «i» ∈ Finset.range Numerics.«ub_K», (Numerics.«ub_row» «i»))) < (0 : ℝ)) ∧
  True
section
namespace UB
open Real Numerics QM QM.ECG MeasureTheory Finset

theorem norm_plane (a b c d : ℝ) : ‖(!₂[a, b, 0] - !₂[c, d, 0] : Space)‖ ^ 2 = (a - c) * (a - c) + (b - d) * (b - d) := by
  rw [EuclideanSpace.real_norm_sq_eq]; simp [Fin.sum_univ_three]; /-> ⊢ (a - c) ^ 2 + (b - d) ^ 2 = (a - c) * (a - c) + (b - d) * (b - d) -/ ring

theorem nuc_eq : nuclearRepulsion nuclei = ub_nuc := by
  have h (a b c d : ℝ) : ‖(!₂[a, b, 0] - !₂[c, d, 0] : Space)‖ = √((a - c) * (a - c) + (b - d) * (b - d)) := by
    rw [← norm_plane, sqrt_sq (norm_nonneg _)]
  simp only [nuclei, nuclearRepulsion, List.map, List.sum_cons, List.sum_nil, h, ub_nuc]
  norm_num

theorem pair_err (u a b c d : ℝ) :
    |ub_two * (√(1 / u) * ub_f (1 / u) (a - c) (b - d)) - qm_avg_inv u (‖(!₂[a, b, 0] - !₂[c, d, 0] : Space)‖ ^ 2)|
      ≤ ub_two * √(1 / u) * 2e-15 := by
  have h : 2 / √(π * u) = ub_two * √(1 / u) := by
    rw [sqrt_mul pi_pos.le, ub_two, one_div, sqrt_inv]; /-> ⊢ 2 / (√π * √u) = 2 / √π * (√u)⁻¹ -/ ring
  have h0 : 0 ≤ ub_two * √(1 / u) := by rw [← h]; /-> ⊢ 0 ≤ 2 / √(π * u) -/ positivity
  rw [norm_plane, qm_avg_inv, h, ub_f, mul_one_div, ← mul_assoc, ← mul_sub, abs_mul, abs_of_nonneg h0]
  --> ⊢ ub_two * √(1 / u) * |fb (((a - c) * (a - c) + (b - d) * (b - d)) / u) - boys 0 (((a - c) * (a - c) + (b - d) * (b - d)) / u)| ≤ ub_two * √(1 / u) * 2e-15
  exact mul_le_mul_of_nonneg_left FB.fb_err h0

theorem nuc_err (u a b : ℝ) :
    |ub_two * (√(1 / u) * ub_n (1 / u) a b) - (nuclei.map fun n => n.1 * qm_avg_inv u (‖(!₂[a, b, 0] : Space) - n.2‖ ^ 2)).sum|
      ≤ 6 * (ub_two * √(1 / u) * 2e-15) := by
  have h1 := abs_le.1 (pair_err u a b (-0.316) (-0.414))
  --> h1 : -(ub_two * √(1 / u) * 2e-15) ≤ ub_two * (√(1 / u) * ub_f (1 / u) (a - -0.316) (b - -0.414)) - qm_avg_inv u (‖!₂[a, b, 0] - !₂[-0.316, -0.414, 0]‖ ^ 2) ∧ ub_two * (√(1 / u) * ub_f (1 / u) (a - -0.316) (b - -0.414)) - qm_avg_inv u (‖!₂[a, b, 0] - !₂[-0.316, -0.414, 0]‖ ^ 2) ≤ ub_two * √(1 / u) * 2e-15
  have h2 := abs_le.1 (pair_err u a b 0.09 2.278)
  --> h2 : -(ub_two * √(1 / u) * 2e-15) ≤ ub_two * (√(1 / u) * ub_f (1 / u) (a - 9e-2) (b - 2.278)) - qm_avg_inv u (‖!₂[a, b, 0] - !₂[9e-2, 2.278, 0]‖ ^ 2) ∧ ub_two * (√(1 / u) * ub_f (1 / u) (a - 9e-2) (b - 2.278)) - qm_avg_inv u (‖!₂[a, b, 0] - !₂[9e-2, 2.278, 0]‖ ^ 2) ≤ ub_two * √(1 / u) * 2e-15
  have h3 := abs_le.1 (pair_err u a b 1.172 (-0.622))
  --> h3 : -(ub_two * √(1 / u) * 2e-15) ≤ ub_two * (√(1 / u) * ub_f (1 / u) (a - 1.172) (b - -0.622)) - qm_avg_inv u (‖!₂[a, b, 0] - !₂[1.172, -0.622, 0]‖ ^ 2) ∧ ub_two * (√(1 / u) * ub_f (1 / u) (a - 1.172) (b - -0.622)) - qm_avg_inv u (‖!₂[a, b, 0] - !₂[1.172, -0.622, 0]‖ ^ 2) ≤ ub_two * √(1 / u) * 2e-15
  simp only [sub_neg_eq_add] at h1 h3
  --> h1 : -(ub_two * √(1 / u) * 2e-15) ≤ ub_two * (√(1 / u) * ub_f (1 / u) (a + 0.316) (b + 0.414)) - … ∧ ub_two * (√(1 / u) * ub_f (1 / u) (a + 0.316) (b + 0.414)) - … ≤ ub_two * √(1 / u) * 2e-15
  --> h3 : -(ub_two * √(1 / u) * 2e-15) ≤ ub_two * (√(1 / u) * ub_f (1 / u) (a - 1.172) (b + 0.622)) - … ∧ ub_two * (√(1 / u) * ub_f (1 / u) (a - 1.172) (b + 0.622)) - … ≤ ub_two * √(1 / u) * 2e-15
  simp only [nuclei, List.map, List.sum_cons, List.sum_nil, ub_n]
  --> ⊢ |ub_two * (√(1 / u) * (4 * ub_f (1 / u) (a + 0.316) (b + 0.414) + ub_f (1 / u) (a - 9e-2) (b - 2.278) + ub_f (1 / u) (a - 1.172) (b + 0.622))) - (4 * qm_avg_inv u (‖!₂[a, b, 0] - !₂[-0.316, -0.414, 0]‖ ^ 2) + (1 * qm_avg_inv u (‖!₂[a, b, 0] - !₂[9e-2, 2.278, 0]‖ ^ 2) + (1 * qm_avg_inv u (‖!₂[a, b, 0] - !₂[1.172, -0.622, 0]‖ ^ 2) + 0)))| ≤ 6 * (ub_two * √(1 / u) * 2e-15)
  rw [abs_le]; /-> ⊢ -(6 * (ub_two * √(1 / u) * 2e-15)) ≤ … ∧ ub_two * (√(1 / u) * (4 * ub_f (1 / u) (a + 0.316) (b + 0.414) + ub_f (1 / u) (a - 9e-2) (b - 2.278) + ub_f (1 / u) (a - 1.172) (b + 0.622))) - (4 * qm_avg_inv u (‖!₂[a, b, 0] - !₂[-0.316, -0.414, 0]‖ ^ 2) + (1 * qm_avg_inv u (‖!₂[a, b, 0] - !₂[9e-2, 2.278, 0]‖ ^ 2) + (1 * qm_avg_inv u (‖!₂[a, b, 0] - !₂[1.172, -0.622, 0]‖ ^ 2) + 0))) ≤ 6 * (ub_two * √(1 / u) * 2e-15) -/ constructor <;> linarith [h1.1, h1.2, h2.1, h2.2, h3.1, h3.2]

noncomputable def g (i p : ℕ) := gauss (square 4 (ub_A i p)) (points 4 (ub_s i p))

theorem s_two (i p a : ℕ) : ub_s i p a 2 = 0 := by simp [ub_s, ub_s0]

set_option maxHeartbeats 400000
theorem sy (i p a b : ℕ) : ub_A i p a b = ub_A i p b a := by simp only [ub_A, ub_A0, min_comm, max_comm]

theorem overlap_eq {A B : ℕ → ℕ → ℝ} (hA : (square 4 A).PosDef) (hB : (square 4 B).PosDef) (s t : ℕ → ℕ → ℝ) :
    overlap (square 4 A) (square 4 B) (points 4 s) (points 4 t) =
    exp (∑ a : Fin 4, ∑ k : Fin 3, (s a k - t a k) * act (square 4 A) (centre (square 4 A) (square 4 B) (points 4 s) (points 4 t) - points 4 s) a k)
      * √(π ^ 4 / (square 4 A + square 4 B).det) ^ 3 := by
  obtain ⟨m, hm⟩ : ∃ m, m = fun i k => ∑ j ∈ range 4, eliminate (fun i j => A i j + B i j) 4 i j * ∑ l ∈ range 4, (A j l * s l k + B j l * t l k) := ⟨_, rfl⟩
  obtain ⟨-, h2, h3, -⟩ := of_tables hA hB s t _ _ m rfl rfl hm
  --> h2 : centre (square 4 A) (square 4 B) (points 4 s) (points 4 t) = points 4 m
  --> h3 : overlap (square 4 A) (square 4 B) (points 4 s) (points 4 t) = rexp (∑ i ∈ range 4, ∑ k ∈ range 3, (s i k - t i k) * ∑ j ∈ range 4, A i j * (m j k - s j k)) * √(π ^ 4 / ∏ k ∈ range 4, eliminate (fun i j => A i j + B i j) k k k) ^ 3
  have h4 : (square 4 A + square 4 B).det = _ := det_square (N := 4) (A := fun i j => A i j + B i j) (hA.add hB)
  --> h4 : (square 4 A + square 4 B).det = ∏ k ∈ range 4, eliminate (fun i j => A i j + B i j) k k k
  rw [h3, h2, h4]
  --> ⊢ rexp (∑ i ∈ range 4, ∑ k ∈ range 3, (s i k - t i k) * ∑ j ∈ range 4, A i j * (m j k - s j k)) * √(π ^ 4 / ∏ k ∈ range 4, eliminate (fun i j => A i j + B i j) k k k) ^ 3 = rexp (∑ a, ∑ k, (s ↑a ↑k - t ↑a ↑k) * (act (square 4 A) (points 4 m - points 4 s) a).ofLp k) * √(π ^ 4 / ∏ k ∈ range 4, eliminate (fun i j => A i j + B i j) k k k) ^ 3
  congr 2

theorem kin_eq (A B : Matrix (Fin 4) (Fin 4) ℝ) (hB : ∀ a b, B a b = B b a) (s t : Config 4) (a : Fin 4) :
    kineticRatio A B s t a = 3 * (A * ((A + B)⁻¹ * B)) a a - 2 * ‖act A (centre A B s t - s) a‖ ^ 2 := by
  simp only [kineticRatio, cov, act, Matrix.mul_apply, mul_sum, mul_assoc, hB a]

theorem act_As (i p : ℕ) : act (square 4 (ub_A i p)) (points 4 (ub_s i p)) = fun a : Fin 4 => !₂[ub_As i p a 0, ub_As i p a 1, 0] := by
  ext a b; /-> a : Fin 4;  b : Fin 3  ⊢ (act (square 4 (ub_A i p)) (points 4 (ub_s i p)) a).ofLp b = !₂[ub_As i p (↑a) 0, ub_As i p (↑a) 1, 0].ofLp b -/ fin_cases b <;> simp [act, combo, points, square, s_two, ub_As, Finset.sum_range]
theorem act_sub' (A : Matrix (Fin 4) (Fin 4) ℝ) (x y : Config 4) : act A (x - y) = act A x - act A y := by
  ext1 a; /-> a : Fin 4  ⊢ act A (x - y) a = (act A x - act A y) a -/ simp [act, combo, smul_sub]
theorem act_pl (A : Matrix (Fin 4) (Fin 4) ℝ) (m00 m01 m10 m11 m20 m21 m30 m31 : ℝ) : act A ![!₂[m00, m01, 0], !₂[m10, m11, 0], !₂[m20, m21, 0], !₂[m30, m31, 0]] =
    fun a => !₂[A a 0 * m00 + A a 1 * m10 + A a 2 * m20 + A a 3 * m30, A a 0 * m01 + A a 1 * m11 + A a 2 * m21 + A a 3 * m31, 0] := by
  ext a b; /-> a : Fin 4;  b : Fin 3  ⊢ (act A … a).ofLp b = ….ofLp b -/ fin_cases b <;> simp [act, combo, Fin.sum_univ_four]
theorem lC (i j p : ℕ) (c00 c01 c02 c03 c11 c12 c13 c22 c23 c33 : ℝ) (hc00 : ((ub_A i 0 0 0) + (ub_A j p 0 0)) = c00) (hc01 : ((ub_A i 0 0 1) + (ub_A j p 0 1)) = c01) (hc02 : ((ub_A i 0 0 2) + (ub_A j p 0 2)) = c02) (hc03 : ((ub_A i 0 0 3) + (ub_A j p 0 3)) = c03) (hc11 : ((ub_A i 0 1 1) + (ub_A j p 1 1)) = c11) (hc12 : ((ub_A i 0 1 2) + (ub_A j p 1 2)) = c12) (hc13 : ((ub_A i 0 1 3) + (ub_A j p 1 3)) = c13) (hc22 : ((ub_A i 0 2 2) + (ub_A j p 2 2)) = c22) (hc23 : ((ub_A i 0 2 3) + (ub_A j p 2 3)) = c23) (hc33 : ((ub_A i 0 3 3) + (ub_A j p 3 3)) = c33) :
    (square 4 (ub_A i 0)) + (square 4 (ub_A j p)) = !![c00, c01, c02, c03; c01, c11, c12, c13; c02, c12, c22, c23; c03, c13, c23, c33] := by
  subst hc33 hc23 hc22 hc13 hc12 hc11 hc03 hc02 hc01 hc00; ext a b
  --> a b : Fin 4  ⊢ (long)
  fin_cases a <;> fin_cases b
  · rfl
  · rfl
  · rfl
  · rfl
  · exact congrArg₂ (· + ·) (sy i 0 1 0) (sy j p 1 0)
  · rfl
  · rfl
  · rfl
  · exact congrArg₂ (· + ·) (sy i 0 2 0) (sy j p 2 0)
  · exact congrArg₂ (· + ·) (sy i 0 2 1) (sy j p 2 1)
  · rfl
  · rfl
  · exact congrArg₂ (· + ·) (sy i 0 3 0) (sy j p 3 0)
  · exact congrArg₂ (· + ·) (sy i 0 3 1) (sy j p 3 1)
  · exact congrArg₂ (· + ·) (sy i 0 3 2) (sy j p 3 2)
  · rfl

theorem ld (c00 c01 c02 c03 c11 c12 c13 c22 c23 c33 s0 s1 s2 s3 s4 s5 t1 t2 t3 t4 t5 dt : ℝ) (hs0 : ((c00 * c11) - (c01 * c01)) = s0) (hs1 : ((c00 * c12) - (c01 * c02)) = s1) (hs2 : ((c00 * c13) - (c01 * c03)) = s2) (hs3 : ((c01 * c12) - (c11 * c02)) = s3) (hs4 : ((c01 * c13) - (c11 * c03)) = s4) (hs5 : ((c02 * c13) - (c12 * c03)) = s5) (ht1 : ((c02 * c23) - (c03 * c22)) = t1) (ht2 : ((c02 * c33) - (c03 * c23)) = t2) (ht3 : ((c12 * c23) - (c13 * c22)) = t3) (ht4 : ((c12 * c33) - (c13 * c23)) = t4) (ht5 : ((c22 * c33) - (c23 * c23)) = t5) (hdt : ((((((s0 * t5) - (s1 * t4)) + (s2 * t3)) + (s3 * t2)) - (s4 * t1)) + (s5 * s5)) = dt) :
    (!![c00, c01, c02, c03; c01, c11, c12, c13; c02, c12, c22, c23; c03, c13, c23, c33]).det = dt := by
  subst hdt ht5 ht4 ht3 ht2 ht1 hs5 hs4 hs3 hs2 hs1 hs0; simp [Matrix.det_succ_row_zero, Fin.sum_univ_succ, Fin.succAbove]; ring

theorem lK (c00 c01 c02 c03 c11 c12 c13 c22 c23 c33 di s0 s1 s2 s3 s4 s5 t1 t2 t3 t4 t5 dt k00 k01 k02 k03 k11 k12 k13 k22 k23 k33 : ℝ) (hs0 : ((c00 * c11) - (c01 * c01)) = s0) (hs1 : ((c00 * c12) - (c01 * c02)) = s1) (hs2 : ((c00 * c13) - (c01 * c03)) = s2) (hs3 : ((c01 * c12) - (c11 * c02)) = s3) (hs4 : ((c01 * c13) - (c11 * c03)) = s4) (hs5 : ((c02 * c13) - (c12 * c03)) = s5) (ht1 : ((c02 * c23) - (c03 * c22)) = t1) (ht2 : ((c02 * c33) - (c03 * c23)) = t2) (ht3 : ((c12 * c23) - (c13 * c22)) = t3) (ht4 : ((c12 * c33) - (c13 * c23)) = t4) (ht5 : ((c22 * c33) - (c23 * c23)) = t5) (hdt : ((((((s0 * t5) - (s1 * t4)) + (s2 * t3)) + (s3 * t2)) - (s4 * t1)) + (s5 * s5)) = dt) (hk00 : ((((c11 * t5) - (c12 * t4)) + (c13 * t3)) * di) = k00) (hk01 : ((((c02 * t4) - (c01 * t5)) - (c03 * t3)) * di) = k01) (hk02 : ((((c13 * s5) - (c23 * s4)) + (c33 * s3)) * di) = k02) (hk03 : ((((c22 * s4) - (c12 * s5)) - (c23 * s3)) * di) = k03) (hk11 : ((((c00 * t5) - (c02 * t2)) + (c03 * t1)) * di) = k11) (hk12 : ((((c23 * s2) - (c03 * s5)) - (c33 * s1)) * di) = k12) (hk13 : ((((c02 * s5) - (c22 * s2)) + (c23 * s1)) * di) = k13) (hk22 : ((((c03 * s4) - (c13 * s2)) + (c33 * s0)) * di) = k22) (hk23 : ((((c12 * s2) - (c02 * s4)) - (c23 * s0)) * di) = k23) (hk33 : ((((c02 * s3) - (c12 * s1)) + (c22 * s0)) * di) = k33) :
    dt * di = 1 → !![k00, k01, k02, k03; k01, k11, k12, k13; k02, k12, k22, k23; k03, k13, k23, k33] * !![c00, c01, c02, c03; c01, c11, c12, c13; c02, c12, c22, c23; c03, c13, c23, c33] = 1 := by
  intro h; ext a b; rw [Matrix.mul_apply, Fin.sum_univ_four]
  --> h : dt * di = 1;  a b : Fin 4  ⊢ (long)
  fin_cases a <;> fin_cases b
  · show k00 * c00 + k01 * c01 + k02 * c02 + k03 * c03 = 1
    subst hk33 hk23 hk22 hk13 hk12 hk11 hk03 hk02 hk01 hk00 hdt ht5 ht4 ht3 ht2 ht1 hs5 hs4 hs3 hs2 hs1 hs0; /-> h : ((c00 * c11 - c01 * c01) * (c22 * c33 - c23 * c23) - (c00 * c12 - c01 * c02) * (c12 * c33 - c13 * c23) + (c00 * c13 - c01 * c03) * (c12 * c23 - c13 * c22) + (c01 * c12 - c11 * c02) * (c02 * c33 - c03 * c23) - (c01 * c13 - c11 * c03) * (c02 * c23 - c03 * c22) + (c02 * c13 - c12 * c03) * (c02 * c13 - c12 * c03)) * di = 1  ⊢ (long) -/ linear_combination h
  · show k00 * c01 + k01 * c11 + k02 * c12 + k03 * c13 = 0
    subst hk33 hk23 hk22 hk13 hk12 hk11 hk03 hk02 hk01 hk00 hdt ht5 ht4 ht3 ht2 ht1 hs5 hs4 hs3 hs2 hs1 hs0; ring
  · show k00 * c02 + k01 * c12 + k02 * c22 + k03 * c23 = 0
    subst hk33 hk23 hk22 hk13 hk12 hk11 hk03 hk02 hk01 hk00 hdt ht5 ht4 ht3 ht2 ht1 hs5 hs4 hs3 hs2 hs1 hs0; ring
  · show k00 * c03 + k01 * c13 + k02 * c23 + k03 * c33 = 0
    subst hk33 hk23 hk22 hk13 hk12 hk11 hk03 hk02 hk01 hk00 hdt ht5 ht4 ht3 ht2 ht1 hs5 hs4 hs3 hs2 hs1 hs0; ring
  · show k01 * c00 + k11 * c01 + k12 * c02 + k13 * c03 = 0
    subst hk33 hk23 hk22 hk13 hk12 hk11 hk03 hk02 hk01 hk00 hdt ht5 ht4 ht3 ht2 ht1 hs5 hs4 hs3 hs2 hs1 hs0; ring
  · show k01 * c01 + k11 * c11 + k12 * c12 + k13 * c13 = 1
    subst hk33 hk23 hk22 hk13 hk12 hk11 hk03 hk02 hk01 hk00 hdt ht5 ht4 ht3 ht2 ht1 hs5 hs4 hs3 hs2 hs1 hs0; linear_combination h
  · show k01 * c02 + k11 * c12 + k12 * c22 + k13 * c23 = 0
    subst hk33 hk23 hk22 hk13 hk12 hk11 hk03 hk02 hk01 hk00 hdt ht5 ht4 ht3 ht2 ht1 hs5 hs4 hs3 hs2 hs1 hs0; ring
  · show k01 * c03 + k11 * c13 + k12 * c23 + k13 * c33 = 0
    subst hk33 hk23 hk22 hk13 hk12 hk11 hk03 hk02 hk01 hk00 hdt ht5 ht4 ht3 ht2 ht1 hs5 hs4 hs3 hs2 hs1 hs0; ring
  · show k02 * c00 + k12 * c01 + k22 * c02 + k23 * c03 = 0
    subst hk33 hk23 hk22 hk13 hk12 hk11 hk03 hk02 hk01 hk00 hdt ht5 ht4 ht3 ht2 ht1 hs5 hs4 hs3 hs2 hs1 hs0; ring
  · show k02 * c01 + k12 * c11 + k22 * c12 + k23 * c13 = 0
    subst hk33 hk23 hk22 hk13 hk12 hk11 hk03 hk02 hk01 hk00 hdt ht5 ht4 ht3 ht2 ht1 hs5 hs4 hs3 hs2 hs1 hs0; ring
  · show k02 * c02 + k12 * c12 + k22 * c22 + k23 * c23 = 1
    subst hk33 hk23 hk22 hk13 hk12 hk11 hk03 hk02 hk01 hk00 hdt ht5 ht4 ht3 ht2 ht1 hs5 hs4 hs3 hs2 hs1 hs0; linear_combination h
  · show k02 * c03 + k12 * c13 + k22 * c23 + k23 * c33 = 0
    subst hk33 hk23 hk22 hk13 hk12 hk11 hk03 hk02 hk01 hk00 hdt ht5 ht4 ht3 ht2 ht1 hs5 hs4 hs3 hs2 hs1 hs0; ring
  · show k03 * c00 + k13 * c01 + k23 * c02 + k33 * c03 = 0
    subst hk33 hk23 hk22 hk13 hk12 hk11 hk03 hk02 hk01 hk00 hdt ht5 ht4 ht3 ht2 ht1 hs5 hs4 hs3 hs2 hs1 hs0; ring
  · show k03 * c01 + k13 * c11 + k23 * c12 + k33 * c13 = 0
    subst hk33 hk23 hk22 hk13 hk12 hk11 hk03 hk02 hk01 hk00 hdt ht5 ht4 ht3 ht2 ht1 hs5 hs4 hs3 hs2 hs1 hs0; ring
  · show k03 * c02 + k13 * c12 + k23 * c22 + k33 * c23 = 0
    subst hk33 hk23 hk22 hk13 hk12 hk11 hk03 hk02 hk01 hk00 hdt ht5 ht4 ht3 ht2 ht1 hs5 hs4 hs3 hs2 hs1 hs0; ring
  · show k03 * c03 + k13 * c13 + k23 * c23 + k33 * c33 = 1
    subst hk33 hk23 hk22 hk13 hk12 hk11 hk03 hk02 hk01 hk00 hdt ht5 ht4 ht3 ht2 ht1 hs5 hs4 hs3 hs2 hs1 hs0; linear_combination h

theorem lm (i j p : ℕ) (k00 k01 k02 k03 k11 k12 k13 k22 k23 k33 v00 v10 v20 v30 m00 m10 m20 m30 v01 v11 v21 v31 m01 m11 m21 m31 : ℝ) (hv00 : ((ub_As i 0 0 0) + (ub_As j p 0 0)) = v00) (hv10 : ((ub_As i 0 1 0) + (ub_As j p 1 0)) = v10) (hv20 : ((ub_As i 0 2 0) + (ub_As j p 2 0)) = v20) (hv30 : ((ub_As i 0 3 0) + (ub_As j p 3 0)) = v30) (hm00 : ((((k00 * v00) + (k01 * v10)) + (k02 * v20)) + (k03 * v30)) = m00) (hm10 : ((((k01 * v00) + (k11 * v10)) + (k12 * v20)) + (k13 * v30)) = m10) (hm20 : ((((k02 * v00) + (k12 * v10)) + (k22 * v20)) + (k23 * v30)) = m20) (hm30 : ((((k03 * v00) + (k13 * v10)) + (k23 * v20)) + (k33 * v30)) = m30) (hv01 : ((ub_As i 0 0 1) + (ub_As j p 0 1)) = v01) (hv11 : ((ub_As i 0 1 1) + (ub_As j p 1 1)) = v11) (hv21 : ((ub_As i 0 2 1) + (ub_As j p 2 1)) = v21) (hv31 : ((ub_As i 0 3 1) + (ub_As j p 3 1)) = v31) (hm01 : ((((k00 * v01) + (k01 * v11)) + (k02 * v21)) + (k03 * v31)) = m01) (hm11 : ((((k01 * v01) + (k11 * v11)) + (k12 * v21)) + (k13 * v31)) = m11) (hm21 : ((((k02 * v01) + (k12 * v11)) + (k22 * v21)) + (k23 * v31)) = m21) (hm31 : ((((k03 * v01) + (k13 * v11)) + (k23 * v21)) + (k33 * v31)) = m31) :
    act !![k00, k01, k02, k03; k01, k11, k12, k13; k02, k12, k22, k23; k03, k13, k23, k33] (act (square 4 (ub_A i 0)) (points 4 (ub_s i 0)) + act (square 4 (ub_A j p)) (points 4 (ub_s j p))) = ![!₂[m00, m01, 0], !₂[m10, m11, 0], !₂[m20, m21, 0], !₂[m30, m31, 0]] := by
  have h : act (square 4 (ub_A i 0)) (points 4 (ub_s i 0)) + act (square 4 (ub_A j p)) (points 4 (ub_s j p)) = ![!₂[v00, v01, 0], !₂[v10, v11, 0], !₂[v20, v21, 0], !₂[v30, v31, 0]] := by
    rw [act_As, act_As]; ext a b; fin_cases a <;> fin_cases b
    --> ⊢ (((fun a => !₂[ub_As i 0 (↑a) 0, ub_As i 0 (↑a) 1, 0]) + fun a => !₂[ub_As j p (↑a) 0, ub_As j p (↑a) 1, 0]) ((fun i => i) ⟨0, ⋯⟩)).ofLp ((fun i => i) ⟨0, ⋯⟩) = (… ((fun i => i) ⟨0, ⋯⟩)).ofLp ((fun i => i) ⟨0, ⋯⟩)
    · exact hv00
    --> ⊢ (((fun a => !₂[ub_As i 0 (↑a) 0, ub_As i 0 (↑a) 1, 0]) + fun a => !₂[ub_As j p (↑a) 0, ub_As j p (↑a) 1, 0]) ((fun i => i) ⟨0, ⋯⟩)).ofLp ((fun i => i) ⟨1, ⋯⟩) = (… ((fun i => i) ⟨0, ⋯⟩)).ofLp ((fun i => i) ⟨1, ⋯⟩)
    · exact hv01
    --> ⊢ (((fun a => !₂[ub_As i 0 (↑a) 0, ub_As i 0 (↑a) 1, 0]) + fun a => !₂[ub_As j p (↑a) 0, ub_As j p (↑a) 1, 0]) ((fun i => i) ⟨0, ⋯⟩)).ofLp ((fun i => i) ⟨2, ⋯⟩) = (… ((fun i => i) ⟨0, ⋯⟩)).ofLp ((fun i => i) ⟨2, ⋯⟩)
    · exact add_zero _
    --> ⊢ (((fun a => !₂[ub_As i 0 (↑a) 0, ub_As i 0 (↑a) 1, 0]) + fun a => !₂[ub_As j p (↑a) 0, ub_As j p (↑a) 1, 0]) ((fun i => i) ⟨1, ⋯⟩)).ofLp ((fun i => i) ⟨0, ⋯⟩) = (… ((fun i => i) ⟨1, ⋯⟩)).ofLp ((fun i => i) ⟨0, ⋯⟩)
    · exact hv10
    --> ⊢ (((fun a => !₂[ub_As i 0 (↑a) 0, ub_As i 0 (↑a) 1, 0]) + fun a => !₂[ub_As j p (↑a) 0, ub_As j p (↑a) 1, 0]) ((fun i => i) ⟨1, ⋯⟩)).ofLp ((fun i => i) ⟨1, ⋯⟩) = (… ((fun i => i) ⟨1, ⋯⟩)).ofLp ((fun i => i) ⟨1, ⋯⟩)
    · exact hv11
    --> ⊢ (((fun a => !₂[ub_As i 0 (↑a) 0, ub_As i 0 (↑a) 1, 0]) + fun a => !₂[ub_As j p (↑a) 0, ub_As j p (↑a) 1, 0]) ((fun i => i) ⟨1, ⋯⟩)).ofLp ((fun i => i) ⟨2, ⋯⟩) = (… ((fun i => i) ⟨1, ⋯⟩)).ofLp ((fun i => i) ⟨2, ⋯⟩)
    · exact add_zero _
    --> ⊢ (((fun a => !₂[ub_As i 0 (↑a) 0, ub_As i 0 (↑a) 1, 0]) + fun a => !₂[ub_As j p (↑a) 0, ub_As j p (↑a) 1, 0]) ((fun i => i) ⟨2, ⋯⟩)).ofLp ((fun i => i) ⟨0, ⋯⟩) = (… ((fun i => i) ⟨2, ⋯⟩)).ofLp ((fun i => i) ⟨0, ⋯⟩)
    · exact hv20
    --> ⊢ (((fun a => !₂[ub_As i 0 (↑a) 0, ub_As i 0 (↑a) 1, 0]) + fun a => !₂[ub_As j p (↑a) 0, ub_As j p (↑a) 1, 0]) ((fun i => i) ⟨2, ⋯⟩)).ofLp ((fun i => i) ⟨1, ⋯⟩) = (… ((fun i => i) ⟨2, ⋯⟩)).ofLp ((fun i => i) ⟨1, ⋯⟩)
    · exact hv21
    --> ⊢ (((fun a => !₂[ub_As i 0 (↑a) 0, ub_As i 0 (↑a) 1, 0]) + fun a => !₂[ub_As j p (↑a) 0, ub_As j p (↑a) 1, 0]) ((fun i => i) ⟨2, ⋯⟩)).ofLp ((fun i => i) ⟨2, ⋯⟩) = (… ((fun i => i) ⟨2, ⋯⟩)).ofLp ((fun i => i) ⟨2, ⋯⟩)
    · exact add_zero _
    --> ⊢ (((fun a => !₂[ub_As i 0 (↑a) 0, ub_As i 0 (↑a) 1, 0]) + fun a => !₂[ub_As j p (↑a) 0, ub_As j p (↑a) 1, 0]) ((fun i => i) ⟨3, ⋯⟩)).ofLp ((fun i => i) ⟨0, ⋯⟩) = (… ((fun i => i) ⟨3, ⋯⟩)).ofLp ((fun i => i) ⟨0, ⋯⟩)
    · exact hv30
    --> ⊢ (((fun a => !₂[ub_As i 0 (↑a) 0, ub_As i 0 (↑a) 1, 0]) + fun a => !₂[ub_As j p (↑a) 0, ub_As j p (↑a) 1, 0]) ((fun i => i) ⟨3, ⋯⟩)).ofLp ((fun i => i) ⟨1, ⋯⟩) = (… ((fun i => i) ⟨3, ⋯⟩)).ofLp ((fun i => i) ⟨1, ⋯⟩)
    · exact hv31
    --> ⊢ (((fun a => !₂[ub_As i 0 (↑a) 0, ub_As i 0 (↑a) 1, 0]) + fun a => !₂[ub_As j p (↑a) 0, ub_As j p (↑a) 1, 0]) ((fun i => i) ⟨3, ⋯⟩)).ofLp ((fun i => i) ⟨2, ⋯⟩) = (… ((fun i => i) ⟨3, ⋯⟩)).ofLp ((fun i => i) ⟨2, ⋯⟩)
    · exact add_zero _
  rw [h, act_pl]; ext a b; fin_cases a <;> fin_cases b
  · exact hm00
  · exact hm01
  · rfl
  · exact hm10
  · exact hm11
  · rfl
  · exact hm20
  · exact hm21
  · rfl
  · exact hm30
  · exact hm31
  · rfl

theorem lw (i : ℕ) (m00 m10 m20 m30 m01 m11 m21 m31 w00 w10 w20 w30 w01 w11 w21 w31 : ℝ) (hw00 : ((((((ub_A i 0 0 0) * m00) + ((ub_A i 0 0 1) * m10)) + ((ub_A i 0 0 2) * m20)) + ((ub_A i 0 0 3) * m30)) - (ub_As i 0 0 0)) = w00) (hw10 : ((((((ub_A i 0 1 0) * m00) + ((ub_A i 0 1 1) * m10)) + ((ub_A i 0 1 2) * m20)) + ((ub_A i 0 1 3) * m30)) - (ub_As i 0 1 0)) = w10) (hw20 : ((((((ub_A i 0 2 0) * m00) + ((ub_A i 0 2 1) * m10)) + ((ub_A i 0 2 2) * m20)) + ((ub_A i 0 2 3) * m30)) - (ub_As i 0 2 0)) = w20) (hw30 : ((((((ub_A i 0 3 0) * m00) + ((ub_A i 0 3 1) * m10)) + ((ub_A i 0 3 2) * m20)) + ((ub_A i 0 3 3) * m30)) - (ub_As i 0 3 0)) = w30) (hw01 : ((((((ub_A i 0 0 0) * m01) + ((ub_A i 0 0 1) * m11)) + ((ub_A i 0 0 2) * m21)) + ((ub_A i 0 0 3) * m31)) - (ub_As i 0 0 1)) = w01) (hw11 : ((((((ub_A i 0 1 0) * m01) + ((ub_A i 0 1 1) * m11)) + ((ub_A i 0 1 2) * m21)) + ((ub_A i 0 1 3) * m31)) - (ub_As i 0 1 1)) = w11) (hw21 : ((((((ub_A i 0 2 0) * m01) + ((ub_A i 0 2 1) * m11)) + ((ub_A i 0 2 2) * m21)) + ((ub_A i 0 2 3) * m31)) - (ub_As i 0 2 1)) = w21) (hw31 : ((((((ub_A i 0 3 0) * m01) + ((ub_A i 0 3 1) * m11)) + ((ub_A i 0 3 2) * m21)) + ((ub_A i 0 3 3) * m31)) - (ub_As i 0 3 1)) = w31) :
    act (square 4 (ub_A i 0)) (![!₂[m00, m01, 0], !₂[m10, m11, 0], !₂[m20, m21, 0], !₂[m30, m31, 0]] - points 4 (ub_s i 0)) = ![!₂[w00, w01, 0], !₂[w10, w11, 0], !₂[w20, w21, 0], !₂[w30, w31, 0]] := by
  rw [act_sub', act_As, act_pl]; ext a b; fin_cases a <;> fin_cases b
  · exact hw00
  · exact hw01
  · exact sub_zero _
  · exact hw10
  · exact hw11
  · exact sub_zero _
  · exact hw20
  · exact hw21
  · exact sub_zero _
  · exact hw30
  · exact hw31
  · exact sub_zero _

theorem lx (i j p : ℕ) (w00 w10 w20 w30 w01 w11 w21 w31 ex : ℝ) (hex : ((((((((((ub_s i 0 0 0) - (ub_s j p 0 0)) * w00) + (((ub_s i 0 0 1) - (ub_s j p 0 1)) * w01)) + (((ub_s i 0 1 0) - (ub_s j p 1 0)) * w10)) + (((ub_s i 0 1 1) - (ub_s j p 1 1)) * w11)) + (((ub_s i 0 2 0) - (ub_s j p 2 0)) * w20)) + (((ub_s i 0 2 1) - (ub_s j p 2 1)) * w21)) + (((ub_s i 0 3 0) - (ub_s j p 3 0)) * w30)) + (((ub_s i 0 3 1) - (ub_s j p 3 1)) * w31)) = ex) :
    ∑ a : Fin 4, ∑ k : Fin 3, (ub_s i 0 a k - ub_s j p a k) * (![!₂[w00, w01, 0], !₂[w10, w11, 0], !₂[w20, w21, 0], !₂[w30, w31, 0]] : Config 4) a k = ex := by
  subst hex; simp [Fin.sum_univ_four, Fin.sum_univ_three]; ring

theorem lk (i : ℕ) (k00 k01 k02 k03 k11 k12 k13 k22 k23 k33 w00 w10 w20 w30 w01 w11 w21 w31 kin : ℝ) (hkin : ((3 * ((ub_tr i) - ((((((((((k00 * (ub_AA i 0 0)) + (k01 * (ub_AA i 0 1))) + (k02 * (ub_AA i 0 2))) + (k03 * (ub_AA i 0 3))) + (k11 * (ub_AA i 1 1))) + (k12 * (ub_AA i 1 2))) + (k13 * (ub_AA i 1 3))) + (k22 * (ub_AA i 2 2))) + (k23 * (ub_AA i 2 3))) + (k33 * (ub_AA i 3 3))))) - (2 * ((((((((w00 * w00) + (w01 * w01)) + (w10 * w10)) + (w11 * w11)) + (w20 * w20)) + (w21 * w21)) + (w30 * w30)) + (w31 * w31)))) = kin) :
    ∑ a : Fin 4, (3 * ((square 4 (ub_A i 0)) - (square 4 (ub_A i 0)) * (!![k00, k01, k02, k03; k01, k11, k12, k13; k02, k12, k22, k23; k03, k13, k23, k33] * (square 4 (ub_A i 0)))) a a - 2 * ‖(![!₂[w00, w01, 0], !₂[w10, w11, 0], !₂[w20, w21, 0], !₂[w30, w31, 0]] : Config 4) a‖ ^ 2) = kin := by
  subst hkin
  --> ⊢ … = 3 * (ub_tr i - (k00 * ub_AA i 0 0 + k01 * ub_AA i 0 1 + k02 * ub_AA i 0 2 + k03 * ub_AA i 0 3 + k11 * ub_AA i 1 1 + k12 * ub_AA i 1 2 + k13 * ub_AA i 1 3 + k22 * ub_AA i 2 2 + k23 * ub_AA i 2 3 + k33 * ub_AA i 3 3)) - 2 * (w00 * w00 + w01 * w01 + w10 * w10 + w11 * w11 + w20 * w20 + w21 * w21 + w30 * w30 + w31 * w31)
  simp only [Fin.sum_univ_four, Matrix.sub_apply, Matrix.mul_apply, EuclideanSpace.real_norm_sq_eq, Fin.sum_univ_three]
  simp [square, ub_tr, ub_AA, show (1.0:ℝ)=1 by norm_num, show (2.0:ℝ)=2 by norm_num, sum_range_succ, sy i 0 1 0, sy i 0 2 0, sy i 0 3 0, sy i 0 2 1, sy i 0 3 1, sy i 0 3 2]
  ring

theorem lp (k00 k01 k02 k03 k11 k12 k13 k22 k23 k33 m00 m10 m20 m30 m01 m11 m21 m31 u0 q0 u1 q1 u2 q2 u3 q3 u10 q10 u20 q20 u30 q30 u21 q21 u31 q31 u32 q32 pot er : ℝ) (hu0 : (1 / k00) = u0) (hq0 : (sqrt u0) = q0) (hu1 : (1 / k11) = u1) (hq1 : (sqrt u1) = q1) (hu2 : (1 / k22) = u2) (hq2 : (sqrt u2) = q2) (hu3 : (1 / k33) = u3) (hq3 : (sqrt u3) = q3) (hu10 : (1 / (((k11 - k01) - k01) + k00)) = u10) (hq10 : (sqrt u10) = q10) (hu20 : (1 / (((k22 - k02) - k02) + k00)) = u20) (hq20 : (sqrt u20) = q20) (hu30 : (1 / (((k33 - k03) - k03) + k00)) = u30) (hq30 : (sqrt u30) = q30) (hu21 : (1 / (((k22 - k12) - k12) + k11)) = u21) (hq21 : (sqrt u21) = q21) (hu31 : (1 / (((k33 - k13) - k13) + k11)) = u31) (hq31 : (sqrt u31) = q31) (hu32 : (1 / (((k33 - k23) - k23) + k22)) = u32) (hq32 : (sqrt u32) = q32) (hpot : ((((((((((q10 * (ub_f u10 (m10 - m00) (m11 - m01))) + (q20 * (ub_f u20 (m20 - m00) (m21 - m01)))) + (q30 * (ub_f u30 (m30 - m00) (m31 - m01)))) + (q21 * (ub_f u21 (m20 - m10) (m21 - m11)))) + (q31 * (ub_f u31 (m30 - m10) (m31 - m11)))) + (q32 * (ub_f u32 (m30 - m20) (m31 - m21)))) - (q0 * (ub_n u0 m00 m01))) - (q1 * (ub_n u1 m10 m11))) - (q2 * (ub_n u2 m20 m21))) - (q3 * (ub_n u3 m30 m31))) = pot) (her : ((((((q10 + q20) + q30) + q21) + q31) + q32) + (6 * (((q0 + q1) + q2) + q3))) = er) :
    (!![k00, k01, k02, k03; k01, k11, k12, k13; k02, k12, k22, k23; k03, k13, k23, k33]).PosDef → |avg !![k00, k01, k02, k03; k01, k11, k12, k13; k02, k12, k22, k23; k03, k13, k23, k33] ![!₂[m00, m01, 0], !₂[m10, m11, 0], !₂[m20, m21, 0], !₂[m30, m31, 0]] (molecule 4 4 nuclei).potential - ub_nuc - ub_two * pot| ≤ ub_two * (2e-15 * er) := by
  intro h; rw [avg_molecule h, nuc_eq]; subst her hpot hq32 hu32 hq31 hu31 hq21 hu21 hq30 hu30 hq20 hu20 hq10 hu10 hq3 hu3 hq2 hu2 hq1 hu1 hq0 hu0
  --> h : !![k00, k01, k02, k03; k01, k11, k12, k13; k02, k12, k22, k23; k03, k13, k23, k33].PosDef
  --> ⊢ (long)
  · skip
    have e10 := abs_le.1 (pair_err (k11 - k01 - k01 + k00) m10 m11 m00 m01)
    have e20 := abs_le.1 (pair_err (k22 - k02 - k02 + k00) m20 m21 m00 m01)
    have e30 := abs_le.1 (pair_err (k33 - k03 - k03 + k00) m30 m31 m00 m01)
    have e21 := abs_le.1 (pair_err (k22 - k12 - k12 + k11) m20 m21 m10 m11)
    have e31 := abs_le.1 (pair_err (k33 - k13 - k13 + k11) m30 m31 m10 m11)
    have e32 := abs_le.1 (pair_err (k33 - k23 - k23 + k22) m30 m31 m20 m21)
    have e0 := abs_le.1 (nuc_err k00 m00 m01)
    --> e0 : -(6 * (ub_two * √(1 / k00) * 2e-15)) ≤ ub_two * (√(1 / k00) * ub_n (1 / k00) m00 m01) - (List.map (fun n => n.1 * qm_avg_inv k00 (‖!₂[m00, m01, 0] - n.2‖ ^ 2)) nuclei).sum ∧ ub_two * (√(1 / k00) * ub_n (1 / k00) m00 m01) - (List.map (fun n => n.1 * qm_avg_inv k00 (‖!₂[m00, m01, 0] - n.2‖ ^ 2)) nuclei).sum ≤ 6 * (ub_two * √(1 / k00) * 2e-15)
    --> ⊢ (long)
    have e1 := abs_le.1 (nuc_err k11 m10 m11)
    --> e1 : -(6 * (ub_two * √(1 / k11) * 2e-15)) ≤ ub_two * (√(1 / k11) * ub_n (1 / k11) m10 m11) - (List.map (fun n => n.1 * qm_avg_inv k11 (‖!₂[m10, m11, 0] - n.2‖ ^ 2)) nuclei).sum ∧ ub_two * (√(1 / k11) * ub_n (1 / k11) m10 m11) - (List.map (fun n => n.1 * qm_avg_inv k11 (‖!₂[m10, m11, 0] - n.2‖ ^ 2)) nuclei).sum ≤ 6 * (ub_two * √(1 / k11) * 2e-15)
    --> ⊢ (long)
    have e2 := abs_le.1 (nuc_err k22 m20 m21)
    --> e2 : -(6 * (ub_two * √(1 / k22) * 2e-15)) ≤ ub_two * (√(1 / k22) * ub_n (1 / k22) m20 m21) - (List.map (fun n => n.1 * qm_avg_inv k22 (‖!₂[m20, m21, 0] - n.2‖ ^ 2)) nuclei).sum ∧ ub_two * (√(1 / k22) * ub_n (1 / k22) m20 m21) - (List.map (fun n => n.1 * qm_avg_inv k22 (‖!₂[m20, m21, 0] - n.2‖ ^ 2)) nuclei).sum ≤ 6 * (ub_two * √(1 / k22) * 2e-15)
    --> ⊢ (long)
    have e3 := abs_le.1 (nuc_err k33 m30 m31)
    --> e3 : -(6 * (ub_two * √(1 / k33) * 2e-15)) ≤ ub_two * (√(1 / k33) * ub_n (1 / k33) m30 m31) - (List.map (fun n => n.1 * qm_avg_inv k33 (‖!₂[m30, m31, 0] - n.2‖ ^ 2)) nuclei).sum ∧ ub_two * (√(1 / k33) * ub_n (1 / k33) m30 m31) - (List.map (fun n => n.1 * qm_avg_inv k33 (‖!₂[m30, m31, 0] - n.2‖ ^ 2)) nuclei).sum ≤ 6 * (ub_two * √(1 / k33) * 2e-15)
    --> ⊢ (long)
    simp only [Fin.sum_univ_four, show Iio (0 : Fin 4) = ∅ by decide, show Iio (1 : Fin 4) = {0} by decide,
      show Iio (2 : Fin 4) = {0, 1} by decide, show Iio (3 : Fin 4) = {0, 1, 2} by decide]
    rw [sum_insert (by decide), sum_insert (by decide), sum_insert (by decide)]
    simp only [sum_singleton, sum_empty, Matrix.of_apply, Matrix.cons_val]
    rw [abs_le]; constructor <;> linarith [e10.1, e10.2, e20.1, e20.2, e30.1, e30.2, e21.1, e21.2, e31.1, e31.2, e32.1, e32.2, e0.1, e0.2, e1.1, e1.2, e2.1, e2.2, e3.1, e3.2]

theorem el_le (i j p : ℕ) (z : ℝ) (hA : (square 4 (ub_A i 0)).PosDef) (hB : (square 4 (ub_A j p)).PosDef) :
    z * (form (molecule 4 4 nuclei) (g i 0) (g j p) - ub_E * ∫ x, g i 0 x * g j p x) ≤ √(π ^ 4) ^ 3 * ub_el i j p z := by
  unfold g
  --> ⊢ z * (form (molecule 4 4 nuclei) (gauss (square 4 (ub_A i 0)) (points 4 (ub_s i 0))) (gauss (square 4 (ub_A j p)) (points 4 (ub_s j p))) - ub_E * ∫ (x : Config 4), gauss (square 4 (ub_A i 0)) (points 4 (ub_s i 0)) x * gauss (square 4 (ub_A j p)) (points 4 (ub_s j p)) x) ≤ √(π ^ 4) ^ 3 * ub_el i j p z
  rw [form_gauss (regular_molecule 4 4 nuclei).weight hA hB, integral_gauss_mul hA hB]
  unfold ub_el
  extract_lets c00 c01 c02 c03 c11 c12 c13 c22 c23 c33 s0 s1 s2 s3 s4 s5 t1 t2 t3 t4 t5 dt di k00 k01 k02 k03 k11 k12 k13 k22 k23 k33 v00 v10 v20 v30 m00 m10 m20 m30 w00 w10 w20 w30 v01 v11 v21 v31 m01 m11 m21 m31 w01 w11 w21 w31 ex ov kin u0 q0 u1 q1 u2 q2 u3 q3 u10 q10 u20 q20 u30 q30 u21 q21 u31 q31 u32 q32 pot er
  --> c00 c01 c02 c03 c11 c12 c13 c22 c23 c33 s0 s1 s2 s3 s4 s5 t1 t2 t3 t4 t5 dt di k00 k01 k02 k03 k11 k12 k13 k22 k23 k33 v00 v10 v20 v30 m00 m10 m20 m30 w00 w10 w20 w30 v01 v11 v21 v31 m01 m11 m21 m31 w01 w11 w21 w31 ex ov kin u0 q0 u1 q1 u2 q2 u3 q3 u10 q10 u20 q20 u30 q30 u21 q21 u31 q31 u32 q32 pot er : ℝ
  --> ⊢ (long)
  have hC : square 4 (ub_A i 0) + square 4 (ub_A j p) = !![c00, c01, c02, c03; c01, c11, c12, c13; c02, c12, c22, c23; c03, c13, c23, c33] := lC i j p c00 c01 c02 c03 c11 c12 c13 c22 c23 c33 rfl rfl rfl rfl rfl rfl rfl rfl rfl rfl
  have hd : (square 4 (ub_A i 0) + square 4 (ub_A j p)).det = dt := (congrArg _ hC).trans (ld  c00 c01 c02 c03 c11 c12 c13 c22 c23 c33 s0 s1 s2 s3 s4 s5 t1 t2 t3 t4 t5 dt rfl rfl rfl rfl rfl rfl rfl rfl rfl rfl rfl rfl)
  have dpos : 0 < dt := hd ▸ (hA.add hB).det_pos
  have hdi : di = 1 / dt := rfl
  have hKC := lK  c00 c01 c02 c03 c11 c12 c13 c22 c23 c33 di s0 s1 s2 s3 s4 s5 t1 t2 t3 t4 t5 dt k00 k01 k02 k03 k11 k12 k13 k22 k23 k33 rfl rfl rfl rfl rfl rfl rfl rfl rfl rfl rfl rfl rfl rfl rfl rfl rfl rfl rfl rfl rfl rfl (mul_one_div_cancel dpos.ne')
  --> hKC : !![k00, k01, k02, k03; k01, k11, k12, k13; k02, k12, k22, k23; k03, k13, k23, k33] * !![c00, c01, c02, c03; c01, c11, c12, c13; c02, c12, c22, c23; c03, c13, c23, c33] = 1
  --> ⊢ (long)
  have hm0 := lm i j p k00 k01 k02 k03 k11 k12 k13 k22 k23 k33 v00 v10 v20 v30 m00 m10 m20 m30 v01 v11 v21 v31 m01 m11 m21 m31 rfl rfl rfl rfl rfl rfl rfl rfl rfl rfl rfl rfl rfl rfl rfl rfl
  --> hm0 : act !![k00, k01, k02, k03; k01, k11, k12, k13; k02, k12, k22, k23; k03, k13, k23, k33] (act (square 4 (ub_A i 0)) (points 4 (ub_s i 0)) + act (square 4 (ub_A j p)) (points 4 (ub_s j p))) = ![!₂[m00, m01, 0], !₂[m10, m11, 0], !₂[m20, m21, 0], !₂[m30, m31, 0]]
  --> ⊢ (long)
  have hw := lw i m00 m10 m20 m30 m01 m11 m21 m31 w00 w10 w20 w30 w01 w11 w21 w31 rfl rfl rfl rfl rfl rfl rfl rfl
  --> hw : act (square 4 (ub_A i 0)) (![!₂[m00, m01, 0], !₂[m10, m11, 0], !₂[m20, m21, 0], !₂[m30, m31, 0]] - points 4 (ub_s i 0)) = ![!₂[w00, w01, 0], !₂[w10, w11, 0], !₂[w20, w21, 0], !₂[w30, w31, 0]]
  --> ⊢ (long)
  have hx := lx i j p w00 w10 w20 w30 w01 w11 w21 w31 ex rfl
  --> hx : ∑ a, ∑ k, (ub_s i 0 ↑a ↑k - ub_s j p ↑a ↑k) * (![!₂[w00, w01, 0], !₂[w10, w11, 0], !₂[w20, w21, 0], !₂[w30, w31, 0]] a).ofLp k = ex
  --> ⊢ (long)
  have hk0 := lk i k00 k01 k02 k03 k11 k12 k13 k22 k23 k33 w00 w10 w20 w30 w01 w11 w21 w31 kin rfl
  --> hk0 : ∑ a, (3 * (square 4 (ub_A i 0) - square 4 (ub_A i 0) * (!![k00, k01, k02, k03; k01, k11, k12, k13; k02, k12, k22, k23; k03, k13, k23, k33] * square 4 (ub_A i 0))) a a - 2 * ‖![!₂[w00, w01, 0], !₂[w10, w11, 0], !₂[w20, w21, 0], !₂[w30, w31, 0]] a‖ ^ 2) = kin
  --> ⊢ (long)
  have hp0 := lp  k00 k01 k02 k03 k11 k12 k13 k22 k23 k33 m00 m10 m20 m30 m01 m11 m21 m31 u0 q0 u1 q1 u2 q2 u3 q3 u10 q10 u20 q20 u30 q30 u21 q21 u31 q31 u32 q32 pot er rfl rfl rfl rfl rfl rfl rfl rfl rfl rfl rfl rfl rfl rfl rfl rfl rfl rfl rfl rfl rfl rfl
  --> hp0 : !![k00, k01, k02, k03; k01, k11, k12, k13; k02, k12, k22, k23; k03, k13, k23, k33].PosDef → |avg !![k00, k01, k02, k03; k01, k11, k12, k13; k02, k12, k22, k23; k03, k13, k23, k33] ![!₂[m00, m01, 0], !₂[m10, m11, 0], !₂[m20, m21, 0], !₂[m30, m31, 0]] (molecule 4 4 nuclei).potential - ub_nuc - ub_two * pot| ≤ ub_two * (2e-15 * er)
  --> ⊢ (long)
  have hov : ov = z * (exp ex * (√di * di)) := rfl
  clear_value er pot q32 u32 q31 u31 q21 u21 q30 u30 q20 u20 q10 u10 q3 u3 q2 u2 q1 u1 q0 u0 kin ov ex w31 w21 w11 w01 m31 m21 m11 m01 v31 v21 v11 v01 w30 w20 w10 w00 m30 m20 m10 m00 v30 v20 v10 v00 k33 k23 k22 k13 k12 k11 k03 k02 k01 k00 di dt t5 t4 t3 t2 t1 s5 s4 s3 s2 s1 s0 c33 c23 c22 c13 c12 c11 c03 c02 c01 c00
  have hK : (square 4 (ub_A i 0) + square 4 (ub_A j p))⁻¹ = !![k00, k01, k02, k03; k01, k11, k12, k13; k02, k12, k22, k23; k03, k13, k23, k33] := by
    rw [hC]; /-> ⊢ !![c00, c01, c02, c03; c01, c11, c12, c13; c02, c12, c22, c23; c03, c13, c23, c33]⁻¹ = … -/ exact Matrix.inv_eq_left_inv hKC
  have hm : centre (square 4 (ub_A i 0)) (square 4 (ub_A j p)) (points 4 (ub_s i 0)) (points 4 (ub_s j p)) = ![!₂[m00, m01, 0], !₂[m10, m11, 0], !₂[m20, m21, 0], !₂[m30, m31, 0]] := by
    rw [centre, hK, hm0]
  have ho : z * overlap (square 4 (ub_A i 0)) (square 4 (ub_A j p)) (points 4 (ub_s i 0)) (points 4 (ub_s j p)) = √(π ^ 4) ^ 3 * ov := by
    have h1 : √(π ^ 4 / dt) ^ 3 = √(π ^ 4) ^ 3 * (√di * di) := by
      rw [hdi, div_eq_mul_one_div, sqrt_mul (by positivity), mul_pow, pow_succ' (√(1 / dt)), sq_sqrt (by positivity)]
    rw [overlap_eq hA hB, hm, hw, hd, h1, hx, hov]; /-> ⊢ z * (rexp ex * (√(π ^ 4) ^ 3 * (√di * di))) = √(π ^ 4) ^ 3 * (z * (rexp ex * (√di * di))) -/ ring
  have hk : ∑ a, kineticRatio (square 4 (ub_A i 0)) (square 4 (ub_A j p)) (points 4 (ub_s i 0)) (points 4 (ub_s j p)) a
      / (molecule 4 4 nuclei).mass a = kin := by
    have hB' : square 4 (ub_A j p) = !![c00, c01, c02, c03; c01, c11, c12, c13; c02, c12, c22, c23; c03, c13, c23, c33] - square 4 (ub_A i 0) := by rw [← hC]; /-> ⊢ square 4 (ub_A j p) = square 4 (ub_A i 0) + square 4 (ub_A j p) - square 4 (ub_A i 0) -/ abel
    simp only [kin_eq _ (square 4 (ub_A j p)) (fun a b => sy j p a b), hm, hw, hK, molecule, div_one]
    --> ⊢ ∑ a, (3 * (square 4 (ub_A i 0) * (!![k00, k01, k02, k03; k01, k11, k12, k13; k02, k12, k22, k23; k03, k13, k23, k33] * square 4 (ub_A j p))) a a - 2 * ‖![!₂[w00, w01, 0], !₂[w10, w11, 0], !₂[w20, w21, 0], !₂[w30, w31, 0]] a‖ ^ 2) = kin
    rw [hB', mul_sub, hKC, mul_sub, mul_one]
    --> ⊢ ∑ a, (3 * (square 4 (ub_A i 0) - square 4 (ub_A i 0) * (… * square 4 (ub_A i 0))) a a - …) = kin
    exact hk0
  have hp := hp0 (hK ▸ (hA.add hB).inv)
  --> hp : |avg !![k00, k01, k02, k03; k01, k11, k12, k13; k02, k12, k22, k23; k03, k13, k23, k33] ![!₂[m00, m01, 0], !₂[m10, m11, 0], !₂[m20, m21, 0], !₂[m30, m31, 0]] (molecule 4 4 nuclei).potential - ub_nuc - ub_two * pot| ≤ ub_two * (2e-15 * er)
  --> ⊢ (long)
  rw [hk, hm, hK]
  obtain ⟨V, hV⟩ : ∃ V, avg !![k00, k01, k02, k03; k01, k11, k12, k13; k02, k12, k22, k23; k03, k13, k23, k33] ![!₂[m00, m01, 0], !₂[m10, m11, 0], !₂[m20, m21, 0], !₂[m30, m31, 0]] (molecule 4 4 nuclei).potential = V + ub_nuc := ⟨_, (sub_add_cancel _ _).symm⟩
  rw [hV] at hp ⊢
  --> hp : |V + ub_nuc - ub_nuc - ub_two * pot| ≤ ub_two * (2e-15 * er)
  --> ⊢ z * (overlap (square 4 (ub_A i 0)) (square 4 (ub_A j p)) (points 4 (ub_s i 0)) (points 4 (ub_s j p)) * (kin + (V + ub_nuc)) - ub_E * overlap (square 4 (ub_A i 0)) (square 4 (ub_A j p)) (points 4 (ub_s i 0)) (points 4 (ub_s j p))) ≤ √(π ^ 4) ^ 3 * (ov * (kin + ub_two * pot + ub_shift) + |ov| * (ub_two * (2e-15 * er)))
  rw [add_sub_cancel_right] at hp
  --> hp : |V - ub_two * pot| ≤ ub_two * (2e-15 * er)
  have h3 : ov * (V - ub_two * pot) ≤ |ov| * (ub_two * (2e-15 * er)) :=
    (le_abs_self _).trans (by rw [abs_mul]; /-> ⊢ |ov| * |V - ub_two * pot| ≤ |ov| * (ub_two * (2e-15 * er)) -/ exact mul_le_mul_of_nonneg_left hp (abs_nonneg _))
  have h4 := mul_le_mul_of_nonneg_left h3 (by positivity : 0 ≤ √(π ^ 4) ^ 3)
  --> h4 : √(π ^ 4) ^ 3 * (ov * (V - ub_two * pot)) ≤ √(π ^ 4) ^ 3 * (|ov| * (ub_two * (2e-15 * er)))
  rw [ub_shift]
  --> ⊢ … ≤ √(π ^ 4) ^ 3 * (ov * (kin + ub_two * pot + (ub_nuc - ub_E)) + |ov| * (ub_two * (2e-15 * er)))
  linear_combination h4 + (kin + V + ub_nuc - ub_E) * ho

theorem sum_tri (f : ℕ → ℕ → ℝ) (h : ∀ i j, f i j = f j i) (n : ℕ) :
    ∑ i ∈ range n, ∑ j ∈ range n, f i j = ∑ i ∈ range n, (f i i + 2 * ∑ j ∈ range i, f i j) := by
  induction n with
  | zero => simp
  | succ n ih =>
    rw [sum_range_succ (fun i => f i i + _), ← ih]
    simp only [sum_range_succ, sum_add_distrib, h _ n]; ring

theorem upper (h : Upper.Facts) : quantity < ub_E := by
  obtain ⟨h1, h2, -⟩ := h
  --> h1 : ∀ i < ub_K, psd 4 fun a b => ub_A0 i a b - if a = b then 1e-6 else 0
  --> h2 : ∑ i ∈ range ub_K, ub_row i < 0
  set S := molecule 4 4 nuclei
  have hS : Regular S := regular_molecule 4 4 nuclei
  have pd (i) (hi : i < ub_K) : (square 4 (ub_A0 i)).PosDef :=
    posDef_square (ε := 0.000001) (by norm_num) (fun a _ b _ => by simp only [ub_A0, min_comm, max_comm])
      (h1 i (by simpa using hi))
  have pm (i) (hi : i < ub_K) (p : ℕ) := permute_tables (pd i hi) (spinPerm_val (N := 4) (up := 4) p) (ub_s0 i)
  --> pm : ∀ i < ub_K, ∀ (p : ℕ), (square 4 fun i_1 j => ub_A0 i (qm_perm 4 4 p i_1) (qm_perm 4 4 p j)).PosDef ∧ ∀ (x : Fin 4 → Space), gauss (square 4 (ub_A0 i)) (points 4 (ub_s0 i)) (x ∘ ⇑(Equiv.symm (spinPerm 4 4 p))) = gauss (square 4 fun i_1 j => ub_A0 i (qm_perm 4 4 p i_1) (qm_perm 4 4 p j)) (points 4 fun i_1 => ub_s0 i (qm_perm 4 4 p i_1)) x
  have g0 (i) : g i 0 = gauss (square 4 (ub_A0 i)) (points 4 (ub_s0 i)) := by
    have (a : Fin 4) : qm_perm 4 4 0 a = a := by
      fin_cases a <;> simp [qm_perm, qm_swap, qm_choices]
    unfold g square points
    --> ⊢ (gauss (Matrix.of fun i_1 j => ub_A i 0 ↑i_1 ↑j) fun i_1 => WithLp.toLp 2 fun k => ub_s i 0 ↑i_1 ↑k) = gauss (Matrix.of fun i_1 j => ub_A0 i ↑i_1 ↑j) fun i_1 => WithLp.toLp 2 fun k => ub_s0 i ↑i_1 ↑k
    simp only [ub_A, ub_s, this]
  have tr (i) (hi : i < ub_K) : Trial (g i 0) := trial_gauss (pm i hi 0).1 _
  let u (i : ℕ) := antisym 4 (g i 0)
  have tu (i) (hi : i ∈ range ub_K) : Trial (u i) := by have := tr i (mem_range.1 hi); unfold u; /-> this : Trial (g i 0)  ⊢ Trial (antisym 4 (g i 0)) -/ fun_prop
  let F (i j : ℕ) := ub_c i * ub_c j * (form S (u i) (u j) - ub_E * ∫ x, u i x * u j x)
  have n24 : qm_perms 4 4 = 24 := by simp [qm_perms, qm_choices]
  have hF (i j) (hi : i < ub_K) (hj : j < ub_K) : F i j ≤ 24 * √(π ^ 4) ^ 3 * ub_pair i j := by
    simp only [F, u]
    --> ⊢ ub_c i * ub_c j * (form S (antisym 4 (g i 0)) (antisym 4 (g j 0)) - ub_E * ∫ (x : Config 4), antisym 4 (g i 0) x * antisym 4 (g j 0) x) ≤ 24 * √(π ^ 4) ^ 3 * ub_pair i j
    rw [form_antisym hS.weight (fun _ _ => rfl) (fun p x => molecule_potential_comp _ _ x) (tr i hi) (tr j hj),
      integral_antisym (tr i hi).rapid.memLp (tr j hj).rapid.memLp, n24, ub_pair]
    --> ⊢ ub_c i * ub_c j * ((↑24 * ∑ p ∈ range 24, qm_perm_sign 4 4 p * form S (g i 0) fun x => g j 0 (x ∘ ⇑(Equiv.symm (spinPerm 4 4 p)))) - ub_E * (↑24 * ∑ p ∈ range 24, qm_perm_sign 4 4 p * ∫ (x : Config 4), g i 0 x * g j 0 (x ∘ ⇑(Equiv.symm (spinPerm 4 4 p))))) ≤ 24 * √(π ^ 4) ^ 3 * ∑ p ∈ range 24, ub_el i j p (ub_c i * ub_cs j p)
    have e (p x) : g j 0 (x ∘ (spinPerm 4 4 p).symm) = g j p x := by rw [g0]; /-> ⊢ gauss (square 4 (ub_A0 j)) (points 4 (ub_s0 j)) (x ∘ ⇑(Equiv.symm (spinPerm 4 4 p))) = g j p x -/ exact (pm j hj p).2 x
    simp only [e, mul_sum, ← sum_sub_distrib]
    --> ⊢ ∑ i_1 ∈ range 24, ub_c i * ub_c j * (↑24 * (qm_perm_sign 4 4 i_1 * form S (g i 0) fun x => g j i_1 x) - ub_E * (↑24 * (qm_perm_sign 4 4 i_1 * ∫ (x : Config 4), g i 0 x * g j i_1 x))) ≤ ∑ i_1 ∈ range 24, 24 * √(π ^ 4) ^ 3 * ub_el i j i_1 (ub_c i * ub_cs j i_1)
    refine sum_le_sum fun p _ => ?_
    --> p : ℕ;  x✝ : p ∈ range 24
    --> ⊢ ub_c i * ub_c j * (↑24 * (qm_perm_sign 4 4 p * form S (g i 0) fun x => g j p x) - ub_E * (↑24 * (qm_perm_sign 4 4 p * ∫ (x : Config 4), g i 0 x * g j p x))) ≤ 24 * √(π ^ 4) ^ 3 * ub_el i j p (ub_c i * ub_cs j p)
    have := el_le i j p (ub_c i * ub_cs j p) (pm i hi 0).1 (pm j hj p).1
    --> this : ub_c i * ub_cs j p * (form (molecule 4 4 nuclei) (g i 0) (g j p) - ub_E * ∫ (x : Config 4), g i 0 x * g j p x) ≤ √(π ^ 4) ^ 3 * ub_el i j p (ub_c i * ub_cs j p)
    nth_rw 1 [ub_cs] at this
    --> this : ub_c i * (ub_c j * qm_perm_sign 4 4 p) * … ≤ …
    push_cast
    --> ⊢ ub_c i * ub_c j * (24 * … - ub_E * (24 * …)) ≤ …
    linear_combination 24 * this
  have tφ : Trial fun x => ∑ i ∈ range ub_K, ub_c i * u i x := by
    exact Trial.sum _ fun i hi => by have := tu i hi; /-> i : ℕ;  hi : i ∈ range ub_K;  this : Trial (u i)  ⊢ Trial fun x => ub_c i * u i x -/ fun_prop
  refine hS.groundEnergy_lt (φ := fun x => ∑ i ∈ range ub_K, ub_c i * u i x) ((smoothable_pauli 4).admits tφ ?_) ?_
  --> ⊢ Pauli 4 fun x => ∑ i ∈ range ub_K, ub_c i * u i x
  · intro a b hab hs x
    --> a b : Fin 4;  hab : a ≠ b;  hs : ↑a < 4 ↔ ↑b < 4;  x : Fin 4 → Space
    --> ⊢ (fun x => ∑ i ∈ range ub_K, ub_c i * u i x) (x ∘ ⇑(Equiv.swap a b)) = -(fun x => ∑ i ∈ range ub_K, ub_c i * u i x) x
    simp only [u, pauli_antisym 4 _ a b hab hs x, mul_neg, sum_neg_distrib]
  --> ⊢ (S.energy fun x => ∑ i ∈ range ub_K, ub_c i * u i x) < ub_E * ∫ (x : Config 4), (∑ i ∈ range ub_K, ub_c i * u i x) ^ 2
  simp only [sq]
  --> ⊢ … < ub_E * ∫ (x : Config 4), (∑ i ∈ range ub_K, ub_c i * u i x) * ∑ i ∈ range ub_K, ub_c i * u i x
  rw [← form_self, form_sum_sum hS.weight _ _ _ _ tu tu, integral_sum_mul_sum _ _ _ _
    fun i hi j hj => (tu i hi).rapid.memLp.integrable_mul (p := 2) (q := 2) (tu j hj).rapid.memLp, ← sub_neg]
  --> ⊢ ∑ i ∈ range ub_K, ∑ j ∈ range ub_K, ub_c i * form S (u i) (u j) * ub_c j - ub_E * ∑ i ∈ range ub_K, ∑ j ∈ range ub_K, (ub_c i * ∫ (x : Config 4), u i x * u j x) * ub_c j < 0
  calc _ = ∑ i ∈ range ub_K, ∑ j ∈ range ub_K, F i j := by
        simp only [mul_sum, ← sum_sub_distrib, F]
        --> ⊢ ∑ x ∈ range ub_K, ∑ x_1 ∈ range ub_K, (ub_c x * form S (u x) (u x_1) * ub_c x_1 - ub_E * ((ub_c x * ∫ (x_2 : Config 4), u x x_2 * u x_1 x_2) * ub_c x_1)) = ∑ x ∈ range ub_K, ∑ x_1 ∈ range ub_K, ub_c x * ub_c x_1 * (form S (u x) (u x_1) - ub_E * ∫ (x_2 : Config 4), u x x_2 * u x_1 x_2)
        exact sum_congr rfl fun _ _ => sum_congr rfl fun _ _ => by ring
    _ ≤ 24 * √(π ^ 4) ^ 3 * ∑ i ∈ range ub_K, ub_row i := by
        rw [sum_tri F fun i j => by simp only [F, mul_comm, form_comm (φ := u i)], mul_sum]
        --> ⊢ ∑ i ∈ range ub_K, (F i i + 2 * ∑ j ∈ range i, F i j) ≤ ∑ i ∈ range ub_K, 24 * √(π ^ 4) ^ 3 * ub_row i
        refine sum_le_sum fun i hi => ?_
        --> i : ℕ;  hi : i ∈ range ub_K  ⊢ F i i + 2 * ∑ j ∈ range i, F i j ≤ 24 * √(π ^ 4) ^ 3 * ub_row i
        have hi := mem_range.1 hi
        --> hi : i < ub_K
        have := sum_le_sum fun j (hj : j ∈ range i) => hF i j hi ((mem_range.1 hj).trans hi)
        --> this : ∑ i_1 ∈ range i, F i i_1 ≤ ∑ i_1 ∈ range i, 24 * √(π ^ 4) ^ 3 * ub_pair i i_1
        rw [← mul_sum] at this
        --> this : ∑ i_1 ∈ range i, F i i_1 ≤ 24 * √(π ^ 4) ^ 3 * ∑ i_1 ∈ range i, ub_pair i i_1
        rw [ub_row]; /-> ⊢ F i i + 2 * ∑ j ∈ range i, F i j ≤ 24 * √(π ^ 4) ^ 3 * (ub_pair i i + 2 * ∑ j ∈ range i, ub_pair i j) -/ linarith [hF i i hi hi]
    _ < 0 := mul_neg_of_pos_of_neg (by positivity) (by simpa using h2)

end UB
end

-- Module Top
def Top.Facts : Prop :=
  ((-(10.12647264 : ℝ)) ≤ (((-(3.6 : ℝ)) - Numerics.«fi_e») + Numerics.«ub_nuc»)) ∧
  True
section
theorem LB.top_ok (h : Top.Facts) : (-10.12647264 : ℝ) ≤ -3.6 - Numerics.fi_e + Numerics.ub_nuc := h.1
end

-- Module Main
theorem Facts.Bas (h : _root_.Facts) : Bas.Facts :=
  ⟨h.1, h.2.1, h.2.2.1, trivial⟩
theorem Facts.OB (h : _root_.Facts) : OB.Facts :=
  ⟨h.2.2.2.1, trivial⟩
theorem Facts.LT (h : _root_.Facts) : LT.Facts := …  -- left out, as it's much like another proof
theorem Facts.Eri (h : _root_.Facts) : Eri.Facts := …  -- left out, as it's much like another proof
theorem Facts.MT (h : _root_.Facts) : MT.Facts :=
  ⟨h.2.2.2.2.2.2.2.2.2.2.2.2.2.1, h.2.2.2.2.2.2.2.2.2.2.2.2.2.2.1, h.2.2.2.2.2.2.2.2.2.2.2.2.2.2.2.1, h.2.2.2.2.2.2.2.2.2.2.2.2.2.2.2.2.1, h.2.2.2.2.2.2.2.2.2.2.2.2.2.2.2.2.2.1, trivial⟩
theorem Facts.Low (h : _root_.Facts) : Low.Facts :=
  ⟨h.2.2.2.2.2.2.2.2.2.2.2.2.2.2.2.2.2.2.1, h.2.2.2.2.2.2.2.2.2.2.2.2.2.2.2.2.2.2.2.1, h.2.2.2.2.2.2.2.2.2.2.2.2.2.2.2.2.2.2.2.2.1, h.2.2.2.2.2.2.2.2.2.2.2.2.2.2.2.2.2.2.2.2.2.1, h.2.2.2.2.2.2.2.2.2.2.2.2.2.2.2.2.2.2.2.2.2.2.1, h.2.2.2.2.2.2.2.2.2.2.2.2.2.2.2.2.2.2.2.2.2.2.2.1, h.2.2.2.2.2.2.2.2.2.2.2.2.2.2.2.2.2.2.2.2.2.2.2.2.1, h.2.2.2.2.2.2.2.2.2.2.2.2.2.2.2.2.2.2.2.2.2.2.2.2.2.1, h.2.2.2.2.2.2.2.2.2.2.2.2.2.2.2.2.2.2.2.2.2.2.2.2.2.2.1, h.2.2.2.2.2.2.2.2.2.2.2.2.2.2.2.2.2.2.2.2.2.2.2.2.2.2.2.1, h.2.2.2.2.2.2.2.2.2.2.2.2.2.2.2.2.2.2.2.2.2.2.2.2.2.2.2.2.1, trivial⟩
theorem Facts.Upper (h : _root_.Facts) : Upper.Facts :=
  ⟨h.2.2.2.2.2.2.2.2.2.2.2.2.2.2.2.2.2.2.2.2.2.2.2.2.2.2.2.2.2.1, h.2.2.2.2.2.2.2.2.2.2.2.2.2.2.2.2.2.2.2.2.2.2.2.2.2.2.2.2.2.2.1, trivial⟩
theorem Facts.Top (h : _root_.Facts) : Top.Facts :=
  ⟨h.2.2.2.2.2.2.2.2.2.2.2.2.2.2.2.2.2.2.2.2.2.2.2.2.2.2.2.2.2.2.2.1, trivial⟩
section
theorem main : Facts → Claim (-10.12647264) ∧ ¬Claim (-10.12567748) := by
  intro h
  --> h : Facts
  have h1 := LB.lower h.Bas h.Eri h.MT h.OB h.LT h.Low
  --> h1 : -3.6 - Numerics.fi_e + nuclearRepulsion nuclei ≤ quantity
  have h2 := UB.upper h.Upper
  --> h2 : quantity < Numerics.ub_E
  have h3 := LB.top_ok h.Top
  --> h3 : -10.12647264 ≤ -3.6 - Numerics.fi_e + Numerics.ub_nuc
  rw [UB.nuc_eq] at h1
  --> h1 : -3.6 - Numerics.fi_e + Numerics.ub_nuc ≤ quantity
  have h4 : Numerics.ub_E = (-10.12567748 : ℝ) := by unfold Numerics.ub_E; /-> ⊢ -10.12567748 = -10.12567748 -/ norm_num
  unfold Claim
  --> ⊢ -10.12647264 ≤ quantity ∧ ¬-10.12567748 ≤ quantity
  constructor
  --> ⊢ -10.12647264 ≤ quantity
  · exact h3.trans h1
  --> ⊢ ¬-10.12567748 ≤ quantity
  · rw [h4] at h2; /-> h2 : quantity < -10.12567748 -/ exact not_le.mpr h2
end
```
